# String tension of the lattice Schwinger model: bounds proved in Lean

## Problem

I want a rigorous lower bound on the string tension of the lattice Schwinger model, which is quantum electrodynamics in one space dimension. It is the energy per site of the electric string between two fractional charges ±ℓ at the ends of a long chain, and if it is positive then such charges are confined. With staggered fermions written as spins 1/2, site j has the charge qⱼ = Sⱼᶻ + (−1)ʲ/2, and Gauss's law makes the electric field after it Eⱼ = ℓ + q₀ + … + qⱼ. The Hamiltonian is H(ℓ) = Σⱼ [2x (Sⱼˣ Sⱼ₊₁ˣ + Sⱼʸ Sⱼ₊₁ʸ) + μ qⱼ² + Eⱼ²], in units of g²a/2 for a coupling g and a lattice spacing a. Here x = 1/(ga)² = 4, μ = 1 and ℓ = 0.4, so the fermions' bare mass is g/4. The quantity is the ground-state energy of H(ℓ) minus that of H(0), per site, for an open chain of even length in the limit of many sites. The known value, from my own diagonalization of finite chains, extrapolated in their length, is 0.11912.

## Result

The exact value is between 0.1191200308908762361962687950851252570954214785464821737225 and 0.1191200308908762361962687950851252570954214785464821741487. The bounds differ by 3.6e-54 of the upper one. The known value quoted above is only approximate.

## The claim in Lean 4

```lean
import Mathlib

open scoped Matrix

/-- The amplitude for a fermion to move, or for a pair to be made. -/
noncomputable def hopping : ℝ := 4

/-- The rest energy of an electron or a positron. -/
noncomputable def mass : ℝ := 1

/-- The charge at the left end of the string, in units of a positron's. -/
noncomputable def endCharge : ℝ := 0.4

/-- Operators on spins 1/2 at the sites `Λ`. In a basis state each spin is up (0) or down (1). -/
abbrev Operator (Λ : Type) := Matrix (Λ → Fin 2) (Λ → Fin 2) ℂ

/-- The x, y and z components of one spin. -/
noncomputable def spinMatrix : Fin 3 → Matrix (Fin 2) (Fin 2) ℂ :=
  ![!![0, 1 / 2; 1 / 2, 0], !![0, -Complex.I / 2; Complex.I / 2, 0], !![1 / 2, 0; 0, -1 / 2]]

/-- Component `a` of the spin at site `x`. -/
noncomputable def spin {Λ : Type} [Fintype Λ] [DecidableEq Λ] (a : Fin 3) (x : Λ) : Operator Λ :=
  .of fun s t => if ∀ y, y ≠ x → s y = t y then spinMatrix a (s x) (t x) else 0

/-- The charge at site `x`. An even site can hold a positron, and an odd one an electron. -/
noncomputable def charge {L : ℕ} (x : Fin L) : Operator (Fin L) :=
  spin 2 x + ((-1) ^ x.val / 2 : ℝ) • 1

/-- The electric field after site `x`, by Gauss's law, if it is `ℓ` before the first site. -/
noncomputable def electricField {L : ℕ} (ℓ : ℝ) (x : Fin L) : Operator (Fin L) :=
  ℓ • 1 + ∑ y ∈ Finset.Iic x, charge y

/-- The Hamiltonian of an open chain of `L` sites in the background field `ℓ`. -/
noncomputable def hamiltonian (L : ℕ) (ℓ : ℝ) : Operator (Fin L) :=
  ∑ x, (mass • charge x ^ 2 + electricField ℓ x ^ 2 +
    ∑ y, if y.val = x.val + 1 then
      (2 * hopping) • (spin 0 x * spin 0 y + spin 1 x * spin 1 y) else 0)

/-- `ψ` is a normalised state, given by its amplitude on each basis state. -/
def IsState {B : Type} [Fintype B] (ψ : B → ℂ) : Prop :=
  ∑ s, ‖ψ s‖ ^ 2 = 1

/-- The mean of the operator `A` in the state `ψ`. -/
noncomputable def mean {B : Type} [Fintype B] (A : Matrix B B ℂ) (ψ : B → ℂ) : ℝ :=
  (star ψ ⬝ᵥ A *ᵥ ψ).re

/-- On every long enough even chain, the string raises the lowest energy by at least `bound` per
site. -/
def Claim (bound : ℝ) : Prop :=
  ∀ᶠ n : ℕ in Filter.atTop, ∃ φ, IsState φ ∧ ∀ ψ, IsState ψ →
    mean (hamiltonian (2 * n) 0) φ + 2 * n * bound ≤ mean (hamiltonian (2 * n) endCharge) ψ
```

## Numerical facts

These assertions were checked in ball arithmetic. The proof assumes them, as the proposition `Facts` about exact real numbers, with their definitions in the namespace `Numerics`. A body of `...` stands for an array in the certificate.

```python
# Written by solver/emit.py. Names with _v belong to the vacuum, and names with _s to the string.
bits = 256
hop = real(4)
mu = real(1)
ell_v = real(0)
ell_s = real(0.4)
# Matrices are stored in signed digits of 26 bits, two to a word, so that their products are exact and cheap.
def kern(x: Nat, y: Nat) -> Nat:
    p = x % 134217728
    q = y % 134217728
    r = x // 137438953472 % 134217728
    s = y // 137438953472 % 134217728
    return p * q + r * s + 9007199254740992 - 33554432 * (p + q + r + s)
def digit(x: Nat, l: Nat) -> Nat:
    return x % 134217728 if l % 2 == 0 else x // 137438953472 % 134217728
def diff(a: Nat, b: Nat) -> Real:
    return real(a - b) if b <= a else -real(b - a)
@table(20)
def unit(s: Nat) -> Real:
    return (1 / 67108864) ** s
def worst(coefficient: Real, y: Real, error: Real) -> Real:
    return coefficient * y ** 2 + abs(coefficient) * (error * (2 * abs(y) + error))

# Rounding. The proof doesn't rely on any property of these.
@table(1024)
def two(k: Nat) -> Real:
    return real(2) ** k / real(2) ** 512
@table(25)
def halved(k: Nat) -> Nat:
    return 2 ** (24 - k)
def search(z: Real, low: Nat, step: Nat, k: Nat) -> Nat:
    return low if k == 0 else search(z, low if z < real(low + step) else low + step, step // 2, k - 1)
def whole(z: Real) -> Nat:
    return (search(z, 0, 32, 6) if z < two(518) else search(z, 0, 2048, 12)) if z < two(524) else search(z, 0, 131072, 18) if z < two(530) else search(z, 0, 16777216, 25) if z < two(537) else 33554432
def nearest(y: Real) -> Nat:
    return (33554432 - whole(two(511) - y) if two(511) <= -y else 33554432) if y < two(511) else 33554432 + whole(y + two(511))
def upper(y: Real, k: Nat) -> Real:
    def more(high: Real) -> Real:
        return (high + diff(nearest(y * two(486) - high), 33554432)) * two(538)
    return 0 if k == 0 else 0 if abs(y) < two(537) else more(upper(y * two(486), k - 1))
def lowest(y: Real) -> Nat:
    return nearest(y) if abs(y) < two(537) else nearest(y - upper(y, 9))
def rounded(y: Real, k: Nat) -> Real:
    return upper(y * two(k + 26), 9) * two(998 - k)
hopRounded = rounded(hop, 660)
R_v = 8
half_v = 367
# The heights g = 0 .. H - 1 lie on a circle. The integer height g - 2 R + (w - 1) H has the potential Vt(g, w).
H_v = 4 * R_v
n_v = 2 * half_v
def nb_v(g: Nat, t: Nat) -> Nat:
    return (g + 1) % H_v if t == 0 else (g + (H_v - 1)) % H_v
@table(H_v, 2, 2)
def nn_v(g: Nat, t: Nat, u: Nat) -> Nat:
    return nb_v(nb_v(g, t), u)
def Vt_v(g: Nat, w: Nat) -> Real:
    f = real((g + 1) // 2 + 2 * R_v * w) - real(3 * R_v)
    return (ell_v + f) ** 2 - 2 * mu * f * (1 if g % 2 == 0 else -1)
@table(H_v)
def V_v(g: Nat) -> Real:
    return min(Vt_v(g, 1), min(Vt_v(g, 0), Vt_v(g, 2)))
# The large matrix product state has D(g) states at the height g, numbered from ro(g).
def D_v(g: Nat) -> Nat: ...
def ro_v(g: Nat) -> Nat: ...
def gh_v(r: Nat) -> Nat: ...
rows_v = ro_v(H_v)
def row1_v(g: Nat, t: Nat, i: Nat) -> Nat:
    return t * rows_v + ro_v(g) + i
def row2_v(g: Nat, t: Nat, u: Nat, i: Nat) -> Nat:
    return (2 * t + u) * rows_v + ro_v(g) + i
assert 2 <= R_v and abs(ell_v) + abs(mu) <= R_v  # size_v
assert all(D_v(g) <= n_v and (D_v(g) == 0 or 0 < g and g + 1 < H_v and Vt_v(g, 1) <= Vt_v(g, 0) and Vt_v(g, 1) <= Vt_v(g, 2)) for g in range(H_v))  # dims_v
assert all(gh_v(ro_v(g) + i) == g for g in range(H_v) for i in range(D_v(g)))  # rows_v
# From here to the next comment, the data are unpacked. The proof doesn't rely on how.
def schmidtParts_v(i: Nat, j: Nat) -> Real: ...
def E_v(i: Nat) -> Nat: ...
@table(rows_v)
def schmidt_v(r: Nat) -> Real:
    return sum(schmidtParts_v(k, r) for k in range(3))
@table(rows_v)
def inverse_v(r: Nat) -> Real:
    return rounded(1 / schmidt_v(r), 632 - E_v(r))
@table(rows_v)
def root_v(r: Nat) -> Real:
    return rounded(1 / sqrt(schmidt_v(r)), 636 - 3 * E_v(r) // 4)
def Md_vgrid(i: Nat, j: Nat, k: Nat) -> Nat: ...
def Md_vside(i: Nat, j: Nat) -> Nat: ...
def Md_vcdf(i: Nat, j: Nat) -> Nat: ...
def Md_vstream(i: Nat) -> Nat: ...
def Md_vraw(i: Nat) -> Nat: ...
@table(rows_v + 1)
def Md_voff(q: Nat) -> Nat:
    r = q - 1
    return 0 if q == 0 else Md_voff(q - 1) + (D_v(gh_v(r) + 1) if 15 <= gh_v(r) else 0)
def Md_vtry(p: Nat, low: Nat, step: Nat) -> Nat:
    return low + step if low + step < rows_v and Md_voff(low + step) <= p else low
def Md_vfind(p: Nat, k: Nat) -> Nat:
    return 0 if k == 0 else Md_vtry(p, Md_vfind(p, k - 1), halved(k))
@table(Md_voff(rows_v) // 16 + 1)
def Md_vhint(p: Nat) -> Nat:
    return Md_vfind(16 * p, 24)
def Md_vrow(p: Nat) -> Nat:
    r = Md_vhint(p // 16)
    return r if p < Md_voff(r + 1) else Md_vfind(p, 24)
@table(Md_voff(rows_v))
def Md_vguess(p: Nat) -> Nat:
    r = Md_vrow(p)
    q = ro_v(gh_v(r) + 1) + p - Md_voff(r)
    return Md_vgrid(gh_v(r), E_v(r) // 8, E_v(q) // 8) + Md_vside(0, r) + Md_vside(1, q) + 2 * (104 + max(((max(E_v(r), E_v(q)) - min(E_v(r), E_v(q))) + 5 * max(E_v(r), E_v(q)) - 1037) // 4, 4 - ((max(E_v(r), E_v(q)) - min(E_v(r), E_v(q))) - 14) // 6)) - (178 + max(E_v(r), E_v(q)))
@table(28, 4096)
def Md_vsymbol(context: Nat, slot: Nat) -> Nat:
    return sum(1 if Md_vcdf(context, s + 1) <= slot else 0 for s in range(128))
def Md_vnext(state: Nat, guess: Nat) -> Nat:
    context = guess - (guess - 26) // 2 * 2
    s = Md_vsymbol(context, state % 4096)
    x = (Md_vcdf(context, s + 1) - Md_vcdf(context, s)) * (state % 4294967296 // 4096) + state % 4096 - Md_vcdf(context, s)
    at = state // 4294967296
    return (at + 1) * 4294967296 + x * 65536 + Md_vstream(at) if x < 65536 else at * 4294967296 + x
@table(Md_voff(rows_v))
def Md_vstate(p: Nat) -> Nat:
    return 8589934592 + 65536 * Md_vstream(0) + Md_vstream(1) if p == 0 else Md_vnext(Md_vstate(p - 1), Md_vguess(p - 1))
def Md_vlength(p: Nat) -> Nat:
    shift = (Md_vguess(p) - 26) // 2
    s = Md_vsymbol(Md_vguess(p) - 2 * shift, Md_vstate(p) % 4096)
    return 2 * (shift + s) + 1 if 0 < s else 2 * (shift + 1) if 0 < shift else 0
@table(Md_voff(rows_v))
def Md_vat(p: Nat) -> Nat:
    return 0 if p == 0 else Md_vat(p - 1) + Md_vlength(p - 1) // 2
def Md_vread(at: Nat, count: Nat, lead: Nat, k: Nat) -> Real:
    x = (Md_vraw(at // 32) + 4294967296 * Md_vraw(at // 32 + 1)) // 2 ** (at % 32)
    return 0 if k == 0 else real(x % 2 ** count + lead * 2 ** count) if count <= 32 else x % 4294967296 + two(544) * Md_vread(at + 32, count - 32, lead, k - 1)
def Md_v(r: Nat, j: Nat) -> Real:
    p = Md_voff(r) + j
    q = ro_v(gh_v(r) + 1) + j
    size = Md_vlength(p)
    at = Md_vat(p)
    return 0 if size == 0 else Md_vread(at + 1, size // 2 - 1, size % 2, 5) * (two(512 - (104 + max(((max(E_v(r), E_v(q)) - min(E_v(r), E_v(q))) + 5 * max(E_v(r), E_v(q)) - 1037) // 4, 4 - ((max(E_v(r), E_v(q)) - min(E_v(r), E_v(q))) - 14) // 6))) if Md_vraw(at // 32) // 2 ** (at % 32) % 2 == 0 else -two(512 - (104 + max(((max(E_v(r), E_v(q)) - min(E_v(r), E_v(q))) + 5 * max(E_v(r), E_v(q)) - 1037) // 4, 4 - ((max(E_v(r), E_v(q)) - min(E_v(r), E_v(q))) - 14) // 6))))
@table(rows_v + 1)
def Edge_voff(q: Nat) -> Nat:
    r = q - 1
    return 0 if q == 0 else Edge_voff(q - 1) + (D_v(gh_v(r) + 1))
def Edge_vtry(p: Nat, low: Nat, step: Nat) -> Nat:
    return low + step if low + step < rows_v and Edge_voff(low + step) <= p else low
def Edge_vfind(p: Nat, k: Nat) -> Nat:
    return 0 if k == 0 else Edge_vtry(p, Edge_vfind(p, k - 1), halved(k))
@table(Edge_voff(rows_v) // 16 + 1)
def Edge_vhint(p: Nat) -> Nat:
    return Edge_vfind(16 * p, 24)
def Edge_vrow(p: Nat) -> Nat:
    r = Edge_vhint(p // 16)
    return r if p < Edge_voff(r + 1) else Edge_vfind(p, 24)
def M0_v(r: Nat, j: Nat) -> Real:
    return Md_v(r, j) if 15 <= gh_v(r) else Md_v(ro_v(H_v - 2 - gh_v(r)) + j, r - ro_v(gh_v(r)))
def Ml0_vrange(i: Nat, j: Nat, k: Nat) -> Nat: ...
@table(2 * rows_v, 7)
def Ml0_vlo(r: Nat, a: Nat) -> Nat:
    return Ml0_vrange(0, a, r // 8)
@table(2 * rows_v, 7)
def Ml0_vhi(r: Nat, a: Nat) -> Nat:
    b = r // rows_v
    g = gh_v(r % rows_v)
    return min(Ml0_vrange(1, a, r // 8), ((D_v(nb_v(g, b))) + 1) // 2)
@table(14 * rows_v + 1)
def Ml0_voff(q: Nat) -> Nat:
    r = q - 1
    return 0 if q == 0 else Ml0_voff(q - 1) + (Ml0_vhi(r // 7, r % 7) - Ml0_vlo(r // 7, r % 7))
def Ml0_vtry(p: Nat, low: Nat, step: Nat) -> Nat:
    return low + step if low + step < 14 * rows_v and Ml0_voff(low + step) <= p else low
def Ml0_vfind(p: Nat, k: Nat) -> Nat:
    return 0 if k == 0 else Ml0_vtry(p, Ml0_vfind(p, k - 1), halved(k))
@table(Ml0_voff(14 * rows_v) // 16 + 1)
def Ml0_vhint(p: Nat) -> Nat:
    return Ml0_vfind(16 * p, 24)
def Ml0_vrow(p: Nat) -> Nat:
    r = Ml0_vhint(p // 16)
    return r if p < Ml0_voff(r + 1) else Ml0_vfind(p, 24)
Ml0_vw = two(498)
@table(2 * rows_v, 7)
def Ml0_vbase(r: Nat, a: Nat) -> Nat:
    return half_v + Ml0_voff(r * 7 + a) - Ml0_vlo(r, a)
def Ml0_vdigit(b: Nat, g: Nat, i: Nat, j: Nat, a: Nat) -> Nat:
    return lowest(((M0_v(ro_v(g) + i, j) if b == 0 else M0_v(ro_v(nb_v(g, 1)) + j, i))) * two(526 + 26 * a)) if j < (D_v(nb_v(g, b))) else 33554432
@table(half_v + Ml0_voff(14 * rows_v))
def Ml0_vword(p: Nat) -> Nat:
    q = Ml0_vrow(p - half_v)
    r = q // 7
    g = gh_v(r % rows_v)
    i = r % rows_v - ro_v(g)
    j = 2 * (p - Ml0_vbase(r, q % 7))
    return 0 if p < half_v else Ml0_vdigit(r // rows_v, g, i, j, q % 7) + 137438953472 * Ml0_vdigit(r // rows_v, g, i, j + 1, q % 7)
def Ml0_vval(r: Nat, l: Nat) -> Real:
    return Ml0_vw * sum(diff(digit(Ml0_vword(Ml0_vbase(r, a) + l // 2), l), 33554432) * unit(a) if Ml0_vlo(r, a) <= l // 2 and l // 2 < Ml0_vhi(r, a) else 0 for a in range(7))
def U0_vrange(i: Nat, j: Nat, k: Nat) -> Nat: ...
@table(2 * rows_v, 3)
def U0_vlo(r: Nat, a: Nat) -> Nat:
    return U0_vrange(0, a, r // 8)
@table(2 * rows_v, 3)
def U0_vhi(r: Nat, a: Nat) -> Nat:
    b = r // rows_v
    g = gh_v(r % rows_v)
    return min(U0_vrange(1, a, r // 8), ((D_v(nb_v(g, b))) + 1) // 2)
@table(6 * rows_v + 1)
def U0_voff(q: Nat) -> Nat:
    r = q - 1
    return 0 if q == 0 else U0_voff(q - 1) + (U0_vhi(r // 3, r % 3) - U0_vlo(r // 3, r % 3))
def U0_vtry(p: Nat, low: Nat, step: Nat) -> Nat:
    return low + step if low + step < 6 * rows_v and U0_voff(low + step) <= p else low
def U0_vfind(p: Nat, k: Nat) -> Nat:
    return 0 if k == 0 else U0_vtry(p, U0_vfind(p, k - 1), halved(k))
@table(U0_voff(6 * rows_v) // 16 + 1)
def U0_vhint(p: Nat) -> Nat:
    return U0_vfind(16 * p, 24)
def U0_vrow(p: Nat) -> Nat:
    r = U0_vhint(p // 16)
    return r if p < U0_voff(r + 1) else U0_vfind(p, 24)
U0_vw = two(488)
@table(2 * rows_v, 3)
def U0_vbase(r: Nat, a: Nat) -> Nat:
    return half_v + U0_voff(r * 3 + a) - U0_vlo(r, a)
def U0_vdigit(b: Nat, g: Nat, i: Nat, j: Nat, a: Nat) -> Nat:
    return lowest(((M0_v(ro_v(g) + i, j) if b == 0 else M0_v(ro_v(nb_v(g, 1)) + j, i)) * inverse_v(ro_v(nb_v(g, b)) + j)) * two(536 + 26 * a)) if j < (D_v(nb_v(g, b))) else 33554432
@table(half_v + U0_voff(6 * rows_v))
def U0_vword(p: Nat) -> Nat:
    q = U0_vrow(p - half_v)
    r = q // 3
    g = gh_v(r % rows_v)
    i = r % rows_v - ro_v(g)
    j = 2 * (p - U0_vbase(r, q % 3))
    return 0 if p < half_v else U0_vdigit(r // rows_v, g, i, j, q % 3) + 137438953472 * U0_vdigit(r // rows_v, g, i, j + 1, q % 3)
def U0_vval(r: Nat, l: Nat) -> Real:
    return U0_vw * sum(diff(digit(U0_vword(U0_vbase(r, a) + l // 2), l), 33554432) * unit(a) if U0_vlo(r, a) <= l // 2 and l // 2 < U0_vhi(r, a) else 0 for a in range(3))
def MM0_vloop(p: Nat, q: Nat, count: Nat) -> Nat:
    return sum(kern(Ml0_vword(p + k), Ml0_vword(q + k)) for k in range(count))
def MM0_vcount(r: Nat, q: Nat, a: Nat, b: Nat) -> Nat:
    return min(min(Ml0_vhi(r, a), Ml0_vhi(q, b)), half_v) - max(Ml0_vlo(r, a), Ml0_vlo(q, b))
def MM0_vpair(r: Nat, q: Nat, a: Nat, b: Nat) -> Nat:
    low = max(Ml0_vlo(r, a), Ml0_vlo(q, b))
    return MM0_vloop(Ml0_vbase(r, a) + low, Ml0_vbase(q, b) + low, min(min(Ml0_vhi(r, a), Ml0_vhi(q, b)), half_v) - low)
def MM0_vorder(r: Nat, q: Nat, s: Nat) -> Real:
    count = sum(MM0_vcount(r, q, a, s - a) if a <= s and s - a < 7 else 0 for a in range(7))
    return 0 if count == 0 else diff(sum(MM0_vpair(r, q, a, s - a) if a <= s and s - a < 7 else 0 for a in range(7)), 6755399441055744 * count) * unit(s) if count <= 2000 else sum(diff(MM0_vpair(r, q, a, s - a), 6755399441055744 * MM0_vcount(r, q, a, s - a)) * unit(s) if a <= s and s - a < 7 else 0 for a in range(7))
def MM0_vdot(r: Nat, q: Nat) -> Real:
    return Ml0_vw * Ml0_vw * sum(MM0_vorder(r, q, s) for s in range(10))
@table(rows_v + 1)
def Tri_voff(q: Nat) -> Nat:
    r = q - 1
    return 0 if q == 0 else Tri_voff(q - 1) + (r + 1 - ro_v(gh_v(r)))
def Tri_vtry(p: Nat, low: Nat, step: Nat) -> Nat:
    return low + step if low + step < rows_v and Tri_voff(low + step) <= p else low
def Tri_vfind(p: Nat, k: Nat) -> Nat:
    return 0 if k == 0 else Tri_vtry(p, Tri_vfind(p, k - 1), halved(k))
@table(Tri_voff(rows_v) // 16 + 1)
def Tri_vhint(p: Nat) -> Nat:
    return Tri_vfind(16 * p, 24)
def Tri_vrow(p: Nat) -> Nat:
    r = Tri_vhint(p // 16)
    return r if p < Tri_voff(r + 1) else Tri_vfind(p, 24)
@table(Tri_voff(rows_v))
def G0_vall(p: Nat) -> Real:
    r = Tri_vrow(p)
    j = p - Tri_voff(r)
    g = gh_v(r)
    i = r - ro_v(g)
    return (MM0_vdot(r, ro_v(g) + j) + MM0_vdot(rows_v + r, rows_v + ro_v(g) + j) - (schmidt_v(r) ** 2 if i == j else 0)) * inverse_v(ro_v(g) + j) * two(511 if i == j else 512)
def G0_v(r: Nat, j: Nat) -> Real:
    return G0_vall(Tri_voff(r) + j)
def Gl0_vrange(i: Nat, j: Nat, k: Nat) -> Nat: ...
@table(1 * rows_v, 4)
def Gl0_vlo(r: Nat, a: Nat) -> Nat:
    return Gl0_vrange(0, a, r // 8)
@table(1 * rows_v, 4)
def Gl0_vhi(r: Nat, a: Nat) -> Nat:
    b = r // rows_v
    g = gh_v(r % rows_v)
    return min(Gl0_vrange(1, a, r // 8), ((D_v(g)) + 1) // 2)
@table(4 * rows_v + 1)
def Gl0_voff(q: Nat) -> Nat:
    r = q - 1
    return 0 if q == 0 else Gl0_voff(q - 1) + (Gl0_vhi(r // 4, r % 4) - Gl0_vlo(r // 4, r % 4))
def Gl0_vtry(p: Nat, low: Nat, step: Nat) -> Nat:
    return low + step if low + step < 4 * rows_v and Gl0_voff(low + step) <= p else low
def Gl0_vfind(p: Nat, k: Nat) -> Nat:
    return 0 if k == 0 else Gl0_vtry(p, Gl0_vfind(p, k - 1), halved(k))
@table(Gl0_voff(4 * rows_v) // 16 + 1)
def Gl0_vhint(p: Nat) -> Nat:
    return Gl0_vfind(16 * p, 24)
def Gl0_vrow(p: Nat) -> Nat:
    r = Gl0_vhint(p // 16)
    return r if p < Gl0_voff(r + 1) else Gl0_vfind(p, 24)
Gl0_vw = two(409)
@table(1 * rows_v, 4)
def Gl0_vbase(r: Nat, a: Nat) -> Nat:
    return half_v + Gl0_voff(r * 4 + a) - Gl0_vlo(r, a)
def Gl0_vdigit(b: Nat, g: Nat, i: Nat, j: Nat, a: Nat) -> Nat:
    return lowest((G0_v(ro_v(g) + i, j) if j <= i else 0) * two(615 + 26 * a)) if j < (D_v(g)) else 33554432
@table(half_v + Gl0_voff(4 * rows_v))
def Gl0_vword(p: Nat) -> Nat:
    q = Gl0_vrow(p - half_v)
    r = q // 4
    g = gh_v(r % rows_v)
    i = r % rows_v - ro_v(g)
    j = 2 * (p - Gl0_vbase(r, q % 4))
    return 0 if p < half_v else Gl0_vdigit(r // rows_v, g, i, j, q % 4) + 137438953472 * Gl0_vdigit(r // rows_v, g, i, j + 1, q % 4)
def Gl0_vval(r: Nat, l: Nat) -> Real:
    return Gl0_vw * sum(diff(digit(Gl0_vword(Gl0_vbase(r, a) + l // 2), l), 33554432) * unit(a) if Gl0_vlo(r, a) <= l // 2 and l // 2 < Gl0_vhi(r, a) else 0 for a in range(4))
def GU0_vloop(p: Nat, q: Nat, count: Nat) -> Nat:
    return sum(kern(Gl0_vword(p + k), U0_vword(q + k)) for k in range(count))
def GU0_vcount(r: Nat, q: Nat, a: Nat, b: Nat) -> Nat:
    return min(min(Gl0_vhi(r, a), U0_vhi(q, b)), half_v) - max(Gl0_vlo(r, a), U0_vlo(q, b))
def GU0_vpair(r: Nat, q: Nat, a: Nat, b: Nat) -> Nat:
    low = max(Gl0_vlo(r, a), U0_vlo(q, b))
    return GU0_vloop(Gl0_vbase(r, a) + low, U0_vbase(q, b) + low, min(min(Gl0_vhi(r, a), U0_vhi(q, b)), half_v) - low)
def GU0_vorder(r: Nat, q: Nat, s: Nat) -> Real:
    count = sum(GU0_vcount(r, q, a, s - a) if a <= s and s - a < 3 else 0 for a in range(4))
    return 0 if count == 0 else diff(sum(GU0_vpair(r, q, a, s - a) if a <= s and s - a < 3 else 0 for a in range(4)), 6755399441055744 * count) * unit(s) if count <= 2000 else sum(diff(GU0_vpair(r, q, a, s - a), 6755399441055744 * GU0_vcount(r, q, a, s - a)) * unit(s) if a <= s and s - a < 3 else 0 for a in range(4))
def GU0_vdot(r: Nat, q: Nat) -> Real:
    return Gl0_vw * U0_vw * sum(GU0_vorder(r, q, s) for s in range(4 + 3 - 1))
@table(Edge_voff(rows_v))
def M1_vall(p: Nat) -> Real:
    r = Edge_vrow(p)
    j = p - Edge_voff(r)
    g = gh_v(r)
    i = r - ro_v(g)
    return M0_v(r, j) - GU0_vdot(r, row1_v(g + 1, 1, j)) - GU0_vdot(ro_v(g + 1) + j, r)
def M1_v(r: Nat, j: Nat) -> Real:
    return M1_vall(Edge_voff(r) + j)
# Left out here: 309 repetitive lines, which define Ml1_vrange, Ml1_vlo, Ml1_vhi, Ml1_voff, Ml1_vtry, Ml1_vfind, Ml1_vhint, Ml1_vrow, Ml1_vbase, Ml1_vdigit, Ml1_vword, Ml1_vval and more.

@table(Edge_voff(rows_v))
def M3_vall(p: Nat) -> Real:
    r = Edge_vrow(p)
    j = p - Edge_voff(r)
    g = gh_v(r)
    i = r - ro_v(g)
    return (M2_v(r, j) - GU2_vdot(r, row1_v(g + 1, 1, j)) - GU2_vdot(ro_v(g + 1) + j, r)) * root_v(r) * root_v(ro_v(g + 1) + j)
def M3_v(r: Nat, j: Nat) -> Real:
    return M3_vall(Edge_voff(r) + j)
def A_vrange(i: Nat, j: Nat, k: Nat) -> Nat: ...
@table(2 * rows_v, 5)
def A_vlo(r: Nat, a: Nat) -> Nat:
    return A_vrange(0, a, r // 8)
@table(2 * rows_v, 5)
def A_vhi(r: Nat, a: Nat) -> Nat:
    b = r // rows_v
    g = gh_v(r % rows_v)
    return min(A_vrange(1, a, r // 8), ((D_v(nb_v(g, b))) + 1) // 2)
@table(10 * rows_v + 1)
def A_voff(q: Nat) -> Nat:
    r = q - 1
    return 0 if q == 0 else A_voff(q - 1) + (A_vhi(r // 5, r % 5) - A_vlo(r // 5, r % 5))
def A_vtry(p: Nat, low: Nat, step: Nat) -> Nat:
    return low + step if low + step < 10 * rows_v and A_voff(low + step) <= p else low
def A_vfind(p: Nat, k: Nat) -> Nat:
    return 0 if k == 0 else A_vtry(p, A_vfind(p, k - 1), halved(k))
@table(A_voff(10 * rows_v) // 16 + 1)
def A_vhint(p: Nat) -> Nat:
    return A_vfind(16 * p, 24)
def A_vrow(p: Nat) -> Nat:
    r = A_vhint(p // 16)
    return r if p < A_voff(r + 1) else A_vfind(p, 24)
A_vw = two(487)
@table(2 * rows_v, 5)
def A_vbase(r: Nat, a: Nat) -> Nat:
    return half_v + A_voff(r * 5 + a) - A_vlo(r, a)
def A_vdigit(b: Nat, g: Nat, i: Nat, j: Nat, a: Nat) -> Nat:
    return lowest(((M3_v(ro_v(g) + i, j) if b == 0 else M3_v(ro_v(nb_v(g, 1)) + j, i))) * two(537 + 26 * a)) if j < (D_v(nb_v(g, b))) and 398 + min(E_v(ro_v(g) + i), E_v(ro_v(nb_v(g, b)) + j)) // 2 < 513 - 26 * a else 33554432
@table(half_v + A_voff(10 * rows_v))
def A_vword(p: Nat) -> Nat:
    q = A_vrow(p - half_v)
    r = q // 5
    g = gh_v(r % rows_v)
    i = r % rows_v - ro_v(g)
    j = 2 * (p - A_vbase(r, q % 5))
    return 0 if p < half_v else A_vdigit(r // rows_v, g, i, j, q % 5) + 137438953472 * A_vdigit(r // rows_v, g, i, j + 1, q % 5)
def A_vval(r: Nat, l: Nat) -> Real:
    return A_vw * sum(diff(digit(A_vword(A_vbase(r, a) + l // 2), l), 33554432) * unit(a) if A_vlo(r, a) <= l // 2 and l // 2 < A_vhi(r, a) else 0 for a in range(5))
def AC_vrange(i: Nat, j: Nat, k: Nat) -> Nat: ...
@table(2 * rows_v, 5)
def AC_vlo(r: Nat, a: Nat) -> Nat:
    return AC_vrange(0, a, r // 8)
@table(2 * rows_v, 5)
def AC_vhi(r: Nat, a: Nat) -> Nat:
    b = r // rows_v
    g = gh_v(r % rows_v)
    return min(AC_vrange(1, a, r // 8), ((D_v(nb_v(g, b))) + 1) // 2)
@table(10 * rows_v + 1)
def AC_voff(q: Nat) -> Nat:
    r = q - 1
    return 0 if q == 0 else AC_voff(q - 1) + (AC_vhi(r // 5, r % 5) - AC_vlo(r // 5, r % 5))
def AC_vtry(p: Nat, low: Nat, step: Nat) -> Nat:
    return low + step if low + step < 10 * rows_v and AC_voff(low + step) <= p else low
def AC_vfind(p: Nat, k: Nat) -> Nat:
    return 0 if k == 0 else AC_vtry(p, AC_vfind(p, k - 1), halved(k))
@table(AC_voff(10 * rows_v) // 16 + 1)
def AC_vhint(p: Nat) -> Nat:
    return AC_vfind(16 * p, 24)
def AC_vrow(p: Nat) -> Nat:
    r = AC_vhint(p // 16)
    return r if p < AC_voff(r + 1) else AC_vfind(p, 24)
AC_vw = two(497)
@table(2 * rows_v, 5)
def AC_vbase(r: Nat, a: Nat) -> Nat:
    return half_v + AC_voff(r * 5 + a) - AC_vlo(r, a)
def AC_vdigit(b: Nat, g: Nat, i: Nat, j: Nat, a: Nat) -> Nat:
    return lowest((A_vval(row1_v(g, b, i), j) * schmidt_v(ro_v(nb_v(g, b)) + j)) * two(527 + 26 * a)) if j < (D_v(nb_v(g, b))) else 33554432
@table(half_v + AC_voff(10 * rows_v))
def AC_vword(p: Nat) -> Nat:
    q = AC_vrow(p - half_v)
    r = q // 5
    g = gh_v(r % rows_v)
    i = r % rows_v - ro_v(g)
    j = 2 * (p - AC_vbase(r, q % 5))
    return 0 if p < half_v else AC_vdigit(r // rows_v, g, i, j, q % 5) + 137438953472 * AC_vdigit(r // rows_v, g, i, j + 1, q % 5)
def AC_vval(r: Nat, l: Nat) -> Real:
    return AC_vw * sum(diff(digit(AC_vword(AC_vbase(r, a) + l // 2), l), 33554432) * unit(a) if AC_vlo(r, a) <= l // 2 and l // 2 < AC_vhi(r, a) else 0 for a in range(5))
def ACA_vloop(p: Nat, q: Nat, count: Nat) -> Nat:
    return sum(kern(AC_vword(p + k), A_vword(q + k)) for k in range(count))
def ACA_vcount(r: Nat, q: Nat, a: Nat, b: Nat) -> Nat:
    return min(min(AC_vhi(r, a), A_vhi(q, b)), half_v) - max(AC_vlo(r, a), A_vlo(q, b))
def ACA_vpair(r: Nat, q: Nat, a: Nat, b: Nat) -> Nat:
    low = max(AC_vlo(r, a), A_vlo(q, b))
    return ACA_vloop(AC_vbase(r, a) + low, A_vbase(q, b) + low, min(min(AC_vhi(r, a), A_vhi(q, b)), half_v) - low)
def ACA_vorder(r: Nat, q: Nat, s: Nat) -> Real:
    count = sum(ACA_vcount(r, q, a, s - a) if a <= s and s - a < 5 else 0 for a in range(5))
    return 0 if count == 0 else diff(sum(ACA_vpair(r, q, a, s - a) if a <= s and s - a < 5 else 0 for a in range(5)), 6755399441055744 * count) * unit(s) if count <= 2000 else sum(diff(ACA_vpair(r, q, a, s - a), 6755399441055744 * ACA_vcount(r, q, a, s - a)) * unit(s) if a <= s and s - a < 5 else 0 for a in range(5))
def ACA_vdot(r: Nat, q: Nat) -> Real:
    return AC_vw * A_vw * sum(ACA_vorder(r, q, s) for s in range(5 + 5 - 1))
def AA_vloop(p: Nat, q: Nat, count: Nat) -> Nat:
    return sum(kern(A_vword(p + k), A_vword(q + k)) for k in range(count))
def AA_vcount(r: Nat, q: Nat, a: Nat, b: Nat) -> Nat:
    return min(min(A_vhi(r, a), A_vhi(q, b)), half_v) - max(A_vlo(r, a), A_vlo(q, b))
def AA_vpair(r: Nat, q: Nat, a: Nat, b: Nat) -> Nat:
    low = max(A_vlo(r, a), A_vlo(q, b))
    return AA_vloop(A_vbase(r, a) + low, A_vbase(q, b) + low, min(min(A_vhi(r, a), A_vhi(q, b)), half_v) - low)
def AA_vorder(r: Nat, q: Nat, s: Nat) -> Real:
    count = sum(AA_vcount(r, q, a, s - a) if a <= s and s - a < 5 else 0 for a in range(5))
    return 0 if count == 0 else diff(sum(AA_vpair(r, q, a, s - a) if a <= s and s - a < 5 else 0 for a in range(5)), 6755399441055744 * count) * unit(s) if count <= 2000 else sum(diff(AA_vpair(r, q, a, s - a), 6755399441055744 * AA_vcount(r, q, a, s - a)) * unit(s) if a <= s and s - a < 5 else 0 for a in range(5))
def AA_vdot(r: Nat, q: Nat) -> Real:
    return A_vw * A_vw * sum(AA_vorder(r, q, s) for s in range(5 + 5 - 1))
def damp_v(i: Nat) -> Nat: ...
def Hd_vgrid(i: Nat, j: Nat, k: Nat) -> Nat: ...
def Hd_vside(i: Nat, j: Nat) -> Nat: ...
def Hd_vcdf(i: Nat, j: Nat) -> Nat: ...
def Hd_vstream(i: Nat) -> Nat: ...
def Hd_vraw(i: Nat) -> Nat: ...
@table(rows_v + 1)
def Hd_voff(q: Nat) -> Nat:
    r = q - 1
    return 0 if q == 0 else Hd_voff(q - 1) + (r + 1 - ro_v(gh_v(r)) if 16 <= gh_v(r) else 0)
def Hd_vtry(p: Nat, low: Nat, step: Nat) -> Nat:
    return low + step if low + step < rows_v and Hd_voff(low + step) <= p else low
def Hd_vfind(p: Nat, k: Nat) -> Nat:
    return 0 if k == 0 else Hd_vtry(p, Hd_vfind(p, k - 1), halved(k))
@table(Hd_voff(rows_v) // 16 + 1)
def Hd_vhint(p: Nat) -> Nat:
    return Hd_vfind(16 * p, 24)
def Hd_vrow(p: Nat) -> Nat:
    r = Hd_vhint(p // 16)
    return r if p < Hd_voff(r + 1) else Hd_vfind(p, 24)
@table(Hd_voff(rows_v))
def Hd_vguess(p: Nat) -> Nat:
    r = Hd_vrow(p)
    q = ro_v(gh_v(r) + 0) + p - Hd_voff(r)
    return Hd_vgrid(gh_v(r), E_v(r) // 8, E_v(q) // 8) + Hd_vside(0, r) + Hd_vside(1, q) + 2 * (103 - (damp_v(r) + damp_v(q)) // 4) - (178 + max(E_v(r), E_v(q)))
@table(28, 4096)
def Hd_vsymbol(context: Nat, slot: Nat) -> Nat:
    return sum(1 if Hd_vcdf(context, s + 1) <= slot else 0 for s in range(128))
def Hd_vnext(state: Nat, guess: Nat) -> Nat:
    context = guess - (guess - 26) // 2 * 2
    s = Hd_vsymbol(context, state % 4096)
    x = (Hd_vcdf(context, s + 1) - Hd_vcdf(context, s)) * (state % 4294967296 // 4096) + state % 4096 - Hd_vcdf(context, s)
    at = state // 4294967296
    return (at + 1) * 4294967296 + x * 65536 + Hd_vstream(at) if x < 65536 else at * 4294967296 + x
@table(Hd_voff(rows_v))
def Hd_vstate(p: Nat) -> Nat:
    return 8589934592 + 65536 * Hd_vstream(0) + Hd_vstream(1) if p == 0 else Hd_vnext(Hd_vstate(p - 1), Hd_vguess(p - 1))
def Hd_vlength(p: Nat) -> Nat:
    shift = (Hd_vguess(p) - 26) // 2
    s = Hd_vsymbol(Hd_vguess(p) - 2 * shift, Hd_vstate(p) % 4096)
    return 2 * (shift + s) + 1 if 0 < s else 2 * (shift + 1) if 0 < shift else 0
@table(Hd_voff(rows_v))
def Hd_vat(p: Nat) -> Nat:
    return 0 if p == 0 else Hd_vat(p - 1) + Hd_vlength(p - 1) // 2
def Hd_vread(at: Nat, count: Nat, lead: Nat, k: Nat) -> Real:
    x = (Hd_vraw(at // 32) + 4294967296 * Hd_vraw(at // 32 + 1)) // 2 ** (at % 32)
    return 0 if k == 0 else real(x % 2 ** count + lead * 2 ** count) if count <= 32 else x % 4294967296 + two(544) * Hd_vread(at + 32, count - 32, lead, k - 1)
def Hd_v(r: Nat, j: Nat) -> Real:
    p = Hd_voff(r) + j
    q = ro_v(gh_v(r) + 0) + j
    size = Hd_vlength(p)
    at = Hd_vat(p)
    return 0 if size == 0 else Hd_vread(at + 1, size // 2 - 1, size % 2, 5) * (two(512 - (103 - (damp_v(r) + damp_v(q)) // 4)) if Hd_vraw(at // 32) // 2 ** (at % 32) % 2 == 0 else -two(512 - (103 - (damp_v(r) + damp_v(q)) // 4)))
def Hl_vrange(i: Nat, j: Nat, k: Nat) -> Nat: ...
@table(1 * rows_v, 4)
def Hl_vlo(r: Nat, a: Nat) -> Nat:
    return Hl_vrange(0, a, r // 8)
@table(1 * rows_v, 4)
def Hl_vhi(r: Nat, a: Nat) -> Nat:
    b = r // rows_v
    g = gh_v(r % rows_v)
    return min(Hl_vrange(1, a, r // 8), ((D_v(g)) + 1) // 2)
@table(4 * rows_v + 1)
def Hl_voff(q: Nat) -> Nat:
    r = q - 1
    return 0 if q == 0 else Hl_voff(q - 1) + (Hl_vhi(r // 4, r % 4) - Hl_vlo(r // 4, r % 4))
def Hl_vtry(p: Nat, low: Nat, step: Nat) -> Nat:
    return low + step if low + step < 4 * rows_v and Hl_voff(low + step) <= p else low
def Hl_vfind(p: Nat, k: Nat) -> Nat:
    return 0 if k == 0 else Hl_vtry(p, Hl_vfind(p, k - 1), halved(k))
@table(Hl_voff(4 * rows_v) // 16 + 1)
def Hl_vhint(p: Nat) -> Nat:
    return Hl_vfind(16 * p, 24)
def Hl_vrow(p: Nat) -> Nat:
    r = Hl_vhint(p // 16)
    return r if p < Hl_voff(r + 1) else Hl_vfind(p, 24)
Hl_vw = two(490)
@table(1 * rows_v, 4)
def Hl_vbase(r: Nat, a: Nat) -> Nat:
    return half_v + Hl_voff(r * 4 + a) - Hl_vlo(r, a)
def Hl_vdigit(b: Nat, g: Nat, i: Nat, j: Nat, a: Nat) -> Nat:
    return lowest((Hd_v(ro_v(g if 16 <= g else H_v - 1 - g) + max(i, j), min(i, j))) * two(534 + 26 * a)) if j < (D_v(g)) else 33554432
@table(half_v + Hl_voff(4 * rows_v))
def Hl_vword(p: Nat) -> Nat:
    q = Hl_vrow(p - half_v)
    r = q // 4
    g = gh_v(r % rows_v)
    i = r % rows_v - ro_v(g)
    j = 2 * (p - Hl_vbase(r, q % 4))
    return 0 if p < half_v else Hl_vdigit(r // rows_v, g, i, j, q % 4) + 137438953472 * Hl_vdigit(r // rows_v, g, i, j + 1, q % 4)
def Hl_vval(r: Nat, l: Nat) -> Real:
    return Hl_vw * sum(diff(digit(Hl_vword(Hl_vbase(r, a) + l // 2), l), 33554432) * unit(a) if Hl_vlo(r, a) <= l // 2 and l // 2 < Hl_vhi(r, a) else 0 for a in range(4))
def FF_vloop(p: Nat, q: Nat, count: Nat) -> Nat:
    return sum(kern(AC_vword(p + k), A_vword(q + k)) for k in range(count))
def FF_vcount(r: Nat, q: Nat, a: Nat, b: Nat) -> Nat:
    return min(min(AC_vhi(r, a), A_vhi(q, b)), half_v) - max(AC_vlo(r, a), A_vlo(q, b))
def FF_vpair(r: Nat, q: Nat, a: Nat, b: Nat) -> Nat:
    low = max(AC_vlo(r, a), A_vlo(q, b))
    return FF_vloop(AC_vbase(r, a) + low, A_vbase(q, b) + low, min(min(AC_vhi(r, a), A_vhi(q, b)), half_v) - low)
def FF_vorder(r: Nat, q: Nat, s: Nat) -> Real:
    count = sum(FF_vcount(r, q, a, s - a) if a <= s and s - a < 5 else 0 for a in range(5))
    return 0 if count == 0 else diff(sum(FF_vpair(r, q, a, s - a) if a <= s and s - a < 5 else 0 for a in range(5)), 6755399441055744 * count) * unit(s) if count <= 2000 else sum(diff(FF_vpair(r, q, a, s - a), 6755399441055744 * FF_vcount(r, q, a, s - a)) * unit(s) if a <= s and s - a < 5 else 0 for a in range(5))
def FF_vdot(r: Nat, q: Nat) -> Real:
    return AC_vw * A_vw * sum(FF_vorder(r, q, s) for s in range(5))
@table(rows_v + 1)
def Far_voff(q: Nat) -> Nat:
    r = q - 1
    return 0 if q == 0 else Far_voff(q - 1) + (D_v(nn_v(gh_v(r), 0, 0)))
def Far_vtry(p: Nat, low: Nat, step: Nat) -> Nat:
    return low + step if low + step < rows_v and Far_voff(low + step) <= p else low
def Far_vfind(p: Nat, k: Nat) -> Nat:
    return 0 if k == 0 else Far_vtry(p, Far_vfind(p, k - 1), halved(k))
@table(Far_voff(rows_v) // 16 + 1)
def Far_vhint(p: Nat) -> Nat:
    return Far_vfind(16 * p, 24)
def Far_vrow(p: Nat) -> Nat:
    r = Far_vhint(p // 16)
    return r if p < Far_voff(r + 1) else Far_vfind(p, 24)
@table(Far_voff(rows_v))
def F_vall(p: Nat) -> Real:
    r = Far_vrow(p)
    j = p - Far_voff(r)
    g = gh_v(r)
    i = r - ro_v(g)
    return FF_vdot(r, row1_v(g + 2, 1, j))
def F_v(r: Nat, j: Nat) -> Real:
    return F_vall(Far_voff(r) + j)
def Fl_vrange(i: Nat, j: Nat, k: Nat) -> Nat: ...
@table(2 * rows_v, 4)
def Fl_vlo(r: Nat, a: Nat) -> Nat:
    return Fl_vrange(0, a, r // 8)
@table(2 * rows_v, 4)
def Fl_vhi(r: Nat, a: Nat) -> Nat:
    b = r // rows_v
    g = gh_v(r % rows_v)
    return min(Fl_vrange(1, a, r // 8), ((D_v(nn_v(g, b, b))) + 1) // 2)
@table(8 * rows_v + 1)
def Fl_voff(q: Nat) -> Nat:
    r = q - 1
    return 0 if q == 0 else Fl_voff(q - 1) + (Fl_vhi(r // 4, r % 4) - Fl_vlo(r // 4, r % 4))
def Fl_vtry(p: Nat, low: Nat, step: Nat) -> Nat:
    return low + step if low + step < 8 * rows_v and Fl_voff(low + step) <= p else low
def Fl_vfind(p: Nat, k: Nat) -> Nat:
    return 0 if k == 0 else Fl_vtry(p, Fl_vfind(p, k - 1), halved(k))
@table(Fl_voff(8 * rows_v) // 16 + 1)
def Fl_vhint(p: Nat) -> Nat:
    return Fl_vfind(16 * p, 24)
def Fl_vrow(p: Nat) -> Nat:
    r = Fl_vhint(p // 16)
    return r if p < Fl_voff(r + 1) else Fl_vfind(p, 24)
Fl_vw = two(490)
@table(2 * rows_v, 4)
def Fl_vbase(r: Nat, a: Nat) -> Nat:
    return half_v + Fl_voff(r * 4 + a) - Fl_vlo(r, a)
def Fl_vdigit(b: Nat, g: Nat, i: Nat, j: Nat, a: Nat) -> Nat:
    return lowest((F_v(ro_v(g) + i, j) if b == 0 else F_v(ro_v(g - 2) + j, i)) * two(534 + 26 * a)) if j < (D_v(nn_v(g, b, b))) else 33554432
@table(half_v + Fl_voff(8 * rows_v))
def Fl_vword(p: Nat) -> Nat:
    q = Fl_vrow(p - half_v)
    r = q // 4
    g = gh_v(r % rows_v)
    i = r % rows_v - ro_v(g)
    j = 2 * (p - Fl_vbase(r, q % 4))
    return 0 if p < half_v else Fl_vdigit(r // rows_v, g, i, j, q % 4) + 137438953472 * Fl_vdigit(r // rows_v, g, i, j + 1, q % 4)
def Fl_vval(r: Nat, l: Nat) -> Real:
    return Fl_vw * sum(diff(digit(Fl_vword(Fl_vbase(r, a) + l // 2), l), 33554432) * unit(a) if Fl_vlo(r, a) <= l // 2 and l // 2 < Fl_vhi(r, a) else 0 for a in range(4))
def HA_vloop(p: Nat, q: Nat, count: Nat) -> Nat:
    return sum(kern(Hl_vword(p + k), A_vword(q + k)) for k in range(count))
def HA_vcount(r: Nat, q: Nat, a: Nat, b: Nat) -> Nat:
    return min(min(Hl_vhi(r, a), A_vhi(q, b)), half_v) - max(Hl_vlo(r, a), A_vlo(q, b))
def HA_vpair(r: Nat, q: Nat, a: Nat, b: Nat) -> Nat:
    low = max(Hl_vlo(r, a), A_vlo(q, b))
    return HA_vloop(Hl_vbase(r, a) + low, A_vbase(q, b) + low, min(min(Hl_vhi(r, a), A_vhi(q, b)), half_v) - low)
def HA_vorder(r: Nat, q: Nat, s: Nat) -> Real:
    count = sum(HA_vcount(r, q, a, s - a) if a <= s and s - a < 5 else 0 for a in range(4))
    return 0 if count == 0 else diff(sum(HA_vpair(r, q, a, s - a) if a <= s and s - a < 5 else 0 for a in range(4)), 6755399441055744 * count) * unit(s) if count <= 2000 else sum(diff(HA_vpair(r, q, a, s - a), 6755399441055744 * HA_vcount(r, q, a, s - a)) * unit(s) if a <= s and s - a < 5 else 0 for a in range(4))
def HA_vdot(r: Nat, q: Nat) -> Real:
    return Hl_vw * A_vw * sum(HA_vorder(r, q, s) for s in range(5))
def FA_vloop(p: Nat, q: Nat, count: Nat) -> Nat:
    return sum(kern(Fl_vword(p + k), A_vword(q + k)) for k in range(count))
def FA_vcount(r: Nat, q: Nat, a: Nat, b: Nat) -> Nat:
    return min(min(Fl_vhi(r, a), A_vhi(q, b)), half_v) - max(Fl_vlo(r, a), A_vlo(q, b))
def FA_vpair(r: Nat, q: Nat, a: Nat, b: Nat) -> Nat:
    low = max(Fl_vlo(r, a), A_vlo(q, b))
    return FA_vloop(Fl_vbase(r, a) + low, A_vbase(q, b) + low, min(min(Fl_vhi(r, a), A_vhi(q, b)), half_v) - low)
def FA_vorder(r: Nat, q: Nat, s: Nat) -> Real:
    count = sum(FA_vcount(r, q, a, s - a) if a <= s and s - a < 5 else 0 for a in range(4))
    return 0 if count == 0 else diff(sum(FA_vpair(r, q, a, s - a) if a <= s and s - a < 5 else 0 for a in range(4)), 6755399441055744 * count) * unit(s) if count <= 2000 else sum(diff(FA_vpair(r, q, a, s - a), 6755399441055744 * FA_vcount(r, q, a, s - a)) * unit(s) if a <= s and s - a < 5 else 0 for a in range(4))
def FA_vdot(r: Nat, q: Nat) -> Real:
    return Fl_vw * A_vw * sum(FA_vorder(r, q, s) for s in range(5))
def Z0_v(g: Nat, t: Nat, i: Nat, j: Nat) -> Real:
    return HA_vdot(ro_v(g) + i, row1_v(nb_v(g, t), 1 - t, j)) - hopRounded * FA_vdot(row1_v(g, t, i), row1_v(nb_v(g, t), t, j))
def shifted_v(i: Nat, j: Nat) -> Real: ...
@table(rows_v + 1)
def Back_voff(q: Nat) -> Nat:
    r = q - 1
    return 0 if q == 0 else Back_voff(q - 1) + (D_v(gh_v(r) - 1))
def Back_vtry(p: Nat, low: Nat, step: Nat) -> Nat:
    return low + step if low + step < rows_v and Back_voff(low + step) <= p else low
def Back_vfind(p: Nat, k: Nat) -> Nat:
    return 0 if k == 0 else Back_vtry(p, Back_vfind(p, k - 1), halved(k))
@table(Back_voff(rows_v) // 16 + 1)
def Back_vhint(p: Nat) -> Nat:
    return Back_vfind(16 * p, 24)
def Back_vrow(p: Nat) -> Nat:
    r = Back_vhint(p // 16)
    return r if p < Back_voff(r + 1) else Back_vfind(p, 24)
@table(Edge_voff(rows_v))
def Zu_vall(p: Nat) -> Real:
    r = Edge_vrow(p)
    j = p - Edge_voff(r)
    g = gh_v(r)
    i = r - ro_v(g)
    return Z0_v(g, 0, i, j)
def Zu_v(r: Nat, j: Nat) -> Real:
    return Zu_vall(Edge_voff(r) + j)
@table(Back_voff(rows_v))
def Zd_vall(p: Nat) -> Real:
    r = Back_vrow(p)
    j = p - Back_voff(r)
    g = gh_v(r)
    i = r - ro_v(g)
    return Z0_v(g, 1, i, j)
def Zd_v(r: Nat, j: Nat) -> Real:
    return Zd_vall(Back_voff(r) + j)
def Zl_vrange(i: Nat, j: Nat, k: Nat) -> Nat: ...
@table(2 * rows_v, 4)
def Zl_vlo(r: Nat, a: Nat) -> Nat:
    return Zl_vrange(0, a, r // 8)
@table(2 * rows_v, 4)
def Zl_vhi(r: Nat, a: Nat) -> Nat:
    b = r // rows_v
    g = gh_v(r % rows_v)
    return min(Zl_vrange(1, a, r // 8), ((D_v(nb_v(g, b))) + 1) // 2)
@table(8 * rows_v + 1)
def Zl_voff(q: Nat) -> Nat:
    r = q - 1
    return 0 if q == 0 else Zl_voff(q - 1) + (Zl_vhi(r // 4, r % 4) - Zl_vlo(r // 4, r % 4))
def Zl_vtry(p: Nat, low: Nat, step: Nat) -> Nat:
    return low + step if low + step < 8 * rows_v and Zl_voff(low + step) <= p else low
def Zl_vfind(p: Nat, k: Nat) -> Nat:
    return 0 if k == 0 else Zl_vtry(p, Zl_vfind(p, k - 1), halved(k))
@table(Zl_voff(8 * rows_v) // 16 + 1)
def Zl_vhint(p: Nat) -> Nat:
    return Zl_vfind(16 * p, 24)
def Zl_vrow(p: Nat) -> Nat:
    r = Zl_vhint(p // 16)
    return r if p < Zl_voff(r + 1) else Zl_vfind(p, 24)
Zl_vw = two(491)
@table(2 * rows_v, 4)
def Zl_vbase(r: Nat, a: Nat) -> Nat:
    return half_v + Zl_voff(r * 4 + a) - Zl_vlo(r, a)
def Zl_vdigit(b: Nat, g: Nat, i: Nat, j: Nat, a: Nat) -> Nat:
    return lowest((Zd_v(ro_v(g + 1) + j, i) if b == 0 else Zu_v(ro_v(g - 1) + j, i)) * two(533 + 26 * a)) if j < (D_v(nb_v(g, b))) else 33554432
@table(half_v + Zl_voff(8 * rows_v))
def Zl_vword(p: Nat) -> Nat:
    q = Zl_vrow(p - half_v)
    r = q // 4
    g = gh_v(r % rows_v)
    i = r % rows_v - ro_v(g)
    j = 2 * (p - Zl_vbase(r, q % 4))
    return 0 if p < half_v else Zl_vdigit(r // rows_v, g, i, j, q % 4) + 137438953472 * Zl_vdigit(r // rows_v, g, i, j + 1, q % 4)
def Zl_vval(r: Nat, l: Nat) -> Real:
    return Zl_vw * sum(diff(digit(Zl_vword(Zl_vbase(r, a) + l // 2), l), 33554432) * unit(a) if Zl_vlo(r, a) <= l // 2 and l // 2 < Zl_vhi(r, a) else 0 for a in range(4))
def AZ_vloop(p: Nat, q: Nat, count: Nat) -> Nat:
    return sum(kern(A_vword(p + k), Zl_vword(q + k)) for k in range(count))
def AZ_vcount(r: Nat, q: Nat, a: Nat, b: Nat) -> Nat:
    return min(min(A_vhi(r, a), Zl_vhi(q, b)), half_v) - max(A_vlo(r, a), Zl_vlo(q, b))
def AZ_vpair(r: Nat, q: Nat, a: Nat, b: Nat) -> Nat:
    low = max(A_vlo(r, a), Zl_vlo(q, b))
    return AZ_vloop(A_vbase(r, a) + low, Zl_vbase(q, b) + low, min(min(A_vhi(r, a), Zl_vhi(q, b)), half_v) - low)
def AZ_vorder(r: Nat, q: Nat, s: Nat) -> Real:
    count = sum(AZ_vcount(r, q, a, s - a) if a <= s and s - a < 4 else 0 for a in range(5))
    return 0 if count == 0 else diff(sum(AZ_vpair(r, q, a, s - a) if a <= s and s - a < 4 else 0 for a in range(5)), 6755399441055744 * count) * unit(s) if count <= 2000 else sum(diff(AZ_vpair(r, q, a, s - a), 6755399441055744 * AZ_vcount(r, q, a, s - a)) * unit(s) if a <= s and s - a < 4 else 0 for a in range(5))
def AZ_vdot(r: Nat, q: Nat) -> Real:
    return A_vw * Zl_vw * sum(AZ_vorder(r, q, s) for s in range(5))
@table(Tri_voff(rows_v))
def Hn_vall(p: Nat) -> Real:
    r = Tri_vrow(p)
    j = p - Tri_voff(r)
    g = gh_v(r)
    i = r - ro_v(g)
    return AZ_vdot(r, ro_v(g) + j) + AZ_vdot(rows_v + r, rows_v + ro_v(g) + j) + (sum(shifted_v(k, g) for k in range(3)) * schmidt_v(r) if i == j else 0) - Hl_vval(r, j)
def Hn_v(r: Nat, j: Nat) -> Real:
    return Hn_vall(Tri_voff(r) + j)
def Hm_vlo(r: Nat, a: Nat) -> Nat:
    return 0
@table(1 * rows_v, 1)
def Hm_vhi(r: Nat, a: Nat) -> Nat:
    b = r // rows_v
    g = gh_v(r % rows_v)
    return ((D_v(g)) + 1) // 2
@table(1 * rows_v + 1)
def Hm_voff(q: Nat) -> Nat:
    r = q - 1
    return 0 if q == 0 else Hm_voff(q - 1) + (Hm_vhi(r // 1, r % 1) - Hm_vlo(r // 1, r % 1))
def Hm_vtry(p: Nat, low: Nat, step: Nat) -> Nat:
    return low + step if low + step < 1 * rows_v and Hm_voff(low + step) <= p else low
def Hm_vfind(p: Nat, k: Nat) -> Nat:
    return 0 if k == 0 else Hm_vtry(p, Hm_vfind(p, k - 1), halved(k))
@table(Hm_voff(1 * rows_v) // 16 + 1)
def Hm_vhint(p: Nat) -> Nat:
    return Hm_vfind(16 * p, 24)
def Hm_vrow(p: Nat) -> Nat:
    r = Hm_vhint(p // 16)
    return r if p < Hm_voff(r + 1) else Hm_vfind(p, 24)
Hm_vw = two(413)
@table(1 * rows_v, 1)
def Hm_vbase(r: Nat, a: Nat) -> Nat:
    return half_v + Hm_voff(r * 1 + a) - Hm_vlo(r, a)
def Hm_vdigit(b: Nat, g: Nat, i: Nat, j: Nat, a: Nat) -> Nat:
    return lowest((Hn_v(ro_v(g) + max(i, j), min(i, j))) * two(611 + 26 * a)) if j < (D_v(g)) else 33554432
@table(half_v + Hm_voff(1 * rows_v))
def Hm_vword(p: Nat) -> Nat:
    q = Hm_vrow(p - half_v)
    r = q // 1
    g = gh_v(r % rows_v)
    i = r % rows_v - ro_v(g)
    j = 2 * (p - Hm_vbase(r, q % 1))
    return 0 if p < half_v else Hm_vdigit(r // rows_v, g, i, j, q % 1) + 137438953472 * Hm_vdigit(r // rows_v, g, i, j + 1, q % 1)
def Hm_vval(r: Nat, l: Nat) -> Real:
    return Hm_vw * sum(diff(digit(Hm_vword(Hm_vbase(r, a) + l // 2), l), 33554432) * unit(a) if Hm_vlo(r, a) <= l // 2 and l // 2 < Hm_vhi(r, a) else 0 for a in range(1))
def HmA_vloop(p: Nat, q: Nat, count: Nat) -> Nat:
    return sum(kern(Hm_vword(p + k), A_vword(q + k)) for k in range(count))
def HmA_vcount(r: Nat, q: Nat, a: Nat, b: Nat) -> Nat:
    return min(min(Hm_vhi(r, a), A_vhi(q, b)), half_v) - max(Hm_vlo(r, a), A_vlo(q, b))
def HmA_vpair(r: Nat, q: Nat, a: Nat, b: Nat) -> Nat:
    low = max(Hm_vlo(r, a), A_vlo(q, b))
    return HmA_vloop(Hm_vbase(r, a) + low, A_vbase(q, b) + low, min(min(Hm_vhi(r, a), A_vhi(q, b)), half_v) - low)
def HmA_vorder(r: Nat, q: Nat, s: Nat) -> Real:
    count = sum(HmA_vcount(r, q, a, s - a) if a <= s and s - a < 5 else 0 for a in range(1))
    return 0 if count == 0 else diff(sum(HmA_vpair(r, q, a, s - a) if a <= s and s - a < 5 else 0 for a in range(1)), 6755399441055744 * count) * unit(s) if count <= 2000 else sum(diff(HmA_vpair(r, q, a, s - a), 6755399441055744 * HmA_vcount(r, q, a, s - a)) * unit(s) if a <= s and s - a < 5 else 0 for a in range(1))
def HmA_vdot(r: Nat, q: Nat) -> Real:
    return Hm_vw * A_vw * sum(HmA_vorder(r, q, s) for s in range(1))
def Z_v(g: Nat, t: Nat, i: Nat, j: Nat) -> Real:
    return ((Zu_v(ro_v(g) + i, j) if t == 0 else Zd_v(ro_v(g) + i, j)) + HmA_vdot(ro_v(g) + i, row1_v(nb_v(g, t), 1 - t, j))) * inverse_v(ro_v(g) + i)
@table(Edge_voff(rows_v))
def Bd_vall(p: Nat) -> Real:
    r = Edge_vrow(p)
    j = p - Edge_voff(r)
    g = gh_v(r)
    i = r - ro_v(g)
    return Z_v(g, 0, i, j) if E_v(r) < E_v(ro_v(g + 1) + j) else -Z_v(g + 1, 1, j, i)
def Bd_v(r: Nat, j: Nat) -> Real:
    return Bd_vall(Edge_voff(r) + j)
def B_vrange(i: Nat, j: Nat, k: Nat) -> Nat: ...
@table(2 * rows_v, 5)
def B_vlo(r: Nat, a: Nat) -> Nat:
    return B_vrange(0, a, r // 8)
@table(2 * rows_v, 5)
def B_vhi(r: Nat, a: Nat) -> Nat:
    b = r // rows_v
    g = gh_v(r % rows_v)
    return min(B_vrange(1, a, r // 8), ((D_v(nb_v(g, b))) + 1) // 2)
@table(10 * rows_v + 1)
def B_voff(q: Nat) -> Nat:
    r = q - 1
    return 0 if q == 0 else B_voff(q - 1) + (B_vhi(r // 5, r % 5) - B_vlo(r // 5, r % 5))
def B_vtry(p: Nat, low: Nat, step: Nat) -> Nat:
    return low + step if low + step < 10 * rows_v and B_voff(low + step) <= p else low
def B_vfind(p: Nat, k: Nat) -> Nat:
    return 0 if k == 0 else B_vtry(p, B_vfind(p, k - 1), halved(k))
@table(B_voff(10 * rows_v) // 16 + 1)
def B_vhint(p: Nat) -> Nat:
    return B_vfind(16 * p, 24)
def B_vrow(p: Nat) -> Nat:
    r = B_vhint(p // 16)
    return r if p < B_voff(r + 1) else B_vfind(p, 24)
B_vw = two(494)
@table(2 * rows_v, 5)
def B_vbase(r: Nat, a: Nat) -> Nat:
    return half_v + B_voff(r * 5 + a) - B_vlo(r, a)
def B_vdigit(b: Nat, g: Nat, i: Nat, j: Nat, a: Nat) -> Nat:
    return lowest(((Bd_v(ro_v(g) + i, j) if b == 0 else -Bd_v(ro_v(nb_v(g, 1)) + j, i))) * two(530 + 26 * a)) if j < (D_v(nb_v(g, b))) and 406 + min(E_v(ro_v(g) + i), E_v(ro_v(nb_v(g, b)) + j)) // 2 < 520 - 26 * a else 33554432
@table(half_v + B_voff(10 * rows_v))
def B_vword(p: Nat) -> Nat:
    q = B_vrow(p - half_v)
    r = q // 5
    g = gh_v(r % rows_v)
    i = r % rows_v - ro_v(g)
    j = 2 * (p - B_vbase(r, q % 5))
    return 0 if p < half_v else B_vdigit(r // rows_v, g, i, j, q % 5) + 137438953472 * B_vdigit(r // rows_v, g, i, j + 1, q % 5)
def B_vval(r: Nat, l: Nat) -> Real:
    return B_vw * sum(diff(digit(B_vword(B_vbase(r, a) + l // 2), l), 33554432) * unit(a) if B_vlo(r, a) <= l // 2 and l // 2 < B_vhi(r, a) else 0 for a in range(5))
def BA_vloop(p: Nat, q: Nat, count: Nat) -> Nat:
    return sum(kern(B_vword(p + k), A_vword(q + k)) for k in range(count))
def BA_vcount(r: Nat, q: Nat, a: Nat, b: Nat) -> Nat:
    return min(min(B_vhi(r, a), A_vhi(q, b)), half_v) - max(B_vlo(r, a), A_vlo(q, b))
def BA_vpair(r: Nat, q: Nat, a: Nat, b: Nat) -> Nat:
    low = max(B_vlo(r, a), A_vlo(q, b))
    return BA_vloop(B_vbase(r, a) + low, A_vbase(q, b) + low, min(min(B_vhi(r, a), A_vhi(q, b)), half_v) - low)
def BA_vorder(r: Nat, q: Nat, s: Nat) -> Real:
    count = sum(BA_vcount(r, q, a, s - a) if a <= s and s - a < 5 else 0 for a in range(5))
    return 0 if count == 0 else diff(sum(BA_vpair(r, q, a, s - a) if a <= s and s - a < 5 else 0 for a in range(5)), 6755399441055744 * count) * unit(s) if count <= 2000 else sum(diff(BA_vpair(r, q, a, s - a), 6755399441055744 * BA_vcount(r, q, a, s - a)) * unit(s) if a <= s and s - a < 5 else 0 for a in range(5))
def BA_vdot(r: Nat, q: Nat) -> Real:
    return B_vw * A_vw * sum(BA_vorder(r, q, s) for s in range(5 + 5 - 1))
# The large state: its tensor A, the tensor B that telescopes, and the Schmidt values C.
@table(H_v, n_v)
def C_v(g: Nat, i: Nat) -> Real:
    return schmidt_v(ro_v(g) + i) if i < D_v(g) else 0
assert all(D_v(g) <= i or all((A_vval(row1_v(nb_v(g, t), 1 - t, j), i) if j < D_v(nb_v(g, t)) else 0) == A_vval(row1_v(g, t, i), j) for t in range(2) for j in range(n_v)) for i in range(n_v) for g in range(H_v))  # symA_v
assert all(D_v(g) <= i or all((B_vval(row1_v(nb_v(g, t), 1 - t, j), i) if j < D_v(nb_v(g, t)) else 0) == -B_vval(row1_v(g, t, i), j) for t in range(2) for j in range(n_v)) for i in range(n_v) for g in range(H_v))  # symB_v
assert all(0.9999 <= sum(sum(C_v(g, i) ** 2 for i in range(n_v)) if g % 2 == p else 0 for g in range(H_v)) for p in range(2))  # norm_v
# How far C is from the fixed point of the transfer matrix.
@table(H_v, n_v)
def fixRow_v(g: Nat, i: Nat) -> Real:
    return sum((sum(ACA_vdot(row1_v(g, t, i), row1_v(g, t, j)) for t in range(2)) - (C_v(g, i) if i == j else 0)) ** 2 for j in range(i + 1)) if i < D_v(g) else 0
@table(H_v, 2)
def fixError_v(g: Nat, t: Nat) -> Real:
    return sqrt(sum((A_vval(row1_v(g, t, i), j) * C_v(nb_v(g, t), j) - AC_vval(row1_v(g, t, i), j)) ** 2 for i in range(D_v(g)) for j in range(n_v))) * sqrt(sum(AA_vdot(row1_v(g, t, i), row1_v(g, t, i)) for i in range(D_v(g))))
@table(2)
def fix_v(p: Nat) -> Real:
    return sum(2 * (sqrt(sum(fixRow_v(g, i) for i in range(D_v(g)))) + sum(fixError_v(g, t) for t in range(2))) ** 2 if g % 2 == p else 0 for g in range(H_v))
# P = A A and Q = B A - A B on two steps. Half of their entries follow by reflection.
def Pd_v(g: Nat, t: Nat, u: Nat, i: Nat, j: Nat) -> Real:
    return AA_vdot(row1_v(g, t, i), row1_v(nn_v(g, t, u), 1 - u, j))
def Qd_v(g: Nat, t: Nat, u: Nat, i: Nat, j: Nat) -> Real:
    return BA_vdot(row1_v(g, t, i), row1_v(nn_v(g, t, u), 1 - u, j)) + BA_vdot(row1_v(nn_v(g, t, u), 1 - u, j), row1_v(g, t, i))
@table(rows_v, 2, n_v + 1)
def Pt_v(r: Nat, b: Nat, j: Nat) -> Real:
    g = gh_v(r)
    i = r - ro_v(g)
    return (Pd_v(g, 0, 0, i, j) if j < D_v(nn_v(g, 0, 0)) else 0) if b == 0 else Pd_v(g, 0, 1, i, j) if j <= i else Pd_v(g, 1, 0, i, j - 1) if j <= D_v(g) else 0
def P_v(g: Nat, t: Nat, u: Nat, i: Nat, j: Nat) -> Real:
    return (Pt_v(ro_v(g) + i, 0, j) if u == 0 else Pt_v(ro_v(g) + max(i, j), 1, min(i, j))) if t == 0 else (Pt_v(ro_v(g) + min(i, j), 1, max(i, j) + 1) if u == 0 else Pt_v(ro_v(nn_v(g, t, u)) + j, 0, i))
@table(rows_v, 2, n_v + 1)
def Qt_v(r: Nat, b: Nat, j: Nat) -> Real:
    g = gh_v(r)
    i = r - ro_v(g)
    return (Qd_v(g, 0, 0, i, j) if j < D_v(nn_v(g, 0, 0)) else 0) if b == 0 else Qd_v(g, 0, 1, i, j) if j <= i else Qd_v(g, 1, 0, i, j - 1) if j <= D_v(g) else 0
def Q_v(g: Nat, t: Nat, u: Nat, i: Nat, j: Nat) -> Real:
    return (Qt_v(ro_v(g) + i, 0, j) if u == 0 else Qt_v(ro_v(g) + max(i, j), 1, min(i, j))) if t == 0 else (Qt_v(ro_v(g) + min(i, j), 1, max(i, j) + 1) if u == 0 else Qt_v(ro_v(nn_v(g, t, u)) + j, 0, i))
# The residual of the eigenvalue equation, with the energy e.
def res_v(e: Real, g: Nat, t: Nat, u: Nat, i: Nat, j: Nat) -> Real:
    return (V_v(nb_v(g, t)) - e) * P_v(g, t, u, i, j) - (0 if t == u else hop * P_v(g, u, t, i, j)) + Q_v(g, t, u, i, j)
@table(H_v, 2, 2)
def above_v(g: Nat, t: Nat, u: Nat) -> Real:
    return sum(C_v(g, i) * sum(res_v(0, g, t, u, i, j) * C_v(nn_v(g, t, u), j) * P_v(g, t, u, i, j) for j in range(D_v(nn_v(g, t, u)))) for i in range(D_v(g)))
@table(H_v, 2, 2)
def below_v(g: Nat, t: Nat, u: Nat) -> Real:
    return sum(C_v(g, i) * sum(P_v(g, t, u, i, j) ** 2 * C_v(nn_v(g, t, u), j) for j in range(D_v(nn_v(g, t, u)))) for i in range(D_v(g)))
def weight_v(p: Nat) -> Real:
    return sum(sum(below_v(g, t, u) for t in range(2) for u in range(2)) if g % 2 == p else 0 for g in range(H_v))
@table(2)
def ep_v(p: Nat) -> Real:
    return sum(sum(above_v(g, t, u) for t in range(2) for u in range(2)) if g % 2 == p else 0 for g in range(H_v)) / weight_v(p)
assert all(0 < weight_v(p) for p in range(2))  # weight_v
@table(H_v, 2, 2)
def spread_v(g: Nat, t: Nat, u: Nat) -> Real:
    return sum(C_v(g, i) * sum(res_v(ep_v(g % 2), g, t, u, i, j) ** 2 * C_v(nn_v(g, t, u), j) for j in range(D_v(nn_v(g, t, u)))) for i in range(D_v(g)))
@table(H_v, 2, 2)
def normP_v(g: Nat, t: Nat, u: Nat) -> Real:
    return sqrt(sum(P_v(g, t, u, i, j) ** 2 for i in range(D_v(g)) for j in range(D_v(nn_v(g, t, u)))))
@table(H_v, 2, 2)
def normR_v(g: Nat, t: Nat, u: Nat) -> Real:
    return sqrt(sum(res_v(ep_v(g % 2), g, t, u, i, j) ** 2 for i in range(D_v(g)) for j in range(D_v(nn_v(g, t, u)))))
def Pfull_v(g: Nat, t: Nat, u: Nat, i: Nat, j: Nat) -> Real:
    return P_v(g, t, u, i, j) if j < D_v(nn_v(g, t, u)) else 0
def RCfull_v(g: Nat, t: Nat, u: Nat, i: Nat, j: Nat) -> Real:
    return res_v(ep_v(g % 2), g, t, u, i, j) * C_v(nn_v(g, t, u), j) if j < D_v(nn_v(g, t, u)) else 0
m_v = 0
k_v = 256
c_v = 0.125
theta_v = 0.492
error1_v = (0.3 * n_v + 4) * two(488)
def Y1_vlo(r: Nat, a: Nat) -> Nat:
    return 0
@table(4 * rows_v, 1)
def Y1_vhi(r: Nat, a: Nat) -> Nat:
    b = r // rows_v
    g = gh_v(r % rows_v)
    return ((D_v(nn_v(g, b // 2, b % 2))) + 1) // 2
@table(4 * rows_v + 1)
def Y1_voff(q: Nat) -> Nat:
    r = q - 1
    return 0 if q == 0 else Y1_voff(q - 1) + (Y1_vhi(r // 1, r % 1) - Y1_vlo(r // 1, r % 1))
def Y1_vtry(p: Nat, low: Nat, step: Nat) -> Nat:
    return low + step if low + step < 4 * rows_v and Y1_voff(low + step) <= p else low
def Y1_vfind(p: Nat, k: Nat) -> Nat:
    return 0 if k == 0 else Y1_vtry(p, Y1_vfind(p, k - 1), halved(k))
@table(Y1_voff(4 * rows_v) // 16 + 1)
def Y1_vhint(p: Nat) -> Nat:
    return Y1_vfind(16 * p, 24)
def Y1_vrow(p: Nat) -> Nat:
    r = Y1_vhint(p // 16)
    return r if p < Y1_voff(r + 1) else Y1_vfind(p, 24)
Y1_vw = two(488)
@table(4 * rows_v, 1)
def Y1_vbase(r: Nat, a: Nat) -> Nat:
    return half_v + Y1_voff(r * 1 + a) - Y1_vlo(r, a)
def Y1_vdigit(b: Nat, g: Nat, i: Nat, j: Nat, a: Nat) -> Nat:
    return lowest((P_v(g, b // 2, b % 2, i, j)) * two(536 + 26 * a)) if j < (D_v(nn_v(g, b // 2, b % 2))) else 33554432
@table(half_v + Y1_voff(4 * rows_v))
def Y1_vword(p: Nat) -> Nat:
    q = Y1_vrow(p - half_v)
    r = q // 1
    g = gh_v(r % rows_v)
    i = r % rows_v - ro_v(g)
    j = 2 * (p - Y1_vbase(r, q % 1))
    return 0 if p < half_v else Y1_vdigit(r // rows_v, g, i, j, q % 1) + 137438953472 * Y1_vdigit(r // rows_v, g, i, j + 1, q % 1)
def Y1_vval(r: Nat, l: Nat) -> Real:
    return Y1_vw * sum(diff(digit(Y1_vword(Y1_vbase(r, a) + l // 2), l), 33554432) * unit(a) if Y1_vlo(r, a) <= l // 2 and l // 2 < Y1_vhi(r, a) else 0 for a in range(1))
@table(H_v, 2, 2)
def sample_v(g: Nat, t: Nat, u: Nat) -> Real:
    return sum(RCfull_v(g, t, u, i, j) ** 2 * (1 if j < 24 or i < 24 else 61) if j < 24 or i < 24 or (i + j) % 61 == 0 else 0 for i in range(D_v(g)) for j in range(D_v(nn_v(g, t, u))))
sampled_v = 2 * sqrt(sum(sample_v(g, t, u) for g in range(H_v) for t in range(2) for u in range(2)))
scale_v = sum(1 if two(k) < sampled_v else 0 for k in range(1024)) - 25
def RC_vlo(r: Nat, a: Nat) -> Nat:
    return 0
@table(4 * rows_v, 1)
def RC_vhi(r: Nat, a: Nat) -> Nat:
    b = r // rows_v
    g = gh_v(r % rows_v)
    return ((D_v(nn_v(g, b // 2, b % 2))) + 1) // 2
@table(4 * rows_v + 1)
def RC_voff(q: Nat) -> Nat:
    r = q - 1
    return 0 if q == 0 else RC_voff(q - 1) + (RC_vhi(r // 1, r % 1) - RC_vlo(r // 1, r % 1))
def RC_vtry(p: Nat, low: Nat, step: Nat) -> Nat:
    return low + step if low + step < 4 * rows_v and RC_voff(low + step) <= p else low
def RC_vfind(p: Nat, k: Nat) -> Nat:
    return 0 if k == 0 else RC_vtry(p, RC_vfind(p, k - 1), halved(k))
@table(RC_voff(4 * rows_v) // 16 + 1)
def RC_vhint(p: Nat) -> Nat:
    return RC_vfind(16 * p, 24)
def RC_vrow(p: Nat) -> Nat:
    r = RC_vhint(p // 16)
    return r if p < RC_voff(r + 1) else RC_vfind(p, 24)
RC_vw = two(scale_v)
@table(4 * rows_v, 1)
def RC_vbase(r: Nat, a: Nat) -> Nat:
    return half_v + RC_voff(r * 1 + a) - RC_vlo(r, a)
def RC_vdigit(b: Nat, g: Nat, i: Nat, j: Nat, a: Nat) -> Nat:
    return lowest((RCfull_v(g, b // 2, b % 2, i, j)) * two(1024 - scale_v + 26 * a)) if j < (D_v(nn_v(g, b // 2, b % 2))) else 33554432
@table(half_v + RC_voff(4 * rows_v))
def RC_vword(p: Nat) -> Nat:
    q = RC_vrow(p - half_v)
    r = q // 1
    g = gh_v(r % rows_v)
    i = r % rows_v - ro_v(g)
    j = 2 * (p - RC_vbase(r, q % 1))
    return 0 if p < half_v else RC_vdigit(r // rows_v, g, i, j, q % 1) + 137438953472 * RC_vdigit(r // rows_v, g, i, j + 1, q % 1)
def RC_vval(r: Nat, l: Nat) -> Real:
    return RC_vw * sum(diff(digit(RC_vword(RC_vbase(r, a) + l // 2), l), 33554432) * unit(a) if RC_vlo(r, a) <= l // 2 and l // 2 < RC_vhi(r, a) else 0 for a in range(1))
def RCRC_vloop(p: Nat, q: Nat, count: Nat) -> Nat:
    return sum(kern(RC_vword(p + k), RC_vword(q + k)) for k in range(count))
def RCRC_vcount(r: Nat, q: Nat, a: Nat, b: Nat) -> Nat:
    return min(min(RC_vhi(r, a), RC_vhi(q, b)), half_v) - max(RC_vlo(r, a), RC_vlo(q, b))
def RCRC_vpair(r: Nat, q: Nat, a: Nat, b: Nat) -> Nat:
    low = max(RC_vlo(r, a), RC_vlo(q, b))
    return RCRC_vloop(RC_vbase(r, a) + low, RC_vbase(q, b) + low, min(min(RC_vhi(r, a), RC_vhi(q, b)), half_v) - low)
def RCRC_vorder(r: Nat, q: Nat, s: Nat) -> Real:
    count = sum(RCRC_vcount(r, q, a, s - a) if a <= s and s - a < 1 else 0 for a in range(1))
    return 0 if count == 0 else diff(sum(RCRC_vpair(r, q, a, s - a) if a <= s and s - a < 1 else 0 for a in range(1)), 6755399441055744 * count) * unit(s) if count <= 2000 else sum(diff(RCRC_vpair(r, q, a, s - a), 6755399441055744 * RCRC_vcount(r, q, a, s - a)) * unit(s) if a <= s and s - a < 1 else 0 for a in range(1))
def RCRC_vdot(r: Nat, q: Nat) -> Real:
    return RC_vw * RC_vw * sum(RCRC_vorder(r, q, s) for s in range(1 + 1 - 1))
def RCY_vloop(p: Nat, q: Nat, count: Nat) -> Nat:
    return sum(kern(RC_vword(p + k), Y1_vword(q + k)) for k in range(count))
def RCY_vcount(r: Nat, q: Nat, a: Nat, b: Nat) -> Nat:
    return min(min(RC_vhi(r, a), Y1_vhi(q, b)), half_v) - max(RC_vlo(r, a), Y1_vlo(q, b))
def RCY_vpair(r: Nat, q: Nat, a: Nat, b: Nat) -> Nat:
    low = max(RC_vlo(r, a), Y1_vlo(q, b))
    return RCY_vloop(RC_vbase(r, a) + low, Y1_vbase(q, b) + low, min(min(RC_vhi(r, a), Y1_vhi(q, b)), half_v) - low)
def RCY_vorder(r: Nat, q: Nat, s: Nat) -> Real:
    count = sum(RCY_vcount(r, q, a, s - a) if a <= s and s - a < 1 else 0 for a in range(1))
    return 0 if count == 0 else diff(sum(RCY_vpair(r, q, a, s - a) if a <= s and s - a < 1 else 0 for a in range(1)), 6755399441055744 * count) * unit(s) if count <= 2000 else sum(diff(RCY_vpair(r, q, a, s - a), 6755399441055744 * RCY_vcount(r, q, a, s - a)) * unit(s) if a <= s and s - a < 1 else 0 for a in range(1))
def RCY_vdot(r: Nat, q: Nat) -> Real:
    return RC_vw * Y1_vw * sum(RCY_vorder(r, q, s) for s in range(1 + 1 - 1))
# Y1 and RC are P and (the residual times C), rounded to one digit.
@table(H_v, 2, 2)
def errorP_v(g: Nat, t: Nat, u: Nat) -> Real:
    return sqrt(sum((Pfull_v(g, t, u, i, j) - Y1_vval(row2_v(g, t, u, i), j)) ** 2 for i in range(D_v(g)) for j in range(n_v)))
@table(H_v, 2, 2)
def errorRC_v(g: Nat, t: Nat, u: Nat) -> Real:
    return sqrt(sum((RCfull_v(g, t, u, i, j) - RC_vval(row2_v(g, t, u, i), j)) ** 2 for i in range(D_v(g)) for j in range(n_v)))
@table(H_v, 2, 2)
def normRC_v(g: Nat, t: Nat, u: Nat) -> Real:
    return sqrt(sum(RCRC_vdot(row2_v(g, t, u, i), row2_v(g, t, u, i)) for i in range(D_v(g))))
@table(H_v, n_v)
def gaugeRow_v(g: Nat, i: Nat) -> Real:
    return sum(sum(RCY_vdot(row2_v(g, t, u, i), row2_v(g, t, u, j)) for t in range(2) for u in range(2)) ** 2 for j in range(D_v(g))) if i < D_v(g) else 0
def gauge_v(p: Nat) -> Real:
    return sum((sqrt(sum(gaugeRow_v(g, i) for i in range(D_v(g)))) + sum(errorRC_v(g, t, u) * normP_v(g, t, u) + normRC_v(g, t, u) * errorP_v(g, t, u) for t in range(2) for u in range(2))) ** 2 if g % 2 == p else 0 for g in range(H_v))
def variance_v(p: Nat) -> Real:
    return abs(sum(sum(spread_v(g, t, u) for t in range(2) for u in range(2)) if g % 2 == p else 0 for g in range(H_v)))
def side_v(p: Nat) -> Real:
    return sum(sum((normRC_v(g, t, u) + errorRC_v(g, t, u)) * normR_v(g, t, u) for t in range(2) for u in range(2)) ** 2 if g % 2 == p else 0 for g in range(H_v))
def schur_v(g: Nat) -> Real:
    return sum(normR_v(g, t, u) * normP_v(g, t, u) for t in range(2) for u in range(2))
def schurR_v(g: Nat) -> Real:
    return sum(normR_v(g, t, u) * normR_v(g, t, u) for t in range(2) for u in range(2))
def most_v(which: Nat, g: Nat) -> Real:
    return 0 if g == 0 else max(most_v(which, g - 1), schur_v(g - 1) if which == 0 else schurR_v(g - 1) if which == 1 else normP_v((g - 1) // 4, (g - 1) // 2 % 2, (g - 1) % 2))
t0_v = show(1.0001 * sqrt(max(fix_v(0), fix_v(1))) + two(332))
e1_v = show(1.0001 * sqrt(max(gauge_v(0), gauge_v(1))) + two(332))
var_v = show(1.0001 * max(variance_v(0), variance_v(1)))
f1_v = show(1.0001 * sqrt(max(side_v(0), side_v(1))))
g1_v = show(1.0001 * most_v(0, H_v))
g2_v = show(1.0001 * most_v(1, H_v))
size1_v = 1.0001 * most_v(2, 4 * H_v)
assert 0 <= t0_v and 0 <= e1_v and 0 <= f1_v and all(fix_v(p) <= t0_v ** 2 and gauge_v(p) <= e1_v ** 2 and variance_v(p) <= var_v and side_v(p) <= f1_v ** 2 for p in range(2))  # small_v
assert all(schur_v(g) <= g1_v and schurR_v(g) <= g2_v and all(normP_v(g, t, u) <= size1_v and errorP_v(g, t, u) <= error1_v for t in range(2) for u in range(2)) for g in range(H_v))  # schur_v
# The products of 2 m tensors, whose overlaps bound the second eigenvalue of the transfer matrix.
@table(m_v + 3, H_v, 4 ** (m_v + 2))
def en_v(m: Nat, g: Nat, w: Nat) -> Nat:
    return g if m == 0 else nn_v(en_v(m - 1, g, w // 4), w // 2 % 2, w % 2)
def wrow_v(g: Nat, w: Nat, i: Nat) -> Nat:
    return w * rows_v + ro_v(g) + i
def YY1_vloop(p: Nat, q: Nat, count: Nat) -> Nat:
    return sum(kern(Y1_vword(p + k), Y1_vword(q + k)) for k in range(count))
def YY1_vcount(r: Nat, q: Nat, a: Nat, b: Nat) -> Nat:
    return min(min(Y1_vhi(r, a), Y1_vhi(q, b)), half_v) - max(Y1_vlo(r, a), Y1_vlo(q, b))
def YY1_vpair(r: Nat, q: Nat, a: Nat, b: Nat) -> Nat:
    low = max(Y1_vlo(r, a), Y1_vlo(q, b))
    return YY1_vloop(Y1_vbase(r, a) + low, Y1_vbase(q, b) + low, min(min(Y1_vhi(r, a), Y1_vhi(q, b)), half_v) - low)
def YY1_vorder(r: Nat, q: Nat, s: Nat) -> Real:
    count = sum(YY1_vcount(r, q, a, s - a) if a <= s and s - a < 1 else 0 for a in range(1))
    return 0 if count == 0 else diff(sum(YY1_vpair(r, q, a, s - a) if a <= s and s - a < 1 else 0 for a in range(1)), 6755399441055744 * count) * unit(s) if count <= 2000 else sum(diff(YY1_vpair(r, q, a, s - a), 6755399441055744 * YY1_vcount(r, q, a, s - a)) * unit(s) if a <= s and s - a < 1 else 0 for a in range(1))
def YY1_vdot(r: Nat, q: Nat) -> Real:
    return Y1_vw * Y1_vw * sum(YY1_vorder(r, q, s) for s in range(1 + 1 - 1))
def word2_v(g: Nat, w: Nat, i: Nat, j: Nat) -> Real:
    return YY1_vdot(wrow_v(g, w // 4, i), row2_v(en_v(2, g, w), 1 - w % 2, 1 - w // 2 % 2, j)) if j < D_v(en_v(2, g, w)) else 0
size2_v = size1_v * size1_v
exact2_v = error1_v * size1_v + (size1_v + error1_v) * error1_v
def longer_v(g: Nat, w: Nat, i: Nat, j: Nat) -> Real:
    return word2_v(g, w, i, j)
def shorter_v(g: Nat, w: Nat, i: Nat, j: Nat) -> Real:
    return Y1_vval(wrow_v(g, w, i), j)
sizeL_v = size2_v
errorL_v = exact2_v
sizeS_v = size1_v
errorS_v = error1_v
d_v = 13
m0_v = 12
m1_v = 1022
lastSize_v = 88
direct_v = 0
level_v = -1.9416530312370055
penalty_v = two(652)
# The gap of the ring. The small matrix product state a has d states, with the heights ht.
def ht_v(i: Nat) -> Nat: ...
def small_v(i: Nat, j: Nat) -> Real: ...
def ed_v(h: Nat) -> Nat: ...
def ex_v(h: Nat, p: Nat) -> Nat: ...
def place_v(h: Nat, i: Nat) -> Nat: ...
def own_v(i: Nat) -> Nat: ...
def start_v(slot: Nat, h: Nat, k: Nat) -> Nat: ...
def forms_v(part: Nat, p: Nat) -> Real: ...
def T_v(g: Nat, h: Nat) -> Real: ...
def last_v(y: Nat, part: Nat) -> Nat: ...
def lastPlace_v(k: Nat, i: Nat, j: Nat) -> Nat: ...
def chiData_v(k: Nat, i: Nat, j: Nat) -> Real: ...
@table(d_v, d_v)
def a_v(i: Nat, j: Nat) -> Real:
    return small_v(max(i, j), min(i, j)) if ht_v(j) == nb_v(ht_v(i), 0) or ht_v(i) == nb_v(ht_v(j), 0) else 0
def Xs_v(m: Nat, k: Nat, i: Nat, j: Nat, p: Nat, q: Nat) -> Real:
    y = own_v(i) * ed_v(k) + place_v(k, j)
    z = own_v(p) * ed_v(k) + place_v(k, q)
    s = start_v(m if m < m1_v else m + m0_v + 2 - m1_v, ht_v(i), k)
    return sum(forms_v(part, s + max(y, z) * (max(y, z) + 1) // 2 + min(y, z)) for part in range(2)) if 0 < s and place_v(k, j) < ed_v(k) and place_v(k, q) < ed_v(k) else 0
def Xb_v(odd: Nat, k: Nat, i: Nat, j: Nat, p: Nat, q: Nat) -> Real:
    return (Xs_v(m1_v + (m0_v + odd) % 2, k, i, j, p, q) - Xs_v(m0_v + (m0_v + odd) % 2, k, i, j, p, q)) / (m1_v - m0_v)
def Xa_v(odd: Nat, k: Nat, i: Nat, j: Nat, p: Nat, q: Nat) -> Real:
    return Xs_v(m0_v + (m0_v + odd) % 2, k, i, j, p, q) - (m0_v + (m0_v + odd) % 2) * Xb_v(odd, k, i, j, p, q)
def X_v(m: Nat, k: Nat, i: Nat, j: Nat, p: Nat, q: Nat) -> Real:
    return Xa_v(m % 2, k, i, j, p, q) + m * Xb_v(m % 2, k, i, j, p, q) if m0_v <= m and m <= m1_v + 1 else Xs_v(m, k, i, j, p, q)
def kX_v(m: Nat, k: Nat, i: Nat, j: Nat, p: Nat, q: Nat) -> Real:
    return X_v(m, k, i, j, p, q) if ht_v(i) == ht_v(p) else 0
def kY_v(m: Nat, h: Nat, k: Nat, i: Nat, j: Nat, p: Nat, q: Nat) -> Real:
    return sum(sum(a_v(l, i) * a_v(o, p) * X_v(m, k, l, j, o, q) if ht_v(o) == h else 0 for o in range(d_v)) if ht_v(l) == h else 0 for l in range(d_v))
def kLevel_v(m: Nat, h: Nat, k: Nat, i: Nat, j: Nat, p: Nat, q: Nat) -> Real:
    return (kX_v(m, k, i, j, p, q) - kY_v(m + 1, h, k, i, j, p, q)) + (kX_v(m, h, j, i, q, p) - kY_v(m + 1, k, h, j, i, q, p))
def kIn_v(h: Nat, k: Nat, c: Nat, e: Nat) -> Real:
    return sum(sum(a_v(i, j) * a_v(p, q) * X_v(1, k, i, j, p, q) if ht_v(p) == h and ht_v(q) == e else 0 for p in range(d_v) for q in range(d_v)) if ht_v(i) == h and ht_v(j) == c else 0 for i in range(d_v) for j in range(d_v))
def kFirst_v(h: Nat, k: Nat, c: Nat, e: Nat) -> Real:
    return (V_v(c) - level_v + (T_v(h, c) - T_v(c, k)) if c == e else 0) - (hop if e == nn_v(c, 0, 0) else 0) - (hop if c == nn_v(e, 0, 0) else 0) - (kIn_v(h, k, c, e) + kIn_v(k, h, c, e))
@table(d_v, d_v, lastSize_v)
def constraint_v(i: Nat, j: Nat, y: Nat) -> Real:
    return (a_v(j, last_v(y, 2)) if last_v(y, 0) == ht_v(j) and last_v(y, 1) == i else 0) - (a_v(i, last_v(y, 1)) if last_v(y, 0) == ht_v(i) and last_v(y, 2) == j else 0)
def chi_v(k: Nat, i: Nat, j: Nat) -> Real:
    return 0 if direct_v == 1 else chiData_v(k, i, j)
def kEnd_v(y: Nat, z: Nat, h: Nat, i: Nat, j: Nat, k: Nat, p: Nat, q: Nat) -> Real:
    return (kX_v(4 * k_v + 1 + 1, h, i, j, p, q) + kX_v(4 * k_v + 1 + 1, h, j, i, q, p) if h == k else 0) + penalty_v * (chi_v(h, i, j) * chi_v(k, p, q) + sum(constraint_v(l, o, y) * constraint_v(l, o, z) for l in range(d_v) for o in range(d_v)))
assert all(ht_v(i) < H_v for i in range(d_v))  # ht_v
assert all(ht_v(i) != nb_v(h, t) or place_v(h, i) < ed_v(h) and ex_v(h, place_v(h, i)) == i for h in range(H_v) for t in range(2) for i in range(d_v))  # place_v
assert all(ht_v(i) != nb_v(k, t) or ht_v(j) != nb_v(k, u) or lastPlace_v(k, i, j) < lastSize_v and last_v(lastPlace_v(k, i, j), 0) == k and last_v(lastPlace_v(k, i, j), 1) == i and last_v(lastPlace_v(k, i, j), 2) == j for k in range(H_v) for t in range(2) for u in range(2) for i in range(d_v) for j in range(d_v))  # lastPlace_v
assert all(psd(2, lambda t, u: kFirst_v(h, k, nb_v(h, t), nb_v(h, u)) if (k == nn_v(h, t, 0) or k == nn_v(h, t, 1)) and (k == nn_v(h, u, 0) or k == nn_v(h, u, 1)) else real(1) if t == u else 0) for h in range(H_v) for k in range(H_v))  # first_v
assert all(m == 0 or m0_v + 1 < m and m + 1 < m1_v or all((h + k + m) % 2 != 0 or psd(ed_v(h) * ed_v(k), lambda y, z: kLevel_v(m, h, k, ex_v(h, y // ed_v(k)), ex_v(k, y % ed_v(k)), ex_v(h, z // ed_v(k)), ex_v(k, z % ed_v(k)))) for h in range(H_v) for k in range(H_v)) for m in range(4 * k_v + 2)) and 0 < m0_v and m1_v < 4 * k_v + 2  # levels_v
assert psd(lastSize_v, lambda y, z: kEnd_v(y, z, last_v(y, 0), last_v(y, 1), last_v(y, 2), last_v(z, 0), last_v(z, 1), last_v(z, 2)))  # last_v
def mixing_v(g: Nat) -> Real:
    @table(4 ** (m_v + 2), D_v(g), n_v)
    def Z(w: Nat, i: Nat, j: Nat) -> Real:
        return longer_v(g, w, i, j) if g <= en_v(m_v + 2, g, w) else 0
    x = sum((real(1) if g == en_v(m_v + 2, g, w) else 2) * worst(1, sum(Z(w, i, j) * Z(v, i, j) for i in range(D_v(g)) for j in range(n_v)), errorL_v * (sizeL_v + errorL_v) + sizeL_v * errorL_v) if en_v(m_v + 2, g, w) == en_v(m_v + 2, g, v) and g <= en_v(m_v + 2, g, w) else 0 for w in range(4 ** (m_v + 2)) for v in range(4 ** (m_v + 2)))
    y = sum((real(1) if g == en_v(m_v + 2, g, w) else 2) * worst(-(2 * c_v), sum(Z(w, i, j) * shorter_v(g, v, i, j) for i in range(D_v(g)) for j in range(n_v)), errorL_v * (sizeS_v + errorS_v) + sizeL_v * errorS_v) if en_v(m_v + 2, g, w) == en_v(m_v + 1, g, v) and g <= en_v(m_v + 2, g, w) else 0 for w in range(4 ** (m_v + 2)) for v in range(4 ** (m_v + 1)))
    z = sum((real(1) if g == en_v(m_v + 1, g, w) else 2) * worst(c_v ** 2, sum(shorter_v(g, w, i, j) * shorter_v(g, v, i, j) for i in range(D_v(g)) for j in range(n_v)), errorS_v * (sizeS_v + errorS_v) + sizeS_v * errorS_v) if en_v(m_v + 1, g, w) == en_v(m_v + 1, g, v) and g <= en_v(m_v + 1, g, w) else 0 for w in range(4 ** (m_v + 1)) for v in range(4 ** (m_v + 1)))
    return x + y + z
def mixed_v(g: Nat) -> Real:
    return 0 if g == 0 else mixed_v(g - 1) + (mixing_v(g - 1) if (g - 1) % 2 == 0 else 0)
tau_v = show(mixed_v(H_v))
t_v = 2.1 * t0_v
delta_v = 1.0001 * t_v / (1 - theta_v)
zeta_v = 1.0001 * (H_v * (n_v * n_v)) * (theta_v / (1 - 2 * t_v)) ** k_v
def poly_v(x: Real) -> Real:
    return (x ** (m_v + 1) * (x - c_v)) ** 2
assert 0 < t_v and (2 * real(k_v) + 2) * (2 * t_v) <= 0.001 and zeta_v <= 0.001 and delta_v <= 0.01 and t_v <= delta_v * (1 - theta_v) and 0 <= c_v and c_v <= theta_v and theta_v <= 1 - 2 * t_v and (H_v * (n_v * n_v)) * (theta_v / (1 - 2 * t_v)) ** k_v <= zeta_v and tau_v < poly_v(1 - 2 * t_v) + poly_v(theta_v) and 0 < k_v  # mix_v
# The energy per site of the state is within eta of energy. Temple's inequality then gives the lower bound.
energy_v = (ep_v(0) + ep_v(1)) / 2
eta_v = show(1.01 * (2 * delta_v * e1_v + delta_v ** 2 * g1_v + zeta_v * g1_v))
rho_v = show(1.01 * (var_v + 2 * delta_v * f1_v + delta_v ** 2 * g2_v + zeta_v * g2_v + 2 * (e1_v + g1_v * delta_v) ** 2 / (1 - theta_v) + (2 * real(k_v) + 1) * (2 * (e1_v + g1_v * delta_v) * (2 * delta_v * e1_v + delta_v ** 2 * g1_v) + 1.01 * zeta_v * g1_v ** 2)) / (2 * real(k_v) + 2))
low_v = level_v if direct_v == 1 else energy_v - 1.0001 * (eta_v + rho_v / (0.99 * (level_v - energy_v))) - two(282)
up_v = energy_v + 1.0001 * eta_v + two(282)
assert energy_v + eta_v < up_v  # up_v
assert direct_v == 1 or energy_v < level_v and eta_v <= 0.5 * (level_v - energy_v) and rho_v <= 0.005 * (level_v - energy_v) ** 2 and eta_v < energy_v - low_v and rho_v <= (energy_v - low_v - eta_v) * (0.99 * (level_v - energy_v))  # temple_v
R_s = 8
half_s = 725
# The heights g = 0 .. H - 1 lie on a circle. The integer height g - 2 R + (w - 1) H has the potential Vt(g, w).
H_s = 4 * R_s
n_s = 2 * half_s
def nb_s(g: Nat, t: Nat) -> Nat:
    return (g + 1) % H_s if t == 0 else (g + (H_s - 1)) % H_s
@table(H_s, 2, 2)
def nn_s(g: Nat, t: Nat, u: Nat) -> Nat:
    return nb_s(nb_s(g, t), u)
def Vt_s(g: Nat, w: Nat) -> Real:
    f = real((g + 1) // 2 + 2 * R_s * w) - real(3 * R_s)
    return (ell_s + f) ** 2 - 2 * mu * f * (1 if g % 2 == 0 else -1)
@table(H_s)
def V_s(g: Nat) -> Real:
    return min(Vt_s(g, 1), min(Vt_s(g, 0), Vt_s(g, 2)))
# The large matrix product state has D(g) states at the height g, numbered from ro(g).
def D_s(g: Nat) -> Nat: ...
def ro_s(g: Nat) -> Nat: ...
def gh_s(r: Nat) -> Nat: ...
rows_s = ro_s(H_s)
def row1_s(g: Nat, t: Nat, i: Nat) -> Nat:
    return t * rows_s + ro_s(g) + i
def row2_s(g: Nat, t: Nat, u: Nat, i: Nat) -> Nat:
    return (2 * t + u) * rows_s + ro_s(g) + i
assert 2 <= R_s and abs(ell_s) + abs(mu) <= R_s  # size_s
assert all(D_s(g) <= n_s and (D_s(g) == 0 or 0 < g and g + 1 < H_s and Vt_s(g, 1) <= Vt_s(g, 0) and Vt_s(g, 1) <= Vt_s(g, 2)) for g in range(H_s))  # dims_s
assert all(gh_s(ro_s(g) + i) == g for g in range(H_s) for i in range(D_s(g)))  # rows_s
# From here to the next comment, the data are unpacked. The proof doesn't rely on how.
def schmidtParts_s(i: Nat, j: Nat) -> Real: ...
def E_s(i: Nat) -> Nat: ...
@table(rows_s)
def schmidt_s(r: Nat) -> Real:
    return sum(schmidtParts_s(k, r) for k in range(3))
@table(rows_s)
def inverse_s(r: Nat) -> Real:
    return rounded(1 / schmidt_s(r), 632 - E_s(r))
@table(rows_s)
def root_s(r: Nat) -> Real:
    return rounded(1 / sqrt(schmidt_s(r)), 636 - 3 * E_s(r) // 4)
def Md_sgrid(i: Nat, j: Nat, k: Nat) -> Nat: ...
def Md_sside(i: Nat, j: Nat) -> Nat: ...
def Md_scdf(i: Nat, j: Nat) -> Nat: ...
def Md_sstream(i: Nat) -> Nat: ...
def Md_sraw(i: Nat) -> Nat: ...
@table(rows_s + 1)
def Md_soff(q: Nat) -> Nat:
    r = q - 1
    return 0 if q == 0 else Md_soff(q - 1) + (D_s(gh_s(r) + 1) if 0 <= gh_s(r) else 0)
def Md_stry(p: Nat, low: Nat, step: Nat) -> Nat:
    return low + step if low + step < rows_s and Md_soff(low + step) <= p else low
def Md_sfind(p: Nat, k: Nat) -> Nat:
    return 0 if k == 0 else Md_stry(p, Md_sfind(p, k - 1), halved(k))
@table(Md_soff(rows_s) // 16 + 1)
def Md_shint(p: Nat) -> Nat:
    return Md_sfind(16 * p, 24)
def Md_srow(p: Nat) -> Nat:
    r = Md_shint(p // 16)
    return r if p < Md_soff(r + 1) else Md_sfind(p, 24)
@table(Md_soff(rows_s))
def Md_sguess(p: Nat) -> Nat:
    r = Md_srow(p)
    q = ro_s(gh_s(r) + 1) + p - Md_soff(r)
    return Md_sgrid(gh_s(r), E_s(r) // 8, E_s(q) // 8) + Md_sside(0, r) + Md_sside(1, q) + 2 * (104 + max(((max(E_s(r), E_s(q)) - min(E_s(r), E_s(q))) + 5 * max(E_s(r), E_s(q)) - 1032) // 4, 4 - ((max(E_s(r), E_s(q)) - min(E_s(r), E_s(q))) - 14) // 6)) - (178 + max(E_s(r), E_s(q)))
@table(28, 4096)
def Md_ssymbol(context: Nat, slot: Nat) -> Nat:
    return sum(1 if Md_scdf(context, s + 1) <= slot else 0 for s in range(128))
def Md_snext(state: Nat, guess: Nat) -> Nat:
    context = guess - (guess - 26) // 2 * 2
    s = Md_ssymbol(context, state % 4096)
    x = (Md_scdf(context, s + 1) - Md_scdf(context, s)) * (state % 4294967296 // 4096) + state % 4096 - Md_scdf(context, s)
    at = state // 4294967296
    return (at + 1) * 4294967296 + x * 65536 + Md_sstream(at) if x < 65536 else at * 4294967296 + x
@table(Md_soff(rows_s))
def Md_sstate(p: Nat) -> Nat:
    return 8589934592 + 65536 * Md_sstream(0) + Md_sstream(1) if p == 0 else Md_snext(Md_sstate(p - 1), Md_sguess(p - 1))
def Md_slength(p: Nat) -> Nat:
    shift = (Md_sguess(p) - 26) // 2
    s = Md_ssymbol(Md_sguess(p) - 2 * shift, Md_sstate(p) % 4096)
    return 2 * (shift + s) + 1 if 0 < s else 2 * (shift + 1) if 0 < shift else 0
@table(Md_soff(rows_s))
def Md_sat(p: Nat) -> Nat:
    return 0 if p == 0 else Md_sat(p - 1) + Md_slength(p - 1) // 2
def Md_sread(at: Nat, count: Nat, lead: Nat, k: Nat) -> Real:
    x = (Md_sraw(at // 32) + 4294967296 * Md_sraw(at // 32 + 1)) // 2 ** (at % 32)
    return 0 if k == 0 else real(x % 2 ** count + lead * 2 ** count) if count <= 32 else x % 4294967296 + two(544) * Md_sread(at + 32, count - 32, lead, k - 1)
def Md_s(r: Nat, j: Nat) -> Real:
    p = Md_soff(r) + j
    q = ro_s(gh_s(r) + 1) + j
    size = Md_slength(p)
    at = Md_sat(p)
    return 0 if size == 0 else Md_sread(at + 1, size // 2 - 1, size % 2, 5) * (two(512 - (104 + max(((max(E_s(r), E_s(q)) - min(E_s(r), E_s(q))) + 5 * max(E_s(r), E_s(q)) - 1032) // 4, 4 - ((max(E_s(r), E_s(q)) - min(E_s(r), E_s(q))) - 14) // 6))) if Md_sraw(at // 32) // 2 ** (at % 32) % 2 == 0 else -two(512 - (104 + max(((max(E_s(r), E_s(q)) - min(E_s(r), E_s(q))) + 5 * max(E_s(r), E_s(q)) - 1032) // 4, 4 - ((max(E_s(r), E_s(q)) - min(E_s(r), E_s(q))) - 14) // 6))))
@table(rows_s + 1)
def Edge_soff(q: Nat) -> Nat:
    r = q - 1
    return 0 if q == 0 else Edge_soff(q - 1) + (D_s(gh_s(r) + 1))
def Edge_stry(p: Nat, low: Nat, step: Nat) -> Nat:
    return low + step if low + step < rows_s and Edge_soff(low + step) <= p else low
def Edge_sfind(p: Nat, k: Nat) -> Nat:
    return 0 if k == 0 else Edge_stry(p, Edge_sfind(p, k - 1), halved(k))
@table(Edge_soff(rows_s) // 16 + 1)
def Edge_shint(p: Nat) -> Nat:
    return Edge_sfind(16 * p, 24)
def Edge_srow(p: Nat) -> Nat:
    r = Edge_shint(p // 16)
    return r if p < Edge_soff(r + 1) else Edge_sfind(p, 24)
def M0_s(r: Nat, j: Nat) -> Real:
    return Md_s(r, j) if 0 <= gh_s(r) else Md_s(ro_s(H_s - 2 - gh_s(r)) + j, r - ro_s(gh_s(r)))
def Ml0_srange(i: Nat, j: Nat, k: Nat) -> Nat: ...
@table(2 * rows_s, 7)
def Ml0_slo(r: Nat, a: Nat) -> Nat:
    return Ml0_srange(0, a, r // 8)
@table(2 * rows_s, 7)
def Ml0_shi(r: Nat, a: Nat) -> Nat:
    b = r // rows_s
    g = gh_s(r % rows_s)
    return min(Ml0_srange(1, a, r // 8), ((D_s(nb_s(g, b))) + 1) // 2)
@table(14 * rows_s + 1)
def Ml0_soff(q: Nat) -> Nat:
    r = q - 1
    return 0 if q == 0 else Ml0_soff(q - 1) + (Ml0_shi(r // 7, r % 7) - Ml0_slo(r // 7, r % 7))
def Ml0_stry(p: Nat, low: Nat, step: Nat) -> Nat:
    return low + step if low + step < 14 * rows_s and Ml0_soff(low + step) <= p else low
def Ml0_sfind(p: Nat, k: Nat) -> Nat:
    return 0 if k == 0 else Ml0_stry(p, Ml0_sfind(p, k - 1), halved(k))
@table(Ml0_soff(14 * rows_s) // 16 + 1)
def Ml0_shint(p: Nat) -> Nat:
    return Ml0_sfind(16 * p, 24)
def Ml0_srow(p: Nat) -> Nat:
    r = Ml0_shint(p // 16)
    return r if p < Ml0_soff(r + 1) else Ml0_sfind(p, 24)
Ml0_sw = two(498)
@table(2 * rows_s, 7)
def Ml0_sbase(r: Nat, a: Nat) -> Nat:
    return half_s + Ml0_soff(r * 7 + a) - Ml0_slo(r, a)
def Ml0_sdigit(b: Nat, g: Nat, i: Nat, j: Nat, a: Nat) -> Nat:
    return lowest(((M0_s(ro_s(g) + i, j) if b == 0 else M0_s(ro_s(nb_s(g, 1)) + j, i))) * two(526 + 26 * a)) if j < (D_s(nb_s(g, b))) else 33554432
@table(half_s + Ml0_soff(14 * rows_s))
def Ml0_sword(p: Nat) -> Nat:
    q = Ml0_srow(p - half_s)
    r = q // 7
    g = gh_s(r % rows_s)
    i = r % rows_s - ro_s(g)
    j = 2 * (p - Ml0_sbase(r, q % 7))
    return 0 if p < half_s else Ml0_sdigit(r // rows_s, g, i, j, q % 7) + 137438953472 * Ml0_sdigit(r // rows_s, g, i, j + 1, q % 7)
def Ml0_sval(r: Nat, l: Nat) -> Real:
    return Ml0_sw * sum(diff(digit(Ml0_sword(Ml0_sbase(r, a) + l // 2), l), 33554432) * unit(a) if Ml0_slo(r, a) <= l // 2 and l // 2 < Ml0_shi(r, a) else 0 for a in range(7))
def U0_srange(i: Nat, j: Nat, k: Nat) -> Nat: ...
@table(2 * rows_s, 3)
def U0_slo(r: Nat, a: Nat) -> Nat:
    return U0_srange(0, a, r // 8)
@table(2 * rows_s, 3)
def U0_shi(r: Nat, a: Nat) -> Nat:
    b = r // rows_s
    g = gh_s(r % rows_s)
    return min(U0_srange(1, a, r // 8), ((D_s(nb_s(g, b))) + 1) // 2)
@table(6 * rows_s + 1)
def U0_soff(q: Nat) -> Nat:
    r = q - 1
    return 0 if q == 0 else U0_soff(q - 1) + (U0_shi(r // 3, r % 3) - U0_slo(r // 3, r % 3))
def U0_stry(p: Nat, low: Nat, step: Nat) -> Nat:
    return low + step if low + step < 6 * rows_s and U0_soff(low + step) <= p else low
def U0_sfind(p: Nat, k: Nat) -> Nat:
    return 0 if k == 0 else U0_stry(p, U0_sfind(p, k - 1), halved(k))
@table(U0_soff(6 * rows_s) // 16 + 1)
def U0_shint(p: Nat) -> Nat:
    return U0_sfind(16 * p, 24)
def U0_srow(p: Nat) -> Nat:
    r = U0_shint(p // 16)
    return r if p < U0_soff(r + 1) else U0_sfind(p, 24)
U0_sw = two(488)
@table(2 * rows_s, 3)
def U0_sbase(r: Nat, a: Nat) -> Nat:
    return half_s + U0_soff(r * 3 + a) - U0_slo(r, a)
def U0_sdigit(b: Nat, g: Nat, i: Nat, j: Nat, a: Nat) -> Nat:
    return lowest(((M0_s(ro_s(g) + i, j) if b == 0 else M0_s(ro_s(nb_s(g, 1)) + j, i)) * inverse_s(ro_s(nb_s(g, b)) + j)) * two(536 + 26 * a)) if j < (D_s(nb_s(g, b))) else 33554432
@table(half_s + U0_soff(6 * rows_s))
def U0_sword(p: Nat) -> Nat:
    q = U0_srow(p - half_s)
    r = q // 3
    g = gh_s(r % rows_s)
    i = r % rows_s - ro_s(g)
    j = 2 * (p - U0_sbase(r, q % 3))
    return 0 if p < half_s else U0_sdigit(r // rows_s, g, i, j, q % 3) + 137438953472 * U0_sdigit(r // rows_s, g, i, j + 1, q % 3)
def U0_sval(r: Nat, l: Nat) -> Real:
    return U0_sw * sum(diff(digit(U0_sword(U0_sbase(r, a) + l // 2), l), 33554432) * unit(a) if U0_slo(r, a) <= l // 2 and l // 2 < U0_shi(r, a) else 0 for a in range(3))
def MM0_sloop(p: Nat, q: Nat, count: Nat) -> Nat:
    return sum(kern(Ml0_sword(p + k), Ml0_sword(q + k)) for k in range(count))
def MM0_scount(r: Nat, q: Nat, a: Nat, b: Nat) -> Nat:
    return min(min(Ml0_shi(r, a), Ml0_shi(q, b)), half_s) - max(Ml0_slo(r, a), Ml0_slo(q, b))
def MM0_spair(r: Nat, q: Nat, a: Nat, b: Nat) -> Nat:
    low = max(Ml0_slo(r, a), Ml0_slo(q, b))
    return MM0_sloop(Ml0_sbase(r, a) + low, Ml0_sbase(q, b) + low, min(min(Ml0_shi(r, a), Ml0_shi(q, b)), half_s) - low)
def MM0_sorder(r: Nat, q: Nat, s: Nat) -> Real:
    count = sum(MM0_scount(r, q, a, s - a) if a <= s and s - a < 7 else 0 for a in range(7))
    return 0 if count == 0 else diff(sum(MM0_spair(r, q, a, s - a) if a <= s and s - a < 7 else 0 for a in range(7)), 6755399441055744 * count) * unit(s) if count <= 2000 else sum(diff(MM0_spair(r, q, a, s - a), 6755399441055744 * MM0_scount(r, q, a, s - a)) * unit(s) if a <= s and s - a < 7 else 0 for a in range(7))
def MM0_sdot(r: Nat, q: Nat) -> Real:
    return Ml0_sw * Ml0_sw * sum(MM0_sorder(r, q, s) for s in range(10))
@table(rows_s + 1)
def Tri_soff(q: Nat) -> Nat:
    r = q - 1
    return 0 if q == 0 else Tri_soff(q - 1) + (r + 1 - ro_s(gh_s(r)))
def Tri_stry(p: Nat, low: Nat, step: Nat) -> Nat:
    return low + step if low + step < rows_s and Tri_soff(low + step) <= p else low
def Tri_sfind(p: Nat, k: Nat) -> Nat:
    return 0 if k == 0 else Tri_stry(p, Tri_sfind(p, k - 1), halved(k))
@table(Tri_soff(rows_s) // 16 + 1)
def Tri_shint(p: Nat) -> Nat:
    return Tri_sfind(16 * p, 24)
def Tri_srow(p: Nat) -> Nat:
    r = Tri_shint(p // 16)
    return r if p < Tri_soff(r + 1) else Tri_sfind(p, 24)
@table(Tri_soff(rows_s))
def G0_sall(p: Nat) -> Real:
    r = Tri_srow(p)
    j = p - Tri_soff(r)
    g = gh_s(r)
    i = r - ro_s(g)
    return (MM0_sdot(r, ro_s(g) + j) + MM0_sdot(rows_s + r, rows_s + ro_s(g) + j) - (schmidt_s(r) ** 2 if i == j else 0)) * inverse_s(ro_s(g) + j) * two(511 if i == j else 512)
def G0_s(r: Nat, j: Nat) -> Real:
    return G0_sall(Tri_soff(r) + j)
def Gl0_srange(i: Nat, j: Nat, k: Nat) -> Nat: ...
@table(1 * rows_s, 4)
def Gl0_slo(r: Nat, a: Nat) -> Nat:
    return Gl0_srange(0, a, r // 8)
@table(1 * rows_s, 4)
def Gl0_shi(r: Nat, a: Nat) -> Nat:
    b = r // rows_s
    g = gh_s(r % rows_s)
    return min(Gl0_srange(1, a, r // 8), ((D_s(g)) + 1) // 2)
@table(4 * rows_s + 1)
def Gl0_soff(q: Nat) -> Nat:
    r = q - 1
    return 0 if q == 0 else Gl0_soff(q - 1) + (Gl0_shi(r // 4, r % 4) - Gl0_slo(r // 4, r % 4))
def Gl0_stry(p: Nat, low: Nat, step: Nat) -> Nat:
    return low + step if low + step < 4 * rows_s and Gl0_soff(low + step) <= p else low
def Gl0_sfind(p: Nat, k: Nat) -> Nat:
    return 0 if k == 0 else Gl0_stry(p, Gl0_sfind(p, k - 1), halved(k))
@table(Gl0_soff(4 * rows_s) // 16 + 1)
def Gl0_shint(p: Nat) -> Nat:
    return Gl0_sfind(16 * p, 24)
def Gl0_srow(p: Nat) -> Nat:
    r = Gl0_shint(p // 16)
    return r if p < Gl0_soff(r + 1) else Gl0_sfind(p, 24)
Gl0_sw = two(409)
@table(1 * rows_s, 4)
def Gl0_sbase(r: Nat, a: Nat) -> Nat:
    return half_s + Gl0_soff(r * 4 + a) - Gl0_slo(r, a)
def Gl0_sdigit(b: Nat, g: Nat, i: Nat, j: Nat, a: Nat) -> Nat:
    return lowest((G0_s(ro_s(g) + i, j) if j <= i else 0) * two(615 + 26 * a)) if j < (D_s(g)) else 33554432
@table(half_s + Gl0_soff(4 * rows_s))
def Gl0_sword(p: Nat) -> Nat:
    q = Gl0_srow(p - half_s)
    r = q // 4
    g = gh_s(r % rows_s)
    i = r % rows_s - ro_s(g)
    j = 2 * (p - Gl0_sbase(r, q % 4))
    return 0 if p < half_s else Gl0_sdigit(r // rows_s, g, i, j, q % 4) + 137438953472 * Gl0_sdigit(r // rows_s, g, i, j + 1, q % 4)
def Gl0_sval(r: Nat, l: Nat) -> Real:
    return Gl0_sw * sum(diff(digit(Gl0_sword(Gl0_sbase(r, a) + l // 2), l), 33554432) * unit(a) if Gl0_slo(r, a) <= l // 2 and l // 2 < Gl0_shi(r, a) else 0 for a in range(4))
def GU0_sloop(p: Nat, q: Nat, count: Nat) -> Nat:
    return sum(kern(Gl0_sword(p + k), U0_sword(q + k)) for k in range(count))
def GU0_scount(r: Nat, q: Nat, a: Nat, b: Nat) -> Nat:
    return min(min(Gl0_shi(r, a), U0_shi(q, b)), half_s) - max(Gl0_slo(r, a), U0_slo(q, b))
def GU0_spair(r: Nat, q: Nat, a: Nat, b: Nat) -> Nat:
    low = max(Gl0_slo(r, a), U0_slo(q, b))
    return GU0_sloop(Gl0_sbase(r, a) + low, U0_sbase(q, b) + low, min(min(Gl0_shi(r, a), U0_shi(q, b)), half_s) - low)
def GU0_sorder(r: Nat, q: Nat, s: Nat) -> Real:
    count = sum(GU0_scount(r, q, a, s - a) if a <= s and s - a < 3 else 0 for a in range(4))
    return 0 if count == 0 else diff(sum(GU0_spair(r, q, a, s - a) if a <= s and s - a < 3 else 0 for a in range(4)), 6755399441055744 * count) * unit(s) if count <= 2000 else sum(diff(GU0_spair(r, q, a, s - a), 6755399441055744 * GU0_scount(r, q, a, s - a)) * unit(s) if a <= s and s - a < 3 else 0 for a in range(4))
def GU0_sdot(r: Nat, q: Nat) -> Real:
    return Gl0_sw * U0_sw * sum(GU0_sorder(r, q, s) for s in range(4 + 3 - 1))
@table(Edge_soff(rows_s))
def M1_sall(p: Nat) -> Real:
    r = Edge_srow(p)
    j = p - Edge_soff(r)
    g = gh_s(r)
    i = r - ro_s(g)
    return M0_s(r, j) - GU0_sdot(r, row1_s(g + 1, 1, j)) - GU0_sdot(ro_s(g + 1) + j, r)
def M1_s(r: Nat, j: Nat) -> Real:
    return M1_sall(Edge_soff(r) + j)
# Left out here: 309 repetitive lines, which define Ml1_srange, Ml1_slo, Ml1_shi, Ml1_soff, Ml1_stry, Ml1_sfind, Ml1_shint, Ml1_srow, Ml1_sbase, Ml1_sdigit, Ml1_sword, Ml1_sval and more.

@table(Edge_soff(rows_s))
def M3_sall(p: Nat) -> Real:
    r = Edge_srow(p)
    j = p - Edge_soff(r)
    g = gh_s(r)
    i = r - ro_s(g)
    return (M2_s(r, j) - GU2_sdot(r, row1_s(g + 1, 1, j)) - GU2_sdot(ro_s(g + 1) + j, r)) * root_s(r) * root_s(ro_s(g + 1) + j)
def M3_s(r: Nat, j: Nat) -> Real:
    return M3_sall(Edge_soff(r) + j)
def A_srange(i: Nat, j: Nat, k: Nat) -> Nat: ...
@table(2 * rows_s, 5)
def A_slo(r: Nat, a: Nat) -> Nat:
    return A_srange(0, a, r // 8)
@table(2 * rows_s, 5)
def A_shi(r: Nat, a: Nat) -> Nat:
    b = r // rows_s
    g = gh_s(r % rows_s)
    return min(A_srange(1, a, r // 8), ((D_s(nb_s(g, b))) + 1) // 2)
@table(10 * rows_s + 1)
def A_soff(q: Nat) -> Nat:
    r = q - 1
    return 0 if q == 0 else A_soff(q - 1) + (A_shi(r // 5, r % 5) - A_slo(r // 5, r % 5))
def A_stry(p: Nat, low: Nat, step: Nat) -> Nat:
    return low + step if low + step < 10 * rows_s and A_soff(low + step) <= p else low
def A_sfind(p: Nat, k: Nat) -> Nat:
    return 0 if k == 0 else A_stry(p, A_sfind(p, k - 1), halved(k))
@table(A_soff(10 * rows_s) // 16 + 1)
def A_shint(p: Nat) -> Nat:
    return A_sfind(16 * p, 24)
def A_srow(p: Nat) -> Nat:
    r = A_shint(p // 16)
    return r if p < A_soff(r + 1) else A_sfind(p, 24)
A_sw = two(487)
@table(2 * rows_s, 5)
def A_sbase(r: Nat, a: Nat) -> Nat:
    return half_s + A_soff(r * 5 + a) - A_slo(r, a)
def A_sdigit(b: Nat, g: Nat, i: Nat, j: Nat, a: Nat) -> Nat:
    return lowest(((M3_s(ro_s(g) + i, j) if b == 0 else M3_s(ro_s(nb_s(g, 1)) + j, i))) * two(537 + 26 * a)) if j < (D_s(nb_s(g, b))) and 398 + min(E_s(ro_s(g) + i), E_s(ro_s(nb_s(g, b)) + j)) // 2 < 513 - 26 * a else 33554432
@table(half_s + A_soff(10 * rows_s))
def A_sword(p: Nat) -> Nat:
    q = A_srow(p - half_s)
    r = q // 5
    g = gh_s(r % rows_s)
    i = r % rows_s - ro_s(g)
    j = 2 * (p - A_sbase(r, q % 5))
    return 0 if p < half_s else A_sdigit(r // rows_s, g, i, j, q % 5) + 137438953472 * A_sdigit(r // rows_s, g, i, j + 1, q % 5)
def A_sval(r: Nat, l: Nat) -> Real:
    return A_sw * sum(diff(digit(A_sword(A_sbase(r, a) + l // 2), l), 33554432) * unit(a) if A_slo(r, a) <= l // 2 and l // 2 < A_shi(r, a) else 0 for a in range(5))
def AC_srange(i: Nat, j: Nat, k: Nat) -> Nat: ...
@table(2 * rows_s, 5)
def AC_slo(r: Nat, a: Nat) -> Nat:
    return AC_srange(0, a, r // 8)
@table(2 * rows_s, 5)
def AC_shi(r: Nat, a: Nat) -> Nat:
    b = r // rows_s
    g = gh_s(r % rows_s)
    return min(AC_srange(1, a, r // 8), ((D_s(nb_s(g, b))) + 1) // 2)
@table(10 * rows_s + 1)
def AC_soff(q: Nat) -> Nat:
    r = q - 1
    return 0 if q == 0 else AC_soff(q - 1) + (AC_shi(r // 5, r % 5) - AC_slo(r // 5, r % 5))
def AC_stry(p: Nat, low: Nat, step: Nat) -> Nat:
    return low + step if low + step < 10 * rows_s and AC_soff(low + step) <= p else low
def AC_sfind(p: Nat, k: Nat) -> Nat:
    return 0 if k == 0 else AC_stry(p, AC_sfind(p, k - 1), halved(k))
@table(AC_soff(10 * rows_s) // 16 + 1)
def AC_shint(p: Nat) -> Nat:
    return AC_sfind(16 * p, 24)
def AC_srow(p: Nat) -> Nat:
    r = AC_shint(p // 16)
    return r if p < AC_soff(r + 1) else AC_sfind(p, 24)
AC_sw = two(497)
@table(2 * rows_s, 5)
def AC_sbase(r: Nat, a: Nat) -> Nat:
    return half_s + AC_soff(r * 5 + a) - AC_slo(r, a)
def AC_sdigit(b: Nat, g: Nat, i: Nat, j: Nat, a: Nat) -> Nat:
    return lowest((A_sval(row1_s(g, b, i), j) * schmidt_s(ro_s(nb_s(g, b)) + j)) * two(527 + 26 * a)) if j < (D_s(nb_s(g, b))) else 33554432
@table(half_s + AC_soff(10 * rows_s))
def AC_sword(p: Nat) -> Nat:
    q = AC_srow(p - half_s)
    r = q // 5
    g = gh_s(r % rows_s)
    i = r % rows_s - ro_s(g)
    j = 2 * (p - AC_sbase(r, q % 5))
    return 0 if p < half_s else AC_sdigit(r // rows_s, g, i, j, q % 5) + 137438953472 * AC_sdigit(r // rows_s, g, i, j + 1, q % 5)
def AC_sval(r: Nat, l: Nat) -> Real:
    return AC_sw * sum(diff(digit(AC_sword(AC_sbase(r, a) + l // 2), l), 33554432) * unit(a) if AC_slo(r, a) <= l // 2 and l // 2 < AC_shi(r, a) else 0 for a in range(5))
def ACA_sloop(p: Nat, q: Nat, count: Nat) -> Nat:
    return sum(kern(AC_sword(p + k), A_sword(q + k)) for k in range(count))
def ACA_scount(r: Nat, q: Nat, a: Nat, b: Nat) -> Nat:
    return min(min(AC_shi(r, a), A_shi(q, b)), half_s) - max(AC_slo(r, a), A_slo(q, b))
def ACA_spair(r: Nat, q: Nat, a: Nat, b: Nat) -> Nat:
    low = max(AC_slo(r, a), A_slo(q, b))
    return ACA_sloop(AC_sbase(r, a) + low, A_sbase(q, b) + low, min(min(AC_shi(r, a), A_shi(q, b)), half_s) - low)
def ACA_sorder(r: Nat, q: Nat, s: Nat) -> Real:
    count = sum(ACA_scount(r, q, a, s - a) if a <= s and s - a < 5 else 0 for a in range(5))
    return 0 if count == 0 else diff(sum(ACA_spair(r, q, a, s - a) if a <= s and s - a < 5 else 0 for a in range(5)), 6755399441055744 * count) * unit(s) if count <= 2000 else sum(diff(ACA_spair(r, q, a, s - a), 6755399441055744 * ACA_scount(r, q, a, s - a)) * unit(s) if a <= s and s - a < 5 else 0 for a in range(5))
def ACA_sdot(r: Nat, q: Nat) -> Real:
    return AC_sw * A_sw * sum(ACA_sorder(r, q, s) for s in range(5 + 5 - 1))
def AA_sloop(p: Nat, q: Nat, count: Nat) -> Nat:
    return sum(kern(A_sword(p + k), A_sword(q + k)) for k in range(count))
def AA_scount(r: Nat, q: Nat, a: Nat, b: Nat) -> Nat:
    return min(min(A_shi(r, a), A_shi(q, b)), half_s) - max(A_slo(r, a), A_slo(q, b))
def AA_spair(r: Nat, q: Nat, a: Nat, b: Nat) -> Nat:
    low = max(A_slo(r, a), A_slo(q, b))
    return AA_sloop(A_sbase(r, a) + low, A_sbase(q, b) + low, min(min(A_shi(r, a), A_shi(q, b)), half_s) - low)
def AA_sorder(r: Nat, q: Nat, s: Nat) -> Real:
    count = sum(AA_scount(r, q, a, s - a) if a <= s and s - a < 5 else 0 for a in range(5))
    return 0 if count == 0 else diff(sum(AA_spair(r, q, a, s - a) if a <= s and s - a < 5 else 0 for a in range(5)), 6755399441055744 * count) * unit(s) if count <= 2000 else sum(diff(AA_spair(r, q, a, s - a), 6755399441055744 * AA_scount(r, q, a, s - a)) * unit(s) if a <= s and s - a < 5 else 0 for a in range(5))
def AA_sdot(r: Nat, q: Nat) -> Real:
    return A_sw * A_sw * sum(AA_sorder(r, q, s) for s in range(5 + 5 - 1))
def damp_s(i: Nat) -> Nat: ...
def Hd_sgrid(i: Nat, j: Nat, k: Nat) -> Nat: ...
def Hd_sside(i: Nat, j: Nat) -> Nat: ...
def Hd_scdf(i: Nat, j: Nat) -> Nat: ...
def Hd_sstream(i: Nat) -> Nat: ...
def Hd_sraw(i: Nat) -> Nat: ...
@table(rows_s + 1)
def Hd_soff(q: Nat) -> Nat:
    r = q - 1
    return 0 if q == 0 else Hd_soff(q - 1) + (r + 1 - ro_s(gh_s(r)) if 0 <= gh_s(r) else 0)
def Hd_stry(p: Nat, low: Nat, step: Nat) -> Nat:
    return low + step if low + step < rows_s and Hd_soff(low + step) <= p else low
def Hd_sfind(p: Nat, k: Nat) -> Nat:
    return 0 if k == 0 else Hd_stry(p, Hd_sfind(p, k - 1), halved(k))
@table(Hd_soff(rows_s) // 16 + 1)
def Hd_shint(p: Nat) -> Nat:
    return Hd_sfind(16 * p, 24)
def Hd_srow(p: Nat) -> Nat:
    r = Hd_shint(p // 16)
    return r if p < Hd_soff(r + 1) else Hd_sfind(p, 24)
@table(Hd_soff(rows_s))
def Hd_sguess(p: Nat) -> Nat:
    r = Hd_srow(p)
    q = ro_s(gh_s(r) + 0) + p - Hd_soff(r)
    return Hd_sgrid(gh_s(r), E_s(r) // 8, E_s(q) // 8) + Hd_sside(0, r) + Hd_sside(1, q) + 2 * (103 - (damp_s(r) + damp_s(q)) // 4) - (178 + max(E_s(r), E_s(q)))
@table(28, 4096)
def Hd_ssymbol(context: Nat, slot: Nat) -> Nat:
    return sum(1 if Hd_scdf(context, s + 1) <= slot else 0 for s in range(128))
def Hd_snext(state: Nat, guess: Nat) -> Nat:
    context = guess - (guess - 26) // 2 * 2
    s = Hd_ssymbol(context, state % 4096)
    x = (Hd_scdf(context, s + 1) - Hd_scdf(context, s)) * (state % 4294967296 // 4096) + state % 4096 - Hd_scdf(context, s)
    at = state // 4294967296
    return (at + 1) * 4294967296 + x * 65536 + Hd_sstream(at) if x < 65536 else at * 4294967296 + x
@table(Hd_soff(rows_s))
def Hd_sstate(p: Nat) -> Nat:
    return 8589934592 + 65536 * Hd_sstream(0) + Hd_sstream(1) if p == 0 else Hd_snext(Hd_sstate(p - 1), Hd_sguess(p - 1))
def Hd_slength(p: Nat) -> Nat:
    shift = (Hd_sguess(p) - 26) // 2
    s = Hd_ssymbol(Hd_sguess(p) - 2 * shift, Hd_sstate(p) % 4096)
    return 2 * (shift + s) + 1 if 0 < s else 2 * (shift + 1) if 0 < shift else 0
@table(Hd_soff(rows_s))
def Hd_sat(p: Nat) -> Nat:
    return 0 if p == 0 else Hd_sat(p - 1) + Hd_slength(p - 1) // 2
def Hd_sread(at: Nat, count: Nat, lead: Nat, k: Nat) -> Real:
    x = (Hd_sraw(at // 32) + 4294967296 * Hd_sraw(at // 32 + 1)) // 2 ** (at % 32)
    return 0 if k == 0 else real(x % 2 ** count + lead * 2 ** count) if count <= 32 else x % 4294967296 + two(544) * Hd_sread(at + 32, count - 32, lead, k - 1)
def Hd_s(r: Nat, j: Nat) -> Real:
    p = Hd_soff(r) + j
    q = ro_s(gh_s(r) + 0) + j
    size = Hd_slength(p)
    at = Hd_sat(p)
    return 0 if size == 0 else Hd_sread(at + 1, size // 2 - 1, size % 2, 5) * (two(512 - (103 - (damp_s(r) + damp_s(q)) // 4)) if Hd_sraw(at // 32) // 2 ** (at % 32) % 2 == 0 else -two(512 - (103 - (damp_s(r) + damp_s(q)) // 4)))
def Hl_srange(i: Nat, j: Nat, k: Nat) -> Nat: ...
@table(1 * rows_s, 4)
def Hl_slo(r: Nat, a: Nat) -> Nat:
    return Hl_srange(0, a, r // 8)
@table(1 * rows_s, 4)
def Hl_shi(r: Nat, a: Nat) -> Nat:
    b = r // rows_s
    g = gh_s(r % rows_s)
    return min(Hl_srange(1, a, r // 8), ((D_s(g)) + 1) // 2)
@table(4 * rows_s + 1)
def Hl_soff(q: Nat) -> Nat:
    r = q - 1
    return 0 if q == 0 else Hl_soff(q - 1) + (Hl_shi(r // 4, r % 4) - Hl_slo(r // 4, r % 4))
def Hl_stry(p: Nat, low: Nat, step: Nat) -> Nat:
    return low + step if low + step < 4 * rows_s and Hl_soff(low + step) <= p else low
def Hl_sfind(p: Nat, k: Nat) -> Nat:
    return 0 if k == 0 else Hl_stry(p, Hl_sfind(p, k - 1), halved(k))
@table(Hl_soff(4 * rows_s) // 16 + 1)
def Hl_shint(p: Nat) -> Nat:
    return Hl_sfind(16 * p, 24)
def Hl_srow(p: Nat) -> Nat:
    r = Hl_shint(p // 16)
    return r if p < Hl_soff(r + 1) else Hl_sfind(p, 24)
Hl_sw = two(490)
@table(1 * rows_s, 4)
def Hl_sbase(r: Nat, a: Nat) -> Nat:
    return half_s + Hl_soff(r * 4 + a) - Hl_slo(r, a)
def Hl_sdigit(b: Nat, g: Nat, i: Nat, j: Nat, a: Nat) -> Nat:
    return lowest((Hd_s(ro_s(g if 0 <= g else H_s - 1 - g) + max(i, j), min(i, j))) * two(534 + 26 * a)) if j < (D_s(g)) else 33554432
@table(half_s + Hl_soff(4 * rows_s))
def Hl_sword(p: Nat) -> Nat:
    q = Hl_srow(p - half_s)
    r = q // 4
    g = gh_s(r % rows_s)
    i = r % rows_s - ro_s(g)
    j = 2 * (p - Hl_sbase(r, q % 4))
    return 0 if p < half_s else Hl_sdigit(r // rows_s, g, i, j, q % 4) + 137438953472 * Hl_sdigit(r // rows_s, g, i, j + 1, q % 4)
def Hl_sval(r: Nat, l: Nat) -> Real:
    return Hl_sw * sum(diff(digit(Hl_sword(Hl_sbase(r, a) + l // 2), l), 33554432) * unit(a) if Hl_slo(r, a) <= l // 2 and l // 2 < Hl_shi(r, a) else 0 for a in range(4))
def FF_sloop(p: Nat, q: Nat, count: Nat) -> Nat:
    return sum(kern(AC_sword(p + k), A_sword(q + k)) for k in range(count))
def FF_scount(r: Nat, q: Nat, a: Nat, b: Nat) -> Nat:
    return min(min(AC_shi(r, a), A_shi(q, b)), half_s) - max(AC_slo(r, a), A_slo(q, b))
def FF_spair(r: Nat, q: Nat, a: Nat, b: Nat) -> Nat:
    low = max(AC_slo(r, a), A_slo(q, b))
    return FF_sloop(AC_sbase(r, a) + low, A_sbase(q, b) + low, min(min(AC_shi(r, a), A_shi(q, b)), half_s) - low)
def FF_sorder(r: Nat, q: Nat, s: Nat) -> Real:
    count = sum(FF_scount(r, q, a, s - a) if a <= s and s - a < 5 else 0 for a in range(5))
    return 0 if count == 0 else diff(sum(FF_spair(r, q, a, s - a) if a <= s and s - a < 5 else 0 for a in range(5)), 6755399441055744 * count) * unit(s) if count <= 2000 else sum(diff(FF_spair(r, q, a, s - a), 6755399441055744 * FF_scount(r, q, a, s - a)) * unit(s) if a <= s and s - a < 5 else 0 for a in range(5))
def FF_sdot(r: Nat, q: Nat) -> Real:
    return AC_sw * A_sw * sum(FF_sorder(r, q, s) for s in range(5))
@table(rows_s + 1)
def Far_soff(q: Nat) -> Nat:
    r = q - 1
    return 0 if q == 0 else Far_soff(q - 1) + (D_s(nn_s(gh_s(r), 0, 0)))
def Far_stry(p: Nat, low: Nat, step: Nat) -> Nat:
    return low + step if low + step < rows_s and Far_soff(low + step) <= p else low
def Far_sfind(p: Nat, k: Nat) -> Nat:
    return 0 if k == 0 else Far_stry(p, Far_sfind(p, k - 1), halved(k))
@table(Far_soff(rows_s) // 16 + 1)
def Far_shint(p: Nat) -> Nat:
    return Far_sfind(16 * p, 24)
def Far_srow(p: Nat) -> Nat:
    r = Far_shint(p // 16)
    return r if p < Far_soff(r + 1) else Far_sfind(p, 24)
@table(Far_soff(rows_s))
def F_sall(p: Nat) -> Real:
    r = Far_srow(p)
    j = p - Far_soff(r)
    g = gh_s(r)
    i = r - ro_s(g)
    return FF_sdot(r, row1_s(g + 2, 1, j))
def F_s(r: Nat, j: Nat) -> Real:
    return F_sall(Far_soff(r) + j)
def Fl_srange(i: Nat, j: Nat, k: Nat) -> Nat: ...
@table(2 * rows_s, 4)
def Fl_slo(r: Nat, a: Nat) -> Nat:
    return Fl_srange(0, a, r // 8)
@table(2 * rows_s, 4)
def Fl_shi(r: Nat, a: Nat) -> Nat:
    b = r // rows_s
    g = gh_s(r % rows_s)
    return min(Fl_srange(1, a, r // 8), ((D_s(nn_s(g, b, b))) + 1) // 2)
@table(8 * rows_s + 1)
def Fl_soff(q: Nat) -> Nat:
    r = q - 1
    return 0 if q == 0 else Fl_soff(q - 1) + (Fl_shi(r // 4, r % 4) - Fl_slo(r // 4, r % 4))
def Fl_stry(p: Nat, low: Nat, step: Nat) -> Nat:
    return low + step if low + step < 8 * rows_s and Fl_soff(low + step) <= p else low
def Fl_sfind(p: Nat, k: Nat) -> Nat:
    return 0 if k == 0 else Fl_stry(p, Fl_sfind(p, k - 1), halved(k))
@table(Fl_soff(8 * rows_s) // 16 + 1)
def Fl_shint(p: Nat) -> Nat:
    return Fl_sfind(16 * p, 24)
def Fl_srow(p: Nat) -> Nat:
    r = Fl_shint(p // 16)
    return r if p < Fl_soff(r + 1) else Fl_sfind(p, 24)
Fl_sw = two(490)
@table(2 * rows_s, 4)
def Fl_sbase(r: Nat, a: Nat) -> Nat:
    return half_s + Fl_soff(r * 4 + a) - Fl_slo(r, a)
def Fl_sdigit(b: Nat, g: Nat, i: Nat, j: Nat, a: Nat) -> Nat:
    return lowest((F_s(ro_s(g) + i, j) if b == 0 else F_s(ro_s(g - 2) + j, i)) * two(534 + 26 * a)) if j < (D_s(nn_s(g, b, b))) else 33554432
@table(half_s + Fl_soff(8 * rows_s))
def Fl_sword(p: Nat) -> Nat:
    q = Fl_srow(p - half_s)
    r = q // 4
    g = gh_s(r % rows_s)
    i = r % rows_s - ro_s(g)
    j = 2 * (p - Fl_sbase(r, q % 4))
    return 0 if p < half_s else Fl_sdigit(r // rows_s, g, i, j, q % 4) + 137438953472 * Fl_sdigit(r // rows_s, g, i, j + 1, q % 4)
def Fl_sval(r: Nat, l: Nat) -> Real:
    return Fl_sw * sum(diff(digit(Fl_sword(Fl_sbase(r, a) + l // 2), l), 33554432) * unit(a) if Fl_slo(r, a) <= l // 2 and l // 2 < Fl_shi(r, a) else 0 for a in range(4))
def HA_sloop(p: Nat, q: Nat, count: Nat) -> Nat:
    return sum(kern(Hl_sword(p + k), A_sword(q + k)) for k in range(count))
def HA_scount(r: Nat, q: Nat, a: Nat, b: Nat) -> Nat:
    return min(min(Hl_shi(r, a), A_shi(q, b)), half_s) - max(Hl_slo(r, a), A_slo(q, b))
def HA_spair(r: Nat, q: Nat, a: Nat, b: Nat) -> Nat:
    low = max(Hl_slo(r, a), A_slo(q, b))
    return HA_sloop(Hl_sbase(r, a) + low, A_sbase(q, b) + low, min(min(Hl_shi(r, a), A_shi(q, b)), half_s) - low)
def HA_sorder(r: Nat, q: Nat, s: Nat) -> Real:
    count = sum(HA_scount(r, q, a, s - a) if a <= s and s - a < 5 else 0 for a in range(4))
    return 0 if count == 0 else diff(sum(HA_spair(r, q, a, s - a) if a <= s and s - a < 5 else 0 for a in range(4)), 6755399441055744 * count) * unit(s) if count <= 2000 else sum(diff(HA_spair(r, q, a, s - a), 6755399441055744 * HA_scount(r, q, a, s - a)) * unit(s) if a <= s and s - a < 5 else 0 for a in range(4))
def HA_sdot(r: Nat, q: Nat) -> Real:
    return Hl_sw * A_sw * sum(HA_sorder(r, q, s) for s in range(5))
def FA_sloop(p: Nat, q: Nat, count: Nat) -> Nat:
    return sum(kern(Fl_sword(p + k), A_sword(q + k)) for k in range(count))
def FA_scount(r: Nat, q: Nat, a: Nat, b: Nat) -> Nat:
    return min(min(Fl_shi(r, a), A_shi(q, b)), half_s) - max(Fl_slo(r, a), A_slo(q, b))
def FA_spair(r: Nat, q: Nat, a: Nat, b: Nat) -> Nat:
    low = max(Fl_slo(r, a), A_slo(q, b))
    return FA_sloop(Fl_sbase(r, a) + low, A_sbase(q, b) + low, min(min(Fl_shi(r, a), A_shi(q, b)), half_s) - low)
def FA_sorder(r: Nat, q: Nat, s: Nat) -> Real:
    count = sum(FA_scount(r, q, a, s - a) if a <= s and s - a < 5 else 0 for a in range(4))
    return 0 if count == 0 else diff(sum(FA_spair(r, q, a, s - a) if a <= s and s - a < 5 else 0 for a in range(4)), 6755399441055744 * count) * unit(s) if count <= 2000 else sum(diff(FA_spair(r, q, a, s - a), 6755399441055744 * FA_scount(r, q, a, s - a)) * unit(s) if a <= s and s - a < 5 else 0 for a in range(4))
def FA_sdot(r: Nat, q: Nat) -> Real:
    return Fl_sw * A_sw * sum(FA_sorder(r, q, s) for s in range(5))
def Z0_s(g: Nat, t: Nat, i: Nat, j: Nat) -> Real:
    return HA_sdot(ro_s(g) + i, row1_s(nb_s(g, t), 1 - t, j)) - hopRounded * FA_sdot(row1_s(g, t, i), row1_s(nb_s(g, t), t, j))
def shifted_s(i: Nat, j: Nat) -> Real: ...
@table(rows_s + 1)
def Back_soff(q: Nat) -> Nat:
    r = q - 1
    return 0 if q == 0 else Back_soff(q - 1) + (D_s(gh_s(r) - 1))
def Back_stry(p: Nat, low: Nat, step: Nat) -> Nat:
    return low + step if low + step < rows_s and Back_soff(low + step) <= p else low
def Back_sfind(p: Nat, k: Nat) -> Nat:
    return 0 if k == 0 else Back_stry(p, Back_sfind(p, k - 1), halved(k))
@table(Back_soff(rows_s) // 16 + 1)
def Back_shint(p: Nat) -> Nat:
    return Back_sfind(16 * p, 24)
def Back_srow(p: Nat) -> Nat:
    r = Back_shint(p // 16)
    return r if p < Back_soff(r + 1) else Back_sfind(p, 24)
@table(Edge_soff(rows_s))
def Zu_sall(p: Nat) -> Real:
    r = Edge_srow(p)
    j = p - Edge_soff(r)
    g = gh_s(r)
    i = r - ro_s(g)
    return Z0_s(g, 0, i, j)
def Zu_s(r: Nat, j: Nat) -> Real:
    return Zu_sall(Edge_soff(r) + j)
@table(Back_soff(rows_s))
def Zd_sall(p: Nat) -> Real:
    r = Back_srow(p)
    j = p - Back_soff(r)
    g = gh_s(r)
    i = r - ro_s(g)
    return Z0_s(g, 1, i, j)
def Zd_s(r: Nat, j: Nat) -> Real:
    return Zd_sall(Back_soff(r) + j)
def Zl_srange(i: Nat, j: Nat, k: Nat) -> Nat: ...
@table(2 * rows_s, 4)
def Zl_slo(r: Nat, a: Nat) -> Nat:
    return Zl_srange(0, a, r // 8)
@table(2 * rows_s, 4)
def Zl_shi(r: Nat, a: Nat) -> Nat:
    b = r // rows_s
    g = gh_s(r % rows_s)
    return min(Zl_srange(1, a, r // 8), ((D_s(nb_s(g, b))) + 1) // 2)
@table(8 * rows_s + 1)
def Zl_soff(q: Nat) -> Nat:
    r = q - 1
    return 0 if q == 0 else Zl_soff(q - 1) + (Zl_shi(r // 4, r % 4) - Zl_slo(r // 4, r % 4))
def Zl_stry(p: Nat, low: Nat, step: Nat) -> Nat:
    return low + step if low + step < 8 * rows_s and Zl_soff(low + step) <= p else low
def Zl_sfind(p: Nat, k: Nat) -> Nat:
    return 0 if k == 0 else Zl_stry(p, Zl_sfind(p, k - 1), halved(k))
@table(Zl_soff(8 * rows_s) // 16 + 1)
def Zl_shint(p: Nat) -> Nat:
    return Zl_sfind(16 * p, 24)
def Zl_srow(p: Nat) -> Nat:
    r = Zl_shint(p // 16)
    return r if p < Zl_soff(r + 1) else Zl_sfind(p, 24)
Zl_sw = two(491)
@table(2 * rows_s, 4)
def Zl_sbase(r: Nat, a: Nat) -> Nat:
    return half_s + Zl_soff(r * 4 + a) - Zl_slo(r, a)
def Zl_sdigit(b: Nat, g: Nat, i: Nat, j: Nat, a: Nat) -> Nat:
    return lowest((Zd_s(ro_s(g + 1) + j, i) if b == 0 else Zu_s(ro_s(g - 1) + j, i)) * two(533 + 26 * a)) if j < (D_s(nb_s(g, b))) else 33554432
@table(half_s + Zl_soff(8 * rows_s))
def Zl_sword(p: Nat) -> Nat:
    q = Zl_srow(p - half_s)
    r = q // 4
    g = gh_s(r % rows_s)
    i = r % rows_s - ro_s(g)
    j = 2 * (p - Zl_sbase(r, q % 4))
    return 0 if p < half_s else Zl_sdigit(r // rows_s, g, i, j, q % 4) + 137438953472 * Zl_sdigit(r // rows_s, g, i, j + 1, q % 4)
def Zl_sval(r: Nat, l: Nat) -> Real:
    return Zl_sw * sum(diff(digit(Zl_sword(Zl_sbase(r, a) + l // 2), l), 33554432) * unit(a) if Zl_slo(r, a) <= l // 2 and l // 2 < Zl_shi(r, a) else 0 for a in range(4))
def AZ_sloop(p: Nat, q: Nat, count: Nat) -> Nat:
    return sum(kern(A_sword(p + k), Zl_sword(q + k)) for k in range(count))
def AZ_scount(r: Nat, q: Nat, a: Nat, b: Nat) -> Nat:
    return min(min(A_shi(r, a), Zl_shi(q, b)), half_s) - max(A_slo(r, a), Zl_slo(q, b))
def AZ_spair(r: Nat, q: Nat, a: Nat, b: Nat) -> Nat:
    low = max(A_slo(r, a), Zl_slo(q, b))
    return AZ_sloop(A_sbase(r, a) + low, Zl_sbase(q, b) + low, min(min(A_shi(r, a), Zl_shi(q, b)), half_s) - low)
def AZ_sorder(r: Nat, q: Nat, s: Nat) -> Real:
    count = sum(AZ_scount(r, q, a, s - a) if a <= s and s - a < 4 else 0 for a in range(5))
    return 0 if count == 0 else diff(sum(AZ_spair(r, q, a, s - a) if a <= s and s - a < 4 else 0 for a in range(5)), 6755399441055744 * count) * unit(s) if count <= 2000 else sum(diff(AZ_spair(r, q, a, s - a), 6755399441055744 * AZ_scount(r, q, a, s - a)) * unit(s) if a <= s and s - a < 4 else 0 for a in range(5))
def AZ_sdot(r: Nat, q: Nat) -> Real:
    return A_sw * Zl_sw * sum(AZ_sorder(r, q, s) for s in range(5))
@table(Tri_soff(rows_s))
def Hn_sall(p: Nat) -> Real:
    r = Tri_srow(p)
    j = p - Tri_soff(r)
    g = gh_s(r)
    i = r - ro_s(g)
    return AZ_sdot(r, ro_s(g) + j) + AZ_sdot(rows_s + r, rows_s + ro_s(g) + j) + (sum(shifted_s(k, g) for k in range(3)) * schmidt_s(r) if i == j else 0) - Hl_sval(r, j)
def Hn_s(r: Nat, j: Nat) -> Real:
    return Hn_sall(Tri_soff(r) + j)
def Hm_slo(r: Nat, a: Nat) -> Nat:
    return 0
@table(1 * rows_s, 1)
def Hm_shi(r: Nat, a: Nat) -> Nat:
    b = r // rows_s
    g = gh_s(r % rows_s)
    return ((D_s(g)) + 1) // 2
@table(1 * rows_s + 1)
def Hm_soff(q: Nat) -> Nat:
    r = q - 1
    return 0 if q == 0 else Hm_soff(q - 1) + (Hm_shi(r // 1, r % 1) - Hm_slo(r // 1, r % 1))
def Hm_stry(p: Nat, low: Nat, step: Nat) -> Nat:
    return low + step if low + step < 1 * rows_s and Hm_soff(low + step) <= p else low
def Hm_sfind(p: Nat, k: Nat) -> Nat:
    return 0 if k == 0 else Hm_stry(p, Hm_sfind(p, k - 1), halved(k))
@table(Hm_soff(1 * rows_s) // 16 + 1)
def Hm_shint(p: Nat) -> Nat:
    return Hm_sfind(16 * p, 24)
def Hm_srow(p: Nat) -> Nat:
    r = Hm_shint(p // 16)
    return r if p < Hm_soff(r + 1) else Hm_sfind(p, 24)
Hm_sw = two(413)
@table(1 * rows_s, 1)
def Hm_sbase(r: Nat, a: Nat) -> Nat:
    return half_s + Hm_soff(r * 1 + a) - Hm_slo(r, a)
def Hm_sdigit(b: Nat, g: Nat, i: Nat, j: Nat, a: Nat) -> Nat:
    return lowest((Hn_s(ro_s(g) + max(i, j), min(i, j))) * two(611 + 26 * a)) if j < (D_s(g)) else 33554432
@table(half_s + Hm_soff(1 * rows_s))
def Hm_sword(p: Nat) -> Nat:
    q = Hm_srow(p - half_s)
    r = q // 1
    g = gh_s(r % rows_s)
    i = r % rows_s - ro_s(g)
    j = 2 * (p - Hm_sbase(r, q % 1))
    return 0 if p < half_s else Hm_sdigit(r // rows_s, g, i, j, q % 1) + 137438953472 * Hm_sdigit(r // rows_s, g, i, j + 1, q % 1)
def Hm_sval(r: Nat, l: Nat) -> Real:
    return Hm_sw * sum(diff(digit(Hm_sword(Hm_sbase(r, a) + l // 2), l), 33554432) * unit(a) if Hm_slo(r, a) <= l // 2 and l // 2 < Hm_shi(r, a) else 0 for a in range(1))
def HmA_sloop(p: Nat, q: Nat, count: Nat) -> Nat:
    return sum(kern(Hm_sword(p + k), A_sword(q + k)) for k in range(count))
def HmA_scount(r: Nat, q: Nat, a: Nat, b: Nat) -> Nat:
    return min(min(Hm_shi(r, a), A_shi(q, b)), half_s) - max(Hm_slo(r, a), A_slo(q, b))
def HmA_spair(r: Nat, q: Nat, a: Nat, b: Nat) -> Nat:
    low = max(Hm_slo(r, a), A_slo(q, b))
    return HmA_sloop(Hm_sbase(r, a) + low, A_sbase(q, b) + low, min(min(Hm_shi(r, a), A_shi(q, b)), half_s) - low)
def HmA_sorder(r: Nat, q: Nat, s: Nat) -> Real:
    count = sum(HmA_scount(r, q, a, s - a) if a <= s and s - a < 5 else 0 for a in range(1))
    return 0 if count == 0 else diff(sum(HmA_spair(r, q, a, s - a) if a <= s and s - a < 5 else 0 for a in range(1)), 6755399441055744 * count) * unit(s) if count <= 2000 else sum(diff(HmA_spair(r, q, a, s - a), 6755399441055744 * HmA_scount(r, q, a, s - a)) * unit(s) if a <= s and s - a < 5 else 0 for a in range(1))
def HmA_sdot(r: Nat, q: Nat) -> Real:
    return Hm_sw * A_sw * sum(HmA_sorder(r, q, s) for s in range(1))
def Z_s(g: Nat, t: Nat, i: Nat, j: Nat) -> Real:
    return ((Zu_s(ro_s(g) + i, j) if t == 0 else Zd_s(ro_s(g) + i, j)) + HmA_sdot(ro_s(g) + i, row1_s(nb_s(g, t), 1 - t, j))) * inverse_s(ro_s(g) + i)
@table(Edge_soff(rows_s))
def Bd_sall(p: Nat) -> Real:
    r = Edge_srow(p)
    j = p - Edge_soff(r)
    g = gh_s(r)
    i = r - ro_s(g)
    return Z_s(g, 0, i, j) if E_s(r) < E_s(ro_s(g + 1) + j) else -Z_s(g + 1, 1, j, i)
def Bd_s(r: Nat, j: Nat) -> Real:
    return Bd_sall(Edge_soff(r) + j)
def B_srange(i: Nat, j: Nat, k: Nat) -> Nat: ...
@table(2 * rows_s, 5)
def B_slo(r: Nat, a: Nat) -> Nat:
    return B_srange(0, a, r // 8)
@table(2 * rows_s, 5)
def B_shi(r: Nat, a: Nat) -> Nat:
    b = r // rows_s
    g = gh_s(r % rows_s)
    return min(B_srange(1, a, r // 8), ((D_s(nb_s(g, b))) + 1) // 2)
@table(10 * rows_s + 1)
def B_soff(q: Nat) -> Nat:
    r = q - 1
    return 0 if q == 0 else B_soff(q - 1) + (B_shi(r // 5, r % 5) - B_slo(r // 5, r % 5))
def B_stry(p: Nat, low: Nat, step: Nat) -> Nat:
    return low + step if low + step < 10 * rows_s and B_soff(low + step) <= p else low
def B_sfind(p: Nat, k: Nat) -> Nat:
    return 0 if k == 0 else B_stry(p, B_sfind(p, k - 1), halved(k))
@table(B_soff(10 * rows_s) // 16 + 1)
def B_shint(p: Nat) -> Nat:
    return B_sfind(16 * p, 24)
def B_srow(p: Nat) -> Nat:
    r = B_shint(p // 16)
    return r if p < B_soff(r + 1) else B_sfind(p, 24)
B_sw = two(493)
@table(2 * rows_s, 5)
def B_sbase(r: Nat, a: Nat) -> Nat:
    return half_s + B_soff(r * 5 + a) - B_slo(r, a)
def B_sdigit(b: Nat, g: Nat, i: Nat, j: Nat, a: Nat) -> Nat:
    return lowest(((Bd_s(ro_s(g) + i, j) if b == 0 else -Bd_s(ro_s(nb_s(g, 1)) + j, i))) * two(531 + 26 * a)) if j < (D_s(nb_s(g, b))) and 406 + min(E_s(ro_s(g) + i), E_s(ro_s(nb_s(g, b)) + j)) // 2 < 519 - 26 * a else 33554432
@table(half_s + B_soff(10 * rows_s))
def B_sword(p: Nat) -> Nat:
    q = B_srow(p - half_s)
    r = q // 5
    g = gh_s(r % rows_s)
    i = r % rows_s - ro_s(g)
    j = 2 * (p - B_sbase(r, q % 5))
    return 0 if p < half_s else B_sdigit(r // rows_s, g, i, j, q % 5) + 137438953472 * B_sdigit(r // rows_s, g, i, j + 1, q % 5)
def B_sval(r: Nat, l: Nat) -> Real:
    return B_sw * sum(diff(digit(B_sword(B_sbase(r, a) + l // 2), l), 33554432) * unit(a) if B_slo(r, a) <= l // 2 and l // 2 < B_shi(r, a) else 0 for a in range(5))
def BA_sloop(p: Nat, q: Nat, count: Nat) -> Nat:
    return sum(kern(B_sword(p + k), A_sword(q + k)) for k in range(count))
def BA_scount(r: Nat, q: Nat, a: Nat, b: Nat) -> Nat:
    return min(min(B_shi(r, a), A_shi(q, b)), half_s) - max(B_slo(r, a), A_slo(q, b))
def BA_spair(r: Nat, q: Nat, a: Nat, b: Nat) -> Nat:
    low = max(B_slo(r, a), A_slo(q, b))
    return BA_sloop(B_sbase(r, a) + low, A_sbase(q, b) + low, min(min(B_shi(r, a), A_shi(q, b)), half_s) - low)
def BA_sorder(r: Nat, q: Nat, s: Nat) -> Real:
    count = sum(BA_scount(r, q, a, s - a) if a <= s and s - a < 5 else 0 for a in range(5))
    return 0 if count == 0 else diff(sum(BA_spair(r, q, a, s - a) if a <= s and s - a < 5 else 0 for a in range(5)), 6755399441055744 * count) * unit(s) if count <= 2000 else sum(diff(BA_spair(r, q, a, s - a), 6755399441055744 * BA_scount(r, q, a, s - a)) * unit(s) if a <= s and s - a < 5 else 0 for a in range(5))
def BA_sdot(r: Nat, q: Nat) -> Real:
    return B_sw * A_sw * sum(BA_sorder(r, q, s) for s in range(5 + 5 - 1))
# The large state: its tensor A, the tensor B that telescopes, and the Schmidt values C.
@table(H_s, n_s)
def C_s(g: Nat, i: Nat) -> Real:
    return schmidt_s(ro_s(g) + i) if i < D_s(g) else 0
assert all(D_s(g) <= i or all((A_sval(row1_s(nb_s(g, t), 1 - t, j), i) if j < D_s(nb_s(g, t)) else 0) == A_sval(row1_s(g, t, i), j) for t in range(2) for j in range(n_s)) for i in range(n_s) for g in range(H_s))  # symA_s
assert all(D_s(g) <= i or all((B_sval(row1_s(nb_s(g, t), 1 - t, j), i) if j < D_s(nb_s(g, t)) else 0) == -B_sval(row1_s(g, t, i), j) for t in range(2) for j in range(n_s)) for i in range(n_s) for g in range(H_s))  # symB_s
assert all(0.9999 <= sum(sum(C_s(g, i) ** 2 for i in range(n_s)) if g % 2 == p else 0 for g in range(H_s)) for p in range(2))  # norm_s
# How far C is from the fixed point of the transfer matrix.
@table(H_s, n_s)
def fixRow_s(g: Nat, i: Nat) -> Real:
    return sum((sum(ACA_sdot(row1_s(g, t, i), row1_s(g, t, j)) for t in range(2)) - (C_s(g, i) if i == j else 0)) ** 2 for j in range(i + 1)) if i < D_s(g) else 0
@table(H_s, 2)
def fixError_s(g: Nat, t: Nat) -> Real:
    return sqrt(sum((A_sval(row1_s(g, t, i), j) * C_s(nb_s(g, t), j) - AC_sval(row1_s(g, t, i), j)) ** 2 for i in range(D_s(g)) for j in range(n_s))) * sqrt(sum(AA_sdot(row1_s(g, t, i), row1_s(g, t, i)) for i in range(D_s(g))))
@table(2)
def fix_s(p: Nat) -> Real:
    return sum(2 * (sqrt(sum(fixRow_s(g, i) for i in range(D_s(g)))) + sum(fixError_s(g, t) for t in range(2))) ** 2 if g % 2 == p else 0 for g in range(H_s))
# P = A A and Q = B A - A B on two steps. Half of their entries follow by reflection.
def Pd_s(g: Nat, t: Nat, u: Nat, i: Nat, j: Nat) -> Real:
    return AA_sdot(row1_s(g, t, i), row1_s(nn_s(g, t, u), 1 - u, j))
def Qd_s(g: Nat, t: Nat, u: Nat, i: Nat, j: Nat) -> Real:
    return BA_sdot(row1_s(g, t, i), row1_s(nn_s(g, t, u), 1 - u, j)) + BA_sdot(row1_s(nn_s(g, t, u), 1 - u, j), row1_s(g, t, i))
@table(rows_s, 2, n_s + 1)
def Pt_s(r: Nat, b: Nat, j: Nat) -> Real:
    g = gh_s(r)
    i = r - ro_s(g)
    return (Pd_s(g, 0, 0, i, j) if j < D_s(nn_s(g, 0, 0)) else 0) if b == 0 else Pd_s(g, 0, 1, i, j) if j <= i else Pd_s(g, 1, 0, i, j - 1) if j <= D_s(g) else 0
def P_s(g: Nat, t: Nat, u: Nat, i: Nat, j: Nat) -> Real:
    return (Pt_s(ro_s(g) + i, 0, j) if u == 0 else Pt_s(ro_s(g) + max(i, j), 1, min(i, j))) if t == 0 else (Pt_s(ro_s(g) + min(i, j), 1, max(i, j) + 1) if u == 0 else Pt_s(ro_s(nn_s(g, t, u)) + j, 0, i))
@table(rows_s, 2, n_s + 1)
def Qt_s(r: Nat, b: Nat, j: Nat) -> Real:
    g = gh_s(r)
    i = r - ro_s(g)
    return (Qd_s(g, 0, 0, i, j) if j < D_s(nn_s(g, 0, 0)) else 0) if b == 0 else Qd_s(g, 0, 1, i, j) if j <= i else Qd_s(g, 1, 0, i, j - 1) if j <= D_s(g) else 0
def Q_s(g: Nat, t: Nat, u: Nat, i: Nat, j: Nat) -> Real:
    return (Qt_s(ro_s(g) + i, 0, j) if u == 0 else Qt_s(ro_s(g) + max(i, j), 1, min(i, j))) if t == 0 else (Qt_s(ro_s(g) + min(i, j), 1, max(i, j) + 1) if u == 0 else Qt_s(ro_s(nn_s(g, t, u)) + j, 0, i))
# The residual of the eigenvalue equation, with the energy e.
def res_s(e: Real, g: Nat, t: Nat, u: Nat, i: Nat, j: Nat) -> Real:
    return (V_s(nb_s(g, t)) - e) * P_s(g, t, u, i, j) - (0 if t == u else hop * P_s(g, u, t, i, j)) + Q_s(g, t, u, i, j)
@table(H_s, 2, 2)
def above_s(g: Nat, t: Nat, u: Nat) -> Real:
    return sum(C_s(g, i) * sum(res_s(0, g, t, u, i, j) * C_s(nn_s(g, t, u), j) * P_s(g, t, u, i, j) for j in range(D_s(nn_s(g, t, u)))) for i in range(D_s(g)))
@table(H_s, 2, 2)
def below_s(g: Nat, t: Nat, u: Nat) -> Real:
    return sum(C_s(g, i) * sum(P_s(g, t, u, i, j) ** 2 * C_s(nn_s(g, t, u), j) for j in range(D_s(nn_s(g, t, u)))) for i in range(D_s(g)))
def weight_s(p: Nat) -> Real:
    return sum(sum(below_s(g, t, u) for t in range(2) for u in range(2)) if g % 2 == p else 0 for g in range(H_s))
@table(2)
def ep_s(p: Nat) -> Real:
    return sum(sum(above_s(g, t, u) for t in range(2) for u in range(2)) if g % 2 == p else 0 for g in range(H_s)) / weight_s(p)
assert all(0 < weight_s(p) for p in range(2))  # weight_s
@table(H_s, 2, 2)
def spread_s(g: Nat, t: Nat, u: Nat) -> Real:
    return sum(C_s(g, i) * sum(res_s(ep_s(g % 2), g, t, u, i, j) ** 2 * C_s(nn_s(g, t, u), j) for j in range(D_s(nn_s(g, t, u)))) for i in range(D_s(g)))
@table(H_s, 2, 2)
def normP_s(g: Nat, t: Nat, u: Nat) -> Real:
    return sqrt(sum(P_s(g, t, u, i, j) ** 2 for i in range(D_s(g)) for j in range(D_s(nn_s(g, t, u)))))
@table(H_s, 2, 2)
def normR_s(g: Nat, t: Nat, u: Nat) -> Real:
    return sqrt(sum(res_s(ep_s(g % 2), g, t, u, i, j) ** 2 for i in range(D_s(g)) for j in range(D_s(nn_s(g, t, u)))))
def Pfull_s(g: Nat, t: Nat, u: Nat, i: Nat, j: Nat) -> Real:
    return P_s(g, t, u, i, j) if j < D_s(nn_s(g, t, u)) else 0
def RCfull_s(g: Nat, t: Nat, u: Nat, i: Nat, j: Nat) -> Real:
    return res_s(ep_s(g % 2), g, t, u, i, j) * C_s(nn_s(g, t, u), j) if j < D_s(nn_s(g, t, u)) else 0
m_s = 0
k_s = 1920
c_s = 0.13
theta_s = 0.9191
error1_s = (0.3 * n_s + 4) * two(488)
def Y1_slo(r: Nat, a: Nat) -> Nat:
    return 0
@table(4 * rows_s, 1)
def Y1_shi(r: Nat, a: Nat) -> Nat:
    b = r // rows_s
    g = gh_s(r % rows_s)
    return ((D_s(nn_s(g, b // 2, b % 2))) + 1) // 2
@table(4 * rows_s + 1)
def Y1_soff(q: Nat) -> Nat:
    r = q - 1
    return 0 if q == 0 else Y1_soff(q - 1) + (Y1_shi(r // 1, r % 1) - Y1_slo(r // 1, r % 1))
def Y1_stry(p: Nat, low: Nat, step: Nat) -> Nat:
    return low + step if low + step < 4 * rows_s and Y1_soff(low + step) <= p else low
def Y1_sfind(p: Nat, k: Nat) -> Nat:
    return 0 if k == 0 else Y1_stry(p, Y1_sfind(p, k - 1), halved(k))
@table(Y1_soff(4 * rows_s) // 16 + 1)
def Y1_shint(p: Nat) -> Nat:
    return Y1_sfind(16 * p, 24)
def Y1_srow(p: Nat) -> Nat:
    r = Y1_shint(p // 16)
    return r if p < Y1_soff(r + 1) else Y1_sfind(p, 24)
Y1_sw = two(488)
@table(4 * rows_s, 1)
def Y1_sbase(r: Nat, a: Nat) -> Nat:
    return half_s + Y1_soff(r * 1 + a) - Y1_slo(r, a)
def Y1_sdigit(b: Nat, g: Nat, i: Nat, j: Nat, a: Nat) -> Nat:
    return lowest((P_s(g, b // 2, b % 2, i, j)) * two(536 + 26 * a)) if j < (D_s(nn_s(g, b // 2, b % 2))) else 33554432
@table(half_s + Y1_soff(4 * rows_s))
def Y1_sword(p: Nat) -> Nat:
    q = Y1_srow(p - half_s)
    r = q // 1
    g = gh_s(r % rows_s)
    i = r % rows_s - ro_s(g)
    j = 2 * (p - Y1_sbase(r, q % 1))
    return 0 if p < half_s else Y1_sdigit(r // rows_s, g, i, j, q % 1) + 137438953472 * Y1_sdigit(r // rows_s, g, i, j + 1, q % 1)
def Y1_sval(r: Nat, l: Nat) -> Real:
    return Y1_sw * sum(diff(digit(Y1_sword(Y1_sbase(r, a) + l // 2), l), 33554432) * unit(a) if Y1_slo(r, a) <= l // 2 and l // 2 < Y1_shi(r, a) else 0 for a in range(1))
@table(H_s, 2, 2)
def sample_s(g: Nat, t: Nat, u: Nat) -> Real:
    return sum(RCfull_s(g, t, u, i, j) ** 2 * (1 if j < 24 or i < 24 else 61) if j < 24 or i < 24 or (i + j) % 61 == 0 else 0 for i in range(D_s(g)) for j in range(D_s(nn_s(g, t, u))))
sampled_s = 2 * sqrt(sum(sample_s(g, t, u) for g in range(H_s) for t in range(2) for u in range(2)))
scale_s = sum(1 if two(k) < sampled_s else 0 for k in range(1024)) - 25
def RC_slo(r: Nat, a: Nat) -> Nat:
    return 0
@table(4 * rows_s, 1)
def RC_shi(r: Nat, a: Nat) -> Nat:
    b = r // rows_s
    g = gh_s(r % rows_s)
    return ((D_s(nn_s(g, b // 2, b % 2))) + 1) // 2
@table(4 * rows_s + 1)
def RC_soff(q: Nat) -> Nat:
    r = q - 1
    return 0 if q == 0 else RC_soff(q - 1) + (RC_shi(r // 1, r % 1) - RC_slo(r // 1, r % 1))
def RC_stry(p: Nat, low: Nat, step: Nat) -> Nat:
    return low + step if low + step < 4 * rows_s and RC_soff(low + step) <= p else low
def RC_sfind(p: Nat, k: Nat) -> Nat:
    return 0 if k == 0 else RC_stry(p, RC_sfind(p, k - 1), halved(k))
@table(RC_soff(4 * rows_s) // 16 + 1)
def RC_shint(p: Nat) -> Nat:
    return RC_sfind(16 * p, 24)
def RC_srow(p: Nat) -> Nat:
    r = RC_shint(p // 16)
    return r if p < RC_soff(r + 1) else RC_sfind(p, 24)
RC_sw = two(scale_s)
@table(4 * rows_s, 1)
def RC_sbase(r: Nat, a: Nat) -> Nat:
    return half_s + RC_soff(r * 1 + a) - RC_slo(r, a)
def RC_sdigit(b: Nat, g: Nat, i: Nat, j: Nat, a: Nat) -> Nat:
    return lowest((RCfull_s(g, b // 2, b % 2, i, j)) * two(1024 - scale_s + 26 * a)) if j < (D_s(nn_s(g, b // 2, b % 2))) else 33554432
@table(half_s + RC_soff(4 * rows_s))
def RC_sword(p: Nat) -> Nat:
    q = RC_srow(p - half_s)
    r = q // 1
    g = gh_s(r % rows_s)
    i = r % rows_s - ro_s(g)
    j = 2 * (p - RC_sbase(r, q % 1))
    return 0 if p < half_s else RC_sdigit(r // rows_s, g, i, j, q % 1) + 137438953472 * RC_sdigit(r // rows_s, g, i, j + 1, q % 1)
def RC_sval(r: Nat, l: Nat) -> Real:
    return RC_sw * sum(diff(digit(RC_sword(RC_sbase(r, a) + l // 2), l), 33554432) * unit(a) if RC_slo(r, a) <= l // 2 and l // 2 < RC_shi(r, a) else 0 for a in range(1))
def RCRC_sloop(p: Nat, q: Nat, count: Nat) -> Nat:
    return sum(kern(RC_sword(p + k), RC_sword(q + k)) for k in range(count))
def RCRC_scount(r: Nat, q: Nat, a: Nat, b: Nat) -> Nat:
    return min(min(RC_shi(r, a), RC_shi(q, b)), half_s) - max(RC_slo(r, a), RC_slo(q, b))
def RCRC_spair(r: Nat, q: Nat, a: Nat, b: Nat) -> Nat:
    low = max(RC_slo(r, a), RC_slo(q, b))
    return RCRC_sloop(RC_sbase(r, a) + low, RC_sbase(q, b) + low, min(min(RC_shi(r, a), RC_shi(q, b)), half_s) - low)
def RCRC_sorder(r: Nat, q: Nat, s: Nat) -> Real:
    count = sum(RCRC_scount(r, q, a, s - a) if a <= s and s - a < 1 else 0 for a in range(1))
    return 0 if count == 0 else diff(sum(RCRC_spair(r, q, a, s - a) if a <= s and s - a < 1 else 0 for a in range(1)), 6755399441055744 * count) * unit(s) if count <= 2000 else sum(diff(RCRC_spair(r, q, a, s - a), 6755399441055744 * RCRC_scount(r, q, a, s - a)) * unit(s) if a <= s and s - a < 1 else 0 for a in range(1))
def RCRC_sdot(r: Nat, q: Nat) -> Real:
    return RC_sw * RC_sw * sum(RCRC_sorder(r, q, s) for s in range(1 + 1 - 1))
def RCY_sloop(p: Nat, q: Nat, count: Nat) -> Nat:
    return sum(kern(RC_sword(p + k), Y1_sword(q + k)) for k in range(count))
def RCY_scount(r: Nat, q: Nat, a: Nat, b: Nat) -> Nat:
    return min(min(RC_shi(r, a), Y1_shi(q, b)), half_s) - max(RC_slo(r, a), Y1_slo(q, b))
def RCY_spair(r: Nat, q: Nat, a: Nat, b: Nat) -> Nat:
    low = max(RC_slo(r, a), Y1_slo(q, b))
    return RCY_sloop(RC_sbase(r, a) + low, Y1_sbase(q, b) + low, min(min(RC_shi(r, a), Y1_shi(q, b)), half_s) - low)
def RCY_sorder(r: Nat, q: Nat, s: Nat) -> Real:
    count = sum(RCY_scount(r, q, a, s - a) if a <= s and s - a < 1 else 0 for a in range(1))
    return 0 if count == 0 else diff(sum(RCY_spair(r, q, a, s - a) if a <= s and s - a < 1 else 0 for a in range(1)), 6755399441055744 * count) * unit(s) if count <= 2000 else sum(diff(RCY_spair(r, q, a, s - a), 6755399441055744 * RCY_scount(r, q, a, s - a)) * unit(s) if a <= s and s - a < 1 else 0 for a in range(1))
def RCY_sdot(r: Nat, q: Nat) -> Real:
    return RC_sw * Y1_sw * sum(RCY_sorder(r, q, s) for s in range(1 + 1 - 1))
# Y1 and RC are P and (the residual times C), rounded to one digit.
@table(H_s, 2, 2)
def errorP_s(g: Nat, t: Nat, u: Nat) -> Real:
    return sqrt(sum((Pfull_s(g, t, u, i, j) - Y1_sval(row2_s(g, t, u, i), j)) ** 2 for i in range(D_s(g)) for j in range(n_s)))
@table(H_s, 2, 2)
def errorRC_s(g: Nat, t: Nat, u: Nat) -> Real:
    return sqrt(sum((RCfull_s(g, t, u, i, j) - RC_sval(row2_s(g, t, u, i), j)) ** 2 for i in range(D_s(g)) for j in range(n_s)))
@table(H_s, 2, 2)
def normRC_s(g: Nat, t: Nat, u: Nat) -> Real:
    return sqrt(sum(RCRC_sdot(row2_s(g, t, u, i), row2_s(g, t, u, i)) for i in range(D_s(g))))
@table(H_s, n_s)
def gaugeRow_s(g: Nat, i: Nat) -> Real:
    return sum(sum(RCY_sdot(row2_s(g, t, u, i), row2_s(g, t, u, j)) for t in range(2) for u in range(2)) ** 2 for j in range(D_s(g))) if i < D_s(g) else 0
def gauge_s(p: Nat) -> Real:
    return sum((sqrt(sum(gaugeRow_s(g, i) for i in range(D_s(g)))) + sum(errorRC_s(g, t, u) * normP_s(g, t, u) + normRC_s(g, t, u) * errorP_s(g, t, u) for t in range(2) for u in range(2))) ** 2 if g % 2 == p else 0 for g in range(H_s))
def variance_s(p: Nat) -> Real:
    return abs(sum(sum(spread_s(g, t, u) for t in range(2) for u in range(2)) if g % 2 == p else 0 for g in range(H_s)))
def side_s(p: Nat) -> Real:
    return sum(sum((normRC_s(g, t, u) + errorRC_s(g, t, u)) * normR_s(g, t, u) for t in range(2) for u in range(2)) ** 2 if g % 2 == p else 0 for g in range(H_s))
def schur_s(g: Nat) -> Real:
    return sum(normR_s(g, t, u) * normP_s(g, t, u) for t in range(2) for u in range(2))
def schurR_s(g: Nat) -> Real:
    return sum(normR_s(g, t, u) * normR_s(g, t, u) for t in range(2) for u in range(2))
def most_s(which: Nat, g: Nat) -> Real:
    return 0 if g == 0 else max(most_s(which, g - 1), schur_s(g - 1) if which == 0 else schurR_s(g - 1) if which == 1 else normP_s((g - 1) // 4, (g - 1) // 2 % 2, (g - 1) % 2))
t0_s = show(1.0001 * sqrt(max(fix_s(0), fix_s(1))) + two(332))
e1_s = show(1.0001 * sqrt(max(gauge_s(0), gauge_s(1))) + two(332))
var_s = show(1.0001 * max(variance_s(0), variance_s(1)))
f1_s = show(1.0001 * sqrt(max(side_s(0), side_s(1))))
g1_s = show(1.0001 * most_s(0, H_s))
g2_s = show(1.0001 * most_s(1, H_s))
size1_s = 1.0001 * most_s(2, 4 * H_s)
assert 0 <= t0_s and 0 <= e1_s and 0 <= f1_s and all(fix_s(p) <= t0_s ** 2 and gauge_s(p) <= e1_s ** 2 and variance_s(p) <= var_s and side_s(p) <= f1_s ** 2 for p in range(2))  # small_s
assert all(schur_s(g) <= g1_s and schurR_s(g) <= g2_s and all(normP_s(g, t, u) <= size1_s and errorP_s(g, t, u) <= error1_s for t in range(2) for u in range(2)) for g in range(H_s))  # schur_s
# The products of 2 m tensors, whose overlaps bound the second eigenvalue of the transfer matrix.
@table(m_s + 3, H_s, 4 ** (m_s + 2))
def en_s(m: Nat, g: Nat, w: Nat) -> Nat:
    return g if m == 0 else nn_s(en_s(m - 1, g, w // 4), w // 2 % 2, w % 2)
def wrow_s(g: Nat, w: Nat, i: Nat) -> Nat:
    return w * rows_s + ro_s(g) + i
def YY1_sloop(p: Nat, q: Nat, count: Nat) -> Nat:
    return sum(kern(Y1_sword(p + k), Y1_sword(q + k)) for k in range(count))
def YY1_scount(r: Nat, q: Nat, a: Nat, b: Nat) -> Nat:
    return min(min(Y1_shi(r, a), Y1_shi(q, b)), half_s) - max(Y1_slo(r, a), Y1_slo(q, b))
def YY1_spair(r: Nat, q: Nat, a: Nat, b: Nat) -> Nat:
    low = max(Y1_slo(r, a), Y1_slo(q, b))
    return YY1_sloop(Y1_sbase(r, a) + low, Y1_sbase(q, b) + low, min(min(Y1_shi(r, a), Y1_shi(q, b)), half_s) - low)
def YY1_sorder(r: Nat, q: Nat, s: Nat) -> Real:
    count = sum(YY1_scount(r, q, a, s - a) if a <= s and s - a < 1 else 0 for a in range(1))
    return 0 if count == 0 else diff(sum(YY1_spair(r, q, a, s - a) if a <= s and s - a < 1 else 0 for a in range(1)), 6755399441055744 * count) * unit(s) if count <= 2000 else sum(diff(YY1_spair(r, q, a, s - a), 6755399441055744 * YY1_scount(r, q, a, s - a)) * unit(s) if a <= s and s - a < 1 else 0 for a in range(1))
def YY1_sdot(r: Nat, q: Nat) -> Real:
    return Y1_sw * Y1_sw * sum(YY1_sorder(r, q, s) for s in range(1 + 1 - 1))
def word2_s(g: Nat, w: Nat, i: Nat, j: Nat) -> Real:
    return YY1_sdot(wrow_s(g, w // 4, i), row2_s(en_s(2, g, w), 1 - w % 2, 1 - w // 2 % 2, j)) if j < D_s(en_s(2, g, w)) else 0
size2_s = size1_s * size1_s
exact2_s = error1_s * size1_s + (size1_s + error1_s) * error1_s
def longer_s(g: Nat, w: Nat, i: Nat, j: Nat) -> Real:
    return word2_s(g, w, i, j)
def shorter_s(g: Nat, w: Nat, i: Nat, j: Nat) -> Real:
    return Y1_sval(wrow_s(g, w, i), j)
sizeL_s = size2_s
errorL_s = exact2_s
sizeS_s = size1_s
errorS_s = error1_s
d_s = 15
m0_s = 22
m1_s = 7678
lastSize_s = 116
direct_s = 0
level_s = -1.8264640706481434
penalty_s = two(652)
# The gap of the ring. The small matrix product state a has d states, with the heights ht.
def ht_s(i: Nat) -> Nat: ...
def small_s(i: Nat, j: Nat) -> Real: ...
def ed_s(h: Nat) -> Nat: ...
def ex_s(h: Nat, p: Nat) -> Nat: ...
def place_s(h: Nat, i: Nat) -> Nat: ...
def own_s(i: Nat) -> Nat: ...
def start_s(slot: Nat, h: Nat, k: Nat) -> Nat: ...
def forms_s(part: Nat, p: Nat) -> Real: ...
def T_s(g: Nat, h: Nat) -> Real: ...
def last_s(y: Nat, part: Nat) -> Nat: ...
def lastPlace_s(k: Nat, i: Nat, j: Nat) -> Nat: ...
def chiData_s(k: Nat, i: Nat, j: Nat) -> Real: ...
@table(d_s, d_s)
def a_s(i: Nat, j: Nat) -> Real:
    return small_s(max(i, j), min(i, j)) if ht_s(j) == nb_s(ht_s(i), 0) or ht_s(i) == nb_s(ht_s(j), 0) else 0
def Xs_s(m: Nat, k: Nat, i: Nat, j: Nat, p: Nat, q: Nat) -> Real:
    y = own_s(i) * ed_s(k) + place_s(k, j)
    z = own_s(p) * ed_s(k) + place_s(k, q)
    s = start_s(m if m < m1_s else m + m0_s + 2 - m1_s, ht_s(i), k)
    return sum(forms_s(part, s + max(y, z) * (max(y, z) + 1) // 2 + min(y, z)) for part in range(2)) if 0 < s and place_s(k, j) < ed_s(k) and place_s(k, q) < ed_s(k) else 0
def Xb_s(odd: Nat, k: Nat, i: Nat, j: Nat, p: Nat, q: Nat) -> Real:
    return (Xs_s(m1_s + (m0_s + odd) % 2, k, i, j, p, q) - Xs_s(m0_s + (m0_s + odd) % 2, k, i, j, p, q)) / (m1_s - m0_s)
def Xa_s(odd: Nat, k: Nat, i: Nat, j: Nat, p: Nat, q: Nat) -> Real:
    return Xs_s(m0_s + (m0_s + odd) % 2, k, i, j, p, q) - (m0_s + (m0_s + odd) % 2) * Xb_s(odd, k, i, j, p, q)
def X_s(m: Nat, k: Nat, i: Nat, j: Nat, p: Nat, q: Nat) -> Real:
    return Xa_s(m % 2, k, i, j, p, q) + m * Xb_s(m % 2, k, i, j, p, q) if m0_s <= m and m <= m1_s + 1 else Xs_s(m, k, i, j, p, q)
def kX_s(m: Nat, k: Nat, i: Nat, j: Nat, p: Nat, q: Nat) -> Real:
    return X_s(m, k, i, j, p, q) if ht_s(i) == ht_s(p) else 0
def kY_s(m: Nat, h: Nat, k: Nat, i: Nat, j: Nat, p: Nat, q: Nat) -> Real:
    return sum(sum(a_s(l, i) * a_s(o, p) * X_s(m, k, l, j, o, q) if ht_s(o) == h else 0 for o in range(d_s)) if ht_s(l) == h else 0 for l in range(d_s))
def kLevel_s(m: Nat, h: Nat, k: Nat, i: Nat, j: Nat, p: Nat, q: Nat) -> Real:
    return (kX_s(m, k, i, j, p, q) - kY_s(m + 1, h, k, i, j, p, q)) + (kX_s(m, h, j, i, q, p) - kY_s(m + 1, k, h, j, i, q, p))
def kIn_s(h: Nat, k: Nat, c: Nat, e: Nat) -> Real:
    return sum(sum(a_s(i, j) * a_s(p, q) * X_s(1, k, i, j, p, q) if ht_s(p) == h and ht_s(q) == e else 0 for p in range(d_s) for q in range(d_s)) if ht_s(i) == h and ht_s(j) == c else 0 for i in range(d_s) for j in range(d_s))
def kFirst_s(h: Nat, k: Nat, c: Nat, e: Nat) -> Real:
    return (V_s(c) - level_s + (T_s(h, c) - T_s(c, k)) if c == e else 0) - (hop if e == nn_s(c, 0, 0) else 0) - (hop if c == nn_s(e, 0, 0) else 0) - (kIn_s(h, k, c, e) + kIn_s(k, h, c, e))
@table(d_s, d_s, lastSize_s)
def constraint_s(i: Nat, j: Nat, y: Nat) -> Real:
    return (a_s(j, last_s(y, 2)) if last_s(y, 0) == ht_s(j) and last_s(y, 1) == i else 0) - (a_s(i, last_s(y, 1)) if last_s(y, 0) == ht_s(i) and last_s(y, 2) == j else 0)
def chi_s(k: Nat, i: Nat, j: Nat) -> Real:
    return 0 if direct_s == 1 else chiData_s(k, i, j)
def kEnd_s(y: Nat, z: Nat, h: Nat, i: Nat, j: Nat, k: Nat, p: Nat, q: Nat) -> Real:
    return (kX_s(4 * k_s + 1 + 1, h, i, j, p, q) + kX_s(4 * k_s + 1 + 1, h, j, i, q, p) if h == k else 0) + penalty_s * (chi_s(h, i, j) * chi_s(k, p, q) + sum(constraint_s(l, o, y) * constraint_s(l, o, z) for l in range(d_s) for o in range(d_s)))
assert all(ht_s(i) < H_s for i in range(d_s))  # ht_s
assert all(ht_s(i) != nb_s(h, t) or place_s(h, i) < ed_s(h) and ex_s(h, place_s(h, i)) == i for h in range(H_s) for t in range(2) for i in range(d_s))  # place_s
assert all(ht_s(i) != nb_s(k, t) or ht_s(j) != nb_s(k, u) or lastPlace_s(k, i, j) < lastSize_s and last_s(lastPlace_s(k, i, j), 0) == k and last_s(lastPlace_s(k, i, j), 1) == i and last_s(lastPlace_s(k, i, j), 2) == j for k in range(H_s) for t in range(2) for u in range(2) for i in range(d_s) for j in range(d_s))  # lastPlace_s
assert all(psd(2, lambda t, u: kFirst_s(h, k, nb_s(h, t), nb_s(h, u)) if (k == nn_s(h, t, 0) or k == nn_s(h, t, 1)) and (k == nn_s(h, u, 0) or k == nn_s(h, u, 1)) else real(1) if t == u else 0) for h in range(H_s) for k in range(H_s))  # first_s
assert all(m == 0 or m0_s + 1 < m and m + 1 < m1_s or all((h + k + m) % 2 != 0 or psd(ed_s(h) * ed_s(k), lambda y, z: kLevel_s(m, h, k, ex_s(h, y // ed_s(k)), ex_s(k, y % ed_s(k)), ex_s(h, z // ed_s(k)), ex_s(k, z % ed_s(k)))) for h in range(H_s) for k in range(H_s)) for m in range(4 * k_s + 2)) and 0 < m0_s and m1_s < 4 * k_s + 2  # levels_s
assert psd(lastSize_s, lambda y, z: kEnd_s(y, z, last_s(y, 0), last_s(y, 1), last_s(y, 2), last_s(z, 0), last_s(z, 1), last_s(z, 2)))  # last_s
def mixing_s(g: Nat) -> Real:
    @table(4 ** (m_s + 2), D_s(g), n_s)
    def Z(w: Nat, i: Nat, j: Nat) -> Real:
        return longer_s(g, w, i, j) if g <= en_s(m_s + 2, g, w) else 0
    x = sum((real(1) if g == en_s(m_s + 2, g, w) else 2) * worst(1, sum(Z(w, i, j) * Z(v, i, j) for i in range(D_s(g)) for j in range(n_s)), errorL_s * (sizeL_s + errorL_s) + sizeL_s * errorL_s) if en_s(m_s + 2, g, w) == en_s(m_s + 2, g, v) and g <= en_s(m_s + 2, g, w) else 0 for w in range(4 ** (m_s + 2)) for v in range(4 ** (m_s + 2)))
    y = sum((real(1) if g == en_s(m_s + 2, g, w) else 2) * worst(-(2 * c_s), sum(Z(w, i, j) * shorter_s(g, v, i, j) for i in range(D_s(g)) for j in range(n_s)), errorL_s * (sizeS_s + errorS_s) + sizeL_s * errorS_s) if en_s(m_s + 2, g, w) == en_s(m_s + 1, g, v) and g <= en_s(m_s + 2, g, w) else 0 for w in range(4 ** (m_s + 2)) for v in range(4 ** (m_s + 1)))
    z = sum((real(1) if g == en_s(m_s + 1, g, w) else 2) * worst(c_s ** 2, sum(shorter_s(g, w, i, j) * shorter_s(g, v, i, j) for i in range(D_s(g)) for j in range(n_s)), errorS_s * (sizeS_s + errorS_s) + sizeS_s * errorS_s) if en_s(m_s + 1, g, w) == en_s(m_s + 1, g, v) and g <= en_s(m_s + 1, g, w) else 0 for w in range(4 ** (m_s + 1)) for v in range(4 ** (m_s + 1)))
    return x + y + z
def mixed_s(g: Nat) -> Real:
    return 0 if g == 0 else mixed_s(g - 1) + (mixing_s(g - 1) if (g - 1) % 2 == 0 else 0)
tau_s = show(mixed_s(H_s))
t_s = 2.1 * t0_s
delta_s = 1.0001 * t_s / (1 - theta_s)
zeta_s = 1.0001 * (H_s * (n_s * n_s)) * (theta_s / (1 - 2 * t_s)) ** k_s
def poly_s(x: Real) -> Real:
    return (x ** (m_s + 1) * (x - c_s)) ** 2
assert 0 < t_s and (2 * real(k_s) + 2) * (2 * t_s) <= 0.001 and zeta_s <= 0.001 and delta_s <= 0.01 and t_s <= delta_s * (1 - theta_s) and 0 <= c_s and c_s <= theta_s and theta_s <= 1 - 2 * t_s and (H_s * (n_s * n_s)) * (theta_s / (1 - 2 * t_s)) ** k_s <= zeta_s and tau_s < poly_s(1 - 2 * t_s) + poly_s(theta_s) and 0 < k_s  # mix_s
# The energy per site of the state is within eta of energy. Temple's inequality then gives the lower bound.
energy_s = (ep_s(0) + ep_s(1)) / 2
eta_s = show(1.01 * (2 * delta_s * e1_s + delta_s ** 2 * g1_s + zeta_s * g1_s))
rho_s = show(1.01 * (var_s + 2 * delta_s * f1_s + delta_s ** 2 * g2_s + zeta_s * g2_s + 2 * (e1_s + g1_s * delta_s) ** 2 / (1 - theta_s) + (2 * real(k_s) + 1) * (2 * (e1_s + g1_s * delta_s) * (2 * delta_s * e1_s + delta_s ** 2 * g1_s) + 1.01 * zeta_s * g1_s ** 2)) / (2 * real(k_s) + 2))
low_s = level_s if direct_s == 1 else energy_s - 1.0001 * (eta_s + rho_s / (0.99 * (level_s - energy_s))) - two(282)
up_s = energy_s + 1.0001 * eta_s + two(282)
assert energy_s + eta_s < up_s  # up_s
assert direct_s == 1 or energy_s < level_s and eta_s <= 0.5 * (level_s - energy_s) and rho_s <= 0.005 * (level_s - energy_s) ** 2 and eta_s < energy_s - low_s and rho_s <= (energy_s - low_s - eta_s) * (0.99 * (level_s - energy_s))  # temple_s
assert 0.1191200308908762361962687950851252570954214785464821737225 < low_s - up_v and up_s - low_v < 0.1191200308908762361962687950851252570954214785464821741487  # final
```

The certificate's arrays, by value or by size: D_v: 32; ro_v: 33; gh_v: 5216; schmidtParts_v: 3 × 5216; E_v: 5216; Md_vgrid: 32 × 26 × 26; Md_vside: 2 × 5216; Md_vcdf: 28 × 129; Md_vstream: 211954; Md_vraw: 407248; Ml0_vrange: 2 × 7 × 1304; U0_vrange: 2 × 3 × 1304; Gl0_vrange: 2 × 4 × 652; Ml1_vrange: 2 × 7 × 1304; U1_vrange: 2 × 3 × 1304; Gl1_vrange: 2 × 3 × 652; Ml2_vrange: 2 × 7 × 1304; U2_vrange: 2 × 3 × 1304; Gl2_vrange: 2 × 3 × 652; A_vrange: 2 × 5 × 1304; AC_vrange: 2 × 5 × 1304; damp_v: 5216; Hd_vgrid: 32 × 26 × 26; Hd_vside: 2 × 5216; Hd_vcdf: 28 × 129; Hd_vstream: 46618; Hd_vraw: 98047; Hl_vrange: 2 × 4 × 652; Fl_vrange: 2 × 4 × 1304; shifted_v: 3 × 32; Zl_vrange: 2 × 4 × 1304; B_vrange: 2 × 5 × 1304; ht_v = [12, 14, 14, 16, 16, 16, 18, 13, 15, 15, 17, 17, 19]; ed_v = [0, 0, 0, 0, 0, 0, 0, 0, 0, 0, 0, 1, 1, 3, 3, 5, 4, 4, 3, 1, 1, 0, 0, 0, 0, 0, 0, 0, 0, 0, 0, 0]; ex_v: 32 × 5; place_v: 32 × 13; own_v = [0, 0, 1, 0, 1, 2, 0, 0, 0, 1, 0, 1, 0]; start_v: 19 × 32 × 32; last_v: 88 × 3; lastPlace_v: 32 × 13 × 13; small_v: 13 × 13; forms_v: 2 × 11422; T_v: 32 × 32; chiData_v: 32 × 13 × 13; D_s: 32; ro_s: 33; gh_s: 10002; schmidtParts_s: 3 × 10002; E_s: 10002; Md_sgrid: 32 × 26 × 26; Md_sside: 2 × 10002; Md_scdf: 28 × 129; Md_sstream: 1333382; Md_sraw: 2501347; Ml0_srange: 2 × 7 × 2501; U0_srange: 2 × 3 × 2501; Gl0_srange: 2 × 4 × 1251; Ml1_srange: 2 × 7 × 2501; U1_srange: 2 × 3 × 2501; Gl1_srange: 2 × 3 × 1251; Ml2_srange: 2 × 7 × 2501; U2_srange: 2 × 3 × 2501; Gl2_srange: 2 × 3 × 1251; A_srange: 2 × 5 × 2501; AC_srange: 2 × 5 × 2501; damp_s: 10002; Hd_sgrid: 32 × 26 × 26; Hd_sside: 2 × 10002; Hd_scdf: 28 × 129; Hd_sstream: 401514; Hd_sraw: 797118; Hl_srange: 2 × 4 × 1251; Fl_srange: 2 × 4 × 2501; shifted_s: 3 × 32; Zl_srange: 2 × 4 × 2501; B_srange: 2 × 5 × 2501; ht_s = [12, 14, 14, 16, 16, 16, 18, 13, 13, 15, 15, 15, 17, 17, 19]; ed_s = [0, 0, 0, 0, 0, 0, 0, 0, 0, 0, 0, 1, 2, 3, 5, 5, 5, 4, 3, 1, 1, 0, 0, 0, 0, 0, 0, 0, 0, 0, 0, 0]; ex_s: 32 × 5; place_s: 32 × 15; ….

The calls to `show` printed:

```text
[1.403313028691027532978599e-32 +/- 4.25e-57]
[1.372237951964849006723051e-29 +/- 2.08e-54]
[2.181722099363030874497239e-56 +/- 4.35e-81]
[3.213839795436817703694232e-26 +/- 2.44e-51]
[2.286215796863881388809335 +/- 3.84e-25]
[2.243742312454498932138521 +/- 2.02e-25]
[0.7982012760988318463301057 +/- 2.40e-26]
[1.615951143530548217217128e-60 +/- 2.10e-85]
[5.168314402481763119317139e-59 +/- 1.54e-84]
[3.420833322363919066342840e-32 +/- 2.87e-57]
[4.215506612339451973813078e-29 +/- 7.01e-55]
[8.421531932706655494275569e-56 +/- 1.01e-82]
[1.321693058020550410798990e-25 +/- 2.82e-50]
[7.646598873712909717393557 +/- 4.05e-25]
[8.656745959595189357807083 +/- 8.06e-26]
[1.282807051410755058395319 +/- 4.45e-25]
[8.173631238431666372920590e-59 +/- 2.64e-84]
[9.960428095610957997352881e-59 +/- 8.67e-85]
```

## Proof

Comments that start with `-->` or `/->` are Lean's own output: what is new in the first goal and its hypotheses before the next tactic, apart from very long entries. In them, … is a subterm that hasn't changed since that goal or hypothesis was last shown.

```lean
/-! ## Words of heights, positive kernels, and reflection positivity -/

noncomputable section
namespace Sch
open Finset

/-- Kronecker's delta. -/
def dl {α : Type} (a b : α) : ℝ := open Classical in if a = b then 1 else 0

lemma dl_eq {α : Type} [DecidableEq α] (a b : α) : dl a b = if a = b then 1 else 0 := by
  unfold dl; congr
@[simp] lemma dl_self {α : Type} (a : α) : dl a a = 1 := by simp [dl]
lemma dl_ne {α : Type} {a b : α} (h : a ≠ b) : dl a b = 0 := by simp [dl, h]
lemma dl_congr {α β : Type} {a b : α} {c d : β} (h : a = b ↔ c = d) : dl a b = dl c d := by
  by_cases h' : c = d <;> simp_all [dl]
lemma dl_comm {α : Type} (a b : α) : dl a b = dl b a := dl_congr eq_comm
lemma dl_nonneg {α : Type} (a b : α) : 0 ≤ dl a b := by unfold dl; split_ifs <;> norm_num
lemma dl_prod {α β : Type} (a b : α) (c d : β) : dl (a, c) (b, d) = dl a b * dl c d := by
  by_cases h : a = b <;> by_cases h' : c = d <;> simp [dl, h, h']
lemma dl_cons {α : Type} (a b : α) (u v : List α) : dl (a :: u) (b :: v) = dl a b * dl u v := by
  rw [← dl_prod]; /-> ⊢ dl (a :: u) (b :: v) = dl (a, u) (b, v) -/ exact dl_congr (by simp)
lemma dl_append {α : Type} {u v : List α} (h : u.length = v.length) (x y : List α) :
    dl (u ++ x) (v ++ y) = dl u v * dl x y := by
  rw [← dl_prod]; /-> ⊢ dl (u ++ x) (v ++ y) = dl (u, x) (v, y) -/ refine dl_congr ⟨fun e => by simpa using List.append_inj e h, fun e => by simp_all⟩
lemma dl_reverse {α : Type} (u v : List α) : dl u.reverse v.reverse = dl u v := dl_congr (by simp)
lemma dl_val {α : Type} {p : α → Prop} (u v : Subtype p) : dl u.1 v.1 = dl u v := dl_congr Subtype.val_inj

/-- The words of length `n`. -/
def W (Q : Type) [Fintype Q] [DecidableEq Q] : ℕ → Finset (List Q)
  | 0 => {[]}
  | n + 1 => (univ ×ˢ W Q n).image fun p => p.1 :: p.2

variable {Q : Type} [Fintype Q] [DecidableEq Q]

lemma mem_W {n : ℕ} {w : List Q} : w ∈ W Q n ↔ w.length = n := by
  induction n generalizing w with
  --> ⊢ w ∈ W Q 0 ↔ w.length = 0
  | zero => simp [W]
  --> ih : ∀ {w : List Q}, w ∈ W Q n ↔ w.length = n  ⊢ w ∈ W Q (n + 1) ↔ w.length = n + 1
  | succ n ih => cases w <;> simp [W, ih]

lemma sum_W_zero (f : List Q → ℝ) : ∑ w ∈ W Q 0, f w = f [] := by simp [W]
lemma sum_W_succ (n : ℕ) (f : List Q → ℝ) : ∑ w ∈ W Q (n + 1), f w = ∑ a, ∑ w ∈ W Q n, f (a :: w) := by
  rw [W, sum_image (by intro p _ q _ h; simpa [Prod.ext_iff] using h), sum_product]
lemma sum_W_add (m n : ℕ) (f : List Q → ℝ) :
    ∑ w ∈ W Q (m + n), f w = ∑ u ∈ W Q m, ∑ v ∈ W Q n, f (u ++ v) := by
  induction m generalizing f with
  --> ⊢ ∑ w ∈ W Q (0 + n), f w = ∑ u ∈ W Q 0, ∑ v ∈ W Q n, f (u ++ v)
  | zero => simp [sum_W_zero]
  --> ih : ∀ (f : List Q → ℝ), ∑ w ∈ W Q (m + n), f w = ∑ u ∈ W Q m, ∑ v ∈ W Q n, f (u ++ v)
  --> ⊢ ∑ w ∈ W Q (m + 1 + n), f w = ∑ u ∈ W Q (m + 1), ∑ v ∈ W Q n, f (u ++ v)
  | succ m ih => rw [Nat.add_right_comm, sum_W_succ, sum_W_succ]; /-> ⊢ ∑ a, ∑ w ∈ W Q (m + n), f (a :: w) = ∑ a, ∑ w ∈ W Q m, ∑ v ∈ W Q n, f (a :: w ++ v) -/ simp [ih]
lemma sum_W_snoc (n : ℕ) (f : List Q → ℝ) : ∑ w ∈ W Q (n + 1), f w = ∑ a, ∑ w ∈ W Q n, f (w ++ [a]) := by
  rw [sum_W_add, sum_comm, sum_W_succ]; /-> ⊢ ∑ a, ∑ w ∈ W Q 0, ∑ x ∈ W Q n, f (x ++ a :: w) = ∑ a, ∑ w ∈ W Q n, f (w ++ [a]) -/ simp [sum_W_zero]

/-- The quadratic form of a kernel. -/
def qf {α : Type} [Fintype α] (k : α → α → ℝ) (f : α → ℝ) : ℝ := ∑ i, ∑ j, f i * k i j * f j

/-- The kernel `k` is positive semidefinite on the set `S`. -/
def PD {α : Type} (k : α → α → ℝ) (S : α → Prop) : Prop :=
  ∀ (ι : Type) (s : Finset ι) (g : ι → α) (f : ι → ℝ), (∀ i ∈ s, f i ≠ 0 → S (g i)) →
    0 ≤ ∑ i ∈ s, ∑ j ∈ s, f i * k (g i) (g j) * f j

section
variable {α β : Type} {k k₂ : α → α → ℝ} {S : α → Prop} {k' : β → β → ℝ} {S' : β → Prop}

lemma PD.qf [Fintype α] (h : PD k S) (f : α → ℝ) (hf : ∀ i, f i ≠ 0 → S i) : 0 ≤ qf k f :=
  h α univ id f fun i _ => hf i

lemma PD.pull (h : PD k S) (g : β → α) (hS : ∀ x, S' x → S (g x))
    (hk : ∀ x y, S' x → S' y → k' x y = k (g x) (g y)) : PD k' S' := by
  intro ι s e f hf
  --> ι : Type;  s : Finset ι;  e : ι → β;  f : ι → ℝ;  hf : ∀ i ∈ s, f i ≠ 0 → S' (e i)
  --> ⊢ 0 ≤ ∑ i ∈ s, ∑ j ∈ s, f i * k' (e i) (e j) * f j
  refine (h ι s (g ∘ e) f fun i hi h0 => hS _ (hf i hi h0)).trans_eq ?_
  --> ⊢ ∑ i ∈ s, ∑ j ∈ s, f i * k ((g ∘ e) i) ((g ∘ e) j) * f j = ∑ i ∈ s, ∑ j ∈ s, f i * k' (e i) (e j) * f j
  refine sum_congr rfl fun i hi => sum_congr rfl fun j hj => ?_
  --> i : ι;  hi : i ∈ s;  j : ι;  hj : j ∈ s
  --> ⊢ f i * k ((g ∘ e) i) ((g ∘ e) j) * f j = f i * k' (e i) (e j) * f j
  by_cases a : f i = 0; /-> a : f i = 0 -/ · simp [a]
  --> a : ¬f i = 0
  by_cases b : f j = 0; /-> b : f j = 0 -/ · simp [b]
  --> b : ¬f j = 0
  rw [hk _ _ (hf i hi a) (hf j hj b)]; /-> ⊢ f i * k ((g ∘ e) i) ((g ∘ e) j) * f j = f i * k (g (e i)) (g (e j)) * f j -/ rfl

lemma PD.add (h : PD k S) (h₂ : PD k₂ S) : PD (fun x y => k x y + k₂ x y) S := by
  intro ι s e f hf
  --> ι : Type;  s : Finset ι;  e : ι → α;  f : ι → ℝ;  hf : ∀ i ∈ s, f i ≠ 0 → S (e i)
  --> ⊢ 0 ≤ ∑ i ∈ s, ∑ j ∈ s, f i * (fun x y => k x y + k₂ x y) (e i) (e j) * f j
  simpa [mul_add, add_mul, sum_add_distrib] using add_nonneg (h ι s e f hf) (h₂ ι s e f hf)

lemma PD.mul_dl (h : PD k S) (c : α → β) : PD (fun x y => k x y * dl (c x) (c y)) S := by
  classical
  intro ι s e f hf
  --> ι : Type;  s : Finset ι;  e : ι → α;  f : ι → ℝ;  hf : ∀ i ∈ s, f i ≠ 0 → S (e i)
  --> ⊢ 0 ≤ ∑ i ∈ s, ∑ j ∈ s, f i * (fun x y => k x y * dl (c x) (c y)) (e i) (e j) * f j
  refine (sum_nonneg (s := s.image (c ∘ e)) fun b _ => h ι s e (fun i => f i * dl (c (e i)) b)
    fun i hi h0 => hf i hi (left_ne_zero_of_mul h0)).trans_eq ?_
  --> ⊢ ∑ i ∈ image (c ∘ e) s, ∑ i_1 ∈ s, ∑ j ∈ s, f i_1 * dl (c (e i_1)) i * k (e i_1) (e j) * (f j * dl (c (e j)) i) = …
  rw [sum_comm]; refine sum_congr rfl fun i hi => ?_
  --> i : ι;  hi : i ∈ s
  --> ⊢ ∑ x ∈ image (c ∘ e) s, ∑ j ∈ s, f i * dl (c (e i)) x * k (e i) (e j) * (f j * dl (c (e j)) x) = …
  rw [sum_eq_single_of_mem (c (e i)) (mem_image_of_mem (c ∘ e) hi)]
  --> ⊢ ∑ j ∈ s, f i * dl (c (e i)) (c (e i)) * k (e i) (e j) * (f j * dl (c (e j)) (c (e i))) = …
  · refine sum_congr rfl fun j _ => ?_
    --> j : ι;  x✝ : j ∈ s
    --> ⊢ f i * dl (c (e i)) (c (e i)) * k (e i) (e j) * (f j * dl (c (e j)) (c (e i))) = f i * (fun x y => k x y * dl (c x) (c y)) (e i) (e j) * f j
    simp only [dl_self, dl_comm (c (e j))]; /-> ⊢ f i * 1 * k (e i) (e j) * (f j * dl (c (e i)) (c (e j))) = f i * (k (e i) (e j) * dl (c (e i)) (c (e j))) * f j -/ ring
  --> ⊢ ∀ b ∈ image (c ∘ e) s, b ≠ c (e i) → ∑ j ∈ s, f i * dl (c (e i)) b * k (e i) (e j) * (f j * dl (c (e j)) b) = 0
  · intro b _ hb; /-> b : β;  a✝ : b ∈ image (c ∘ e) s;  hb : b ≠ c (e i) -/ simp [dl_ne hb.symm]

lemma PD.of_finset (t : Finset β) (g : β → α) (hg : ∀ x, S x → ∃ b ∈ t, g b = x)
    (h : ∀ f : β → ℝ, (∀ b, f b ≠ 0 → S (g b)) → 0 ≤ ∑ i ∈ t, ∑ j ∈ t, f i * k (g i) (g j) * f j) :
    PD k S := by
  classical
  intro ι s e f hf
  --> ι : Type;  s : Finset ι;  e : ι → α;  f : ι → ℝ;  hf : ∀ i ∈ s, f i ≠ 0 → S (e i)
  --> ⊢ 0 ≤ ∑ i ∈ s, ∑ j ∈ s, f i * k (e i) (e j) * f j
  let T := s.filter (f · ≠ 0)
  have hT : ∀ i : T, S (e i) := fun i => hf i (mem_filter.1 i.2).1 (mem_filter.1 i.2).2
  choose c hc hce using fun i : T => hg _ (hT i)
  --> c : ↥T → β;  hc : ∀ (i : ↥T), c i ∈ t;  hce : ∀ (i : ↥T), g (c i) = e ↑i
  have key : ∀ F : α → ℝ, ∑ b ∈ t, (∑ i : T, f i * dl (c i) b) * F (g b) = ∑ i ∈ s, f i * F (e i) := by
    intro F
    --> F : α → ℝ
    simp only [sum_mul]; rw [sum_comm]
    --> ⊢ ∑ y, ∑ x ∈ t, f ↑y * dl (c y) x * F (g x) = ∑ i ∈ s, f i * F (e i)
    simp only [dl_eq, mul_ite, ite_mul, mul_one, mul_zero, zero_mul, sum_ite_eq, hc, hce, if_true]
    --> ⊢ ∑ x, f ↑x * F (e ↑x) = ∑ i ∈ s, f i * F (e i)
    rw [sum_coe_sort T fun i => f i * F (e i)]
    --> ⊢ ∑ i ∈ T, f i * F (e i) = ∑ i ∈ s, f i * F (e i)
    exact sum_filter_of_ne fun i _ h0 => left_ne_zero_of_mul h0
  refine (h (fun b => ∑ i : T, f i * dl (c i) b) fun b hb => ?_).trans_eq ?_
  --> b : β;  hb : ∑ i, f ↑i * dl (c i) b ≠ 0  ⊢ S (g b)
  · obtain ⟨i, _, hi⟩ := exists_ne_zero_of_sum_ne_zero hb
    --> i : ↥T;  left✝ : i ∈ univ;  hi : f ↑i * dl (c i) b ≠ 0
    have : c i = b := by by_contra h; /-> h : ¬c i = b  ⊢ False -/ simp [dl_ne h] at hi
    rw [← this, hce]; /-> ⊢ S (e ↑i) -/ exact hT i
  --> ⊢ ∑ i ∈ t, ∑ j ∈ t, (∑ i_1, f ↑i_1 * dl (c i_1) i) * k (g i) (g j) * ∑ i, f ↑i * dl (c i) j = …
  · simp only [mul_assoc, ← mul_sum]
    --> ⊢ ∑ x ∈ t, (∑ i, f ↑i * dl (c i) x) * ∑ i ∈ t, k (g x) (g i) * ∑ i_1, f ↑i_1 * dl (c i_1) i = ∑ x ∈ s, f x * ∑ i ∈ s, k (e x) (e i) * f i
    simp only [mul_comm (k _ _), key]
    --> ⊢ ∑ x ∈ t, (∑ i, f ↑i * dl (c i) x) * ∑ i ∈ s, f i * k (g x) (e i) = ∑ x ∈ s, f x * ∑ x_1 ∈ s, f x_1 * k (e x) (e x_1)
    exact key fun x => ∑ j ∈ s, f j * k x (e j)

lemma PD.eventually (k : α → α → ℝ) (t : Finset α) :
    ∀ᶠ c : ℝ in Filter.atTop, PD (fun x y => k x y + c * dl x y) (· ∈ t) := by
  classical
  filter_upwards [Filter.eventually_ge_atTop (∑ i ∈ t, ∑ j ∈ t, |k i j|)] with c hc
  --> c : ℝ;  hc : ∑ i ∈ t, ∑ j ∈ t, |k i j| ≤ c
  refine PD.of_finset t id (fun x hx => ⟨x, hx, rfl⟩) fun f _ => ?_
  --> f : α → ℝ;  x✝ : ∀ (b : α), f b ≠ 0 → id b ∈ t
  --> ⊢ 0 ≤ ∑ i ∈ t, ∑ j ∈ t, f i * (k (id i) (id j) + c * dl (id i) (id j)) * f j
  have h0 : 0 ≤ ∑ i ∈ t, f i ^ 2 := by positivity
  have h1 : ∑ i ∈ t, ∑ j ∈ t, -(|k i j| * ∑ i ∈ t, f i ^ 2) ≤ ∑ i ∈ t, ∑ j ∈ t, f i * k i j * f j := by
    refine sum_le_sum fun i hi => sum_le_sum fun j hj => neg_le_of_abs_le ?_
    --> i : α;  hi : i ∈ t;  j : α;  hj : j ∈ t  ⊢ |f i * k i j * f j| ≤ |k i j| * ∑ i ∈ t, f i ^ 2
    have a := single_le_sum (fun i _ => sq_nonneg (f i)) hi
    --> a : f i ^ 2 ≤ ∑ x ∈ t, f x ^ 2
    have b := single_le_sum (fun i _ => sq_nonneg (f i)) hj
    --> b : f j ^ 2 ≤ ∑ x ∈ t, f x ^ 2
    rw [mul_comm (f i), mul_assoc, abs_mul]
    --> ⊢ |k i j| * |f i * f j| ≤ |k i j| * ∑ i ∈ t, f i ^ 2
    gcongr; rw [abs_le]; /-> ⊢ -∑ i ∈ t, f i ^ 2 ≤ f i * f j ∧ f i * f j ≤ ∑ i ∈ t, f i ^ 2 -/ constructor <;> nlinarith [sq_nonneg (f i - f j), sq_nonneg (f i + f j)]
  have h2 : ∑ i ∈ t, ∑ j ∈ t, f i * (c * dl i j) * f j = c * ∑ i ∈ t, f i ^ 2 := by
    rw [mul_sum]; refine sum_congr rfl fun i hi => ?_
    --> i : α;  hi : i ∈ t  ⊢ ∑ j ∈ t, f i * (c * dl i j) * f j = c * f i ^ 2
    simp [dl_eq, hi]; /-> ⊢ f i * c * f i = c * f i ^ 2 -/ ring
  simp only [sum_neg_distrib, ← sum_mul] at h1
  --> h1 : -((∑ i ∈ t, ∑ i_1 ∈ t, |k i i_1|) * ∑ i ∈ t, f i ^ 2) ≤ ∑ i ∈ t, ∑ j ∈ t, f i * k i j * f j
  simp only [id, mul_add, add_mul, sum_add_distrib, h2]
  --> ⊢ 0 ≤ ∑ x ∈ t, ∑ x_1 ∈ t, f x * k x x_1 * f x_1 + c * ∑ i ∈ t, f i ^ 2
  nlinarith
end

section Reflection
open Matrix
open scoped MatrixOrder
variable {I X Y : Type} [Fintype I] [Fintype X] [Fintype Y] [DecidableEq I] [DecidableEq X] [DecidableEq Y]

lemma trace_mul_nonneg {A B : Matrix X X ℝ} (hA : 0 ≤ A) (hB : 0 ≤ B) : 0 ≤ (A * B).trace := by
  obtain ⟨C, rfl⟩ := CStarAlgebra.nonneg_iff_eq_star_mul_self.1 hA
  --> C : Matrix X X ℝ;  hA : 0 ≤ star C * C  ⊢ 0 ≤ (star C * C * B).trace
  rw [Matrix.mul_assoc, trace_mul_comm]
  --> ⊢ 0 ≤ (C * B * star C).trace
  exact ((nonneg_iff_posSemidef.1 hB).mul_mul_conjTranspose_same C).trace_nonneg

/-- The square root of `C Cᵀ`. -/
def rt (C : Matrix X Y ℝ) : Matrix X X ℝ := CFC.sqrt (C * Cᵀ)

lemma rt_nonneg (C : Matrix X Y ℝ) : 0 ≤ rt C := CFC.sqrt_nonneg _
lemma rt_symm (C : Matrix X Y ℝ) : (rt C)ᵀ = rt C := (nonneg_iff_posSemidef.1 (rt_nonneg C)).1
lemma rt_sq (C : Matrix X Y ℝ) : rt C * rt C = C * Cᵀ :=
  CFC.sqrt_mul_sqrt_self _ (posSemidef_self_mul_conjTranspose C).nonneg

lemma rt_abs (C : Matrix X Y ℝ) : 0 ≤ fromBlocks (rt C) 0 0 (rt Cᵀ) - fromBlocks 0 C Cᵀ 0 ∧
    0 ≤ fromBlocks (rt C) 0 0 (rt Cᵀ) + fromBlocks 0 C Cᵀ 0 := by
  have hs : IsSelfAdjoint (fromBlocks 0 C Cᵀ 0) := by
    simp [IsSelfAdjoint, star_eq_conjTranspose, fromBlocks_transpose]
  have : CFC.abs (fromBlocks 0 C Cᵀ 0) = fromBlocks (rt C) 0 0 (rt Cᵀ) := by
    refine CFC.sqrt_unique ?_ ?_
    --> ⊢ fromBlocks (rt C) 0 0 (rt Cᵀ) * fromBlocks (rt C) 0 0 (rt Cᵀ) = star (fromBlocks 0 C Cᵀ 0) * fromBlocks 0 C Cᵀ 0
    · rw [hs.star_eq]; /-> ⊢ fromBlocks (rt C) 0 0 (rt Cᵀ) * fromBlocks (rt C) 0 0 (rt Cᵀ) = fromBlocks 0 C Cᵀ 0 * fromBlocks 0 C Cᵀ 0 -/ simp [fromBlocks_multiply, rt_sq]
    --> ⊢ 0 ≤ fromBlocks (rt C) 0 0 (rt Cᵀ)
    · obtain ⟨A, hA⟩ := CStarAlgebra.nonneg_iff_eq_star_mul_self.1 (rt_nonneg C)
      --> A : Matrix X X ℝ;  hA : rt C = star A * A
      obtain ⟨B, hB⟩ := CStarAlgebra.nonneg_iff_eq_star_mul_self.1 (rt_nonneg Cᵀ)
      --> B : Matrix Y Y ℝ;  hB : rt Cᵀ = star B * B
      refine (star_mul_self_nonneg (fromBlocks A 0 0 B)).trans_eq ?_
      --> ⊢ star (fromBlocks A 0 0 B) * fromBlocks A 0 0 B = fromBlocks (rt C) 0 0 (rt Cᵀ)
      simp [hA, hB, star_eq_conjTranspose, fromBlocks_transpose, fromBlocks_multiply]
  rw [← this, CFC.abs_sub_self _ hs, CFC.abs_add_self _ hs]
  --> ⊢ 0 ≤ 2 • (fromBlocks 0 C Cᵀ 0)⁻ ∧ 0 ≤ 2 • (fromBlocks 0 C Cᵀ 0)⁺
  exact ⟨nsmul_nonneg (CFC.negPart_nonneg _) _, nsmul_nonneg (CFC.posPart_nonneg _) _⟩

lemma rt_ineq (C D : Matrix X Y ℝ) :
    2 * (C * Dᵀ).trace ≤ (rt C * rt D).trace + (rt Cᵀ * rt Dᵀ).trace := by
  have h := trace_mul_nonneg (rt_abs C).1 (rt_abs D).2
  --> h : 0 ≤ ((fromBlocks (rt C) 0 0 (rt Cᵀ) - fromBlocks 0 C Cᵀ 0) * (fromBlocks (rt D) 0 0 (rt Dᵀ) + fromBlocks 0 D Dᵀ 0)).trace
  have tb : ∀ (a : Matrix X X ℝ) (b : Matrix X Y ℝ) c d, (fromBlocks a b c d).trace = a.trace + d.trace := by
    intro a b c d; /-> a : Matrix X X ℝ;  b : Matrix X Y ℝ;  c : Matrix Y X ℝ;  d : Matrix Y Y ℝ -/ simp [trace]
  have e : (Cᵀ * D).trace = (C * Dᵀ).trace := by
    rw [← trace_transpose, transpose_mul, trace_mul_comm, transpose_transpose]
  simp [sub_mul, mul_add, fromBlocks_multiply, tb, e] at h
  --> h : 0 ≤ (rt C * rt D).trace + (rt Cᵀ * rt Dᵀ).trace + (-(C * Dᵀ).trace + -(C * Dᵀ).trace)
  linarith

lemma rt_supp (C : Matrix X Y ℝ) {x x' : X} (h : rt C x x' ≠ 0) : (∃ y, C x y ≠ 0) ∧ ∃ y, C x' y ≠ 0 := by
  have key : ∀ x x', rt C x x' ≠ 0 → ∃ y, C x y ≠ 0 := by
    intro x x' h
    --> h✝ : rt C x✝ x'✝ ≠ 0
    contrapose! h
    --> h : ∀ (y : Y), C x y = 0  ⊢ rt C x x' = 0
    have : (rt C * (rt C)ᵀ) x x = 0 := by rw [rt_symm, rt_sq]; /-> ⊢ (C * Cᵀ) x x = 0 -/ simp [Matrix.mul_apply, h]
    exact congrFun (dotProduct_self_eq_zero.1 this) x'
  exact ⟨key x x' h, key x' x (by rwa [← rt_symm])⟩

def k3 (KI : I → I → ℝ) (HX : X → X → ℝ) (HY : Y → Y → ℝ) (p q : I × X × Y) : ℝ :=
  KI p.1 q.1 * dl p.2.1 q.2.1 * dl p.2.2 q.2.2 + dl p.1 q.1 * HX p.2.1 q.2.1 * dl p.2.2 q.2.2 +
    dl p.1 q.1 * dl p.2.1 q.2.1 * HY p.2.2 q.2.2

lemma qf_k3 (KI : I → I → ℝ) (HX : X → X → ℝ) (HY : Y → Y → ℝ) (C : I → Matrix X Y ℝ) :
    qf (k3 KI HX HY) (fun p => C p.1 p.2.1 p.2.2) = ∑ i, ∑ j, KI i j * (C i * (C j)ᵀ).trace +
      ∑ i, ∑ x, ∑ x', HX x x' * (C i * (C i)ᵀ) x x' + ∑ i, ∑ y, ∑ y', HY y y' * ((C i)ᵀ * C i) y y' := by
  simp only [qf, k3, mul_add, add_mul, sum_add_distrib]
  --> ⊢ ∑ x, ∑ x_1, C x.1 x.2.1 x.2.2 * (KI x.1 x_1.1 * dl x.2.1 x_1.2.1 * dl x.2.2 x_1.2.2) * C x_1.1 x_1.2.1 x_1.2.2 + ∑ x, ∑ x_1, C x.1 x.2.1 x.2.2 * (dl x.1 x_1.1 * HX x.2.1 x_1.2.1 * dl x.2.2 x_1.2.2) * C x_1.1 x_1.2.1 x_1.2.2 + ∑ x, ∑ x_1, C x.1 x.2.1 x.2.2 * (dl x.1 x_1.1 * dl x.2.1 x_1.2.1 * HY x.2.2 x_1.2.2) * C x_1.1 x_1.2.1 x_1.2.2 = …
  congr 1; congr 1
  --> ⊢ ∑ x, ∑ x_1, C x.1 x.2.1 x.2.2 * (KI x.1 x_1.1 * dl x.2.1 x_1.2.1 * dl x.2.2 x_1.2.2) * C x_1.1 x_1.2.1 x_1.2.2 = ∑ i, ∑ j, KI i j * (C i * (C j)ᵀ).trace
  all_goals simp [Fintype.sum_prod_type, dl_eq, trace, Matrix.mul_apply, mul_sum]
  --> ⊢ ∑ x, ∑ x_1, ∑ x_2, ∑ x_3, C x x_1 x_2 * KI x x_3 * C x_3 x_1 x_2 = ∑ x, ∑ j, ∑ x_1, ∑ i, KI x j * (C x x_1 i * C j x_1 i)
  all_goals refine sum_congr rfl fun i _ => ?_
  --> i : I;  x✝ : i ∈ univ
  --> ⊢ ∑ x, ∑ x_1, ∑ x_2, C i x x_1 * KI i x_2 * C x_2 x x_1 = ∑ j, ∑ x, ∑ i_1, KI i j * (C i x i_1 * C j x i_1)
  · rw [sum_comm_cycle]; congr! 3; /-> a✝² : x✝² ∈ univ;  x✝¹ : X;  a✝¹ : x✝¹ ∈ univ;  x✝ : Y;  a✝ : x✝ ∈ univ  ⊢ C i x✝¹ x✝ * KI i x✝² * C x✝² x✝¹ x✝ = KI i x✝² * (C i x✝¹ x✝ * C x✝² x✝¹ x✝) -/ ring
  --> i : I;  x✝ : i ∈ univ
  --> ⊢ ∑ x, ∑ x_1, ∑ x_2, C i x x_1 * HX x x_2 * C i x_2 x_1 = ∑ x, ∑ x', ∑ i_1, HX x x' * (C i x i_1 * C i x' i_1)
  · congr! 1; rw [sum_comm]; congr! 2; /-> x✝² : X;  a✝² : x✝² ∈ univ;  x✝¹ : X;  a✝¹ : x✝¹ ∈ univ;  x✝ : Y;  a✝ : x✝ ∈ univ  ⊢ C i x✝² x✝ * HX x✝² x✝¹ * C i x✝¹ x✝ = HX x✝² x✝¹ * (C i x✝² x✝ * C i x✝¹ x✝) -/ ring
  --> i : I;  x✝ : i ∈ univ
  --> ⊢ ∑ x, ∑ x_1, ∑ x_2, C i x x_1 * HY x_1 x_2 * C i x x_2 = ∑ x, ∑ y', ∑ i_1, HY x y' * (C i i_1 x * C i i_1 y')
  · rw [← sum_comm_cycle]; congr! 3; /-> x✝² : Y;  a✝² : x✝² ∈ univ;  x✝¹ : Y;  a✝¹ : x✝¹ ∈ univ;  x✝ : X;  a✝ : x✝ ∈ univ  ⊢ C i x✝ x✝² * HY x✝² x✝¹ * C i x✝ x✝¹ = HY x✝² x✝¹ * (C i x✝ x✝² * C i x✝ x✝¹) -/ ring

/-- Reflection positivity: a system is bounded below by the two mirrored systems. -/
theorem rp {KI : I → I → ℝ} (off : ∀ i j, i ≠ j → KI i j ≤ 0) {HX : X → X → ℝ} {HY : Y → Y → ℝ}
    (SX : I → X → Prop) (SY : I → Y → Prop)
    (hX : PD (k3 KI HX HX) fun p => SX p.1 p.2.1 ∧ SX p.1 p.2.2)
    (hY : PD (k3 KI HY HY) fun p => SY p.1 p.2.1 ∧ SY p.1 p.2.2) :
    PD (k3 KI HX HY) fun p => SX p.1 p.2.1 ∧ SY p.1 p.2.2 := by
  refine PD.of_finset univ id (fun x _ => ⟨x, mem_univ _, rfl⟩) fun f hf => ?_
  --> f : I × X × Y → ℝ;  hf : ∀ (b : I × X × Y), f b ≠ 0 → SX (id b).1 (id b).2.1 ∧ SY (id b).1 (id b).2.2
  --> ⊢ 0 ≤ ∑ i, ∑ j, f i * k3 KI HX HY (id i) (id j) * f j
  let C : I → Matrix X Y ℝ := fun i => Matrix.of fun x y => f (i, x, y)
  have h1 := hX.qf (fun p => rt (C p.1) p.2.1 p.2.2) fun p hp => by
    --> p : I × X × X;  hp : rt (C p.1) p.2.1 p.2.2 ≠ 0  ⊢ SX p.1 p.2.1 ∧ SX p.1 p.2.2
    obtain ⟨⟨y, a⟩, y', b⟩ := rt_supp _ hp
    --> y : Y;  a : C p.1 p.2.1 y ≠ 0;  y' : Y;  b : C p.1 p.2.2 y' ≠ 0
    exact ⟨(hf _ a).1, (hf _ b).1⟩
  --> h1 : 0 ≤ qf (k3 KI HX HX) fun p => rt (C p.1) p.2.1 p.2.2
  have h2 := hY.qf (fun p => rt (C p.1)ᵀ p.2.1 p.2.2) fun p hp => by
    --> p : I × Y × Y;  hp : rt (C p.1)ᵀ p.2.1 p.2.2 ≠ 0  ⊢ SY p.1 p.2.1 ∧ SY p.1 p.2.2
    obtain ⟨⟨y, a⟩, y', b⟩ := rt_supp _ hp
    --> y : X;  a : (C p.1)ᵀ p.2.1 y ≠ 0;  y' : X;  b : (C p.1)ᵀ p.2.2 y' ≠ 0
    exact ⟨(hf _ a).2, (hf _ b).2⟩
  --> h2 : 0 ≤ qf (k3 KI HY HY) fun p => rt (C p.1)ᵀ p.2.1 p.2.2
  change 0 ≤ qf (k3 KI HX HY) fun p => C p.1 p.2.1 p.2.2
  rw [qf_k3 _ _ _ fun i => rt (C i)] at h1
  --> h1 : 0 ≤ ∑ i, ∑ j, KI i j * (rt (C i) * (rt (C j))ᵀ).trace + ∑ i, ∑ x, ∑ x', HX x x' * (rt (C i) * (rt (C i))ᵀ) x x' + ∑ i, ∑ y, ∑ y', HX y y' * ((rt (C i))ᵀ * rt (C i)) y y'
  rw [qf_k3 _ _ _ fun i => rt (C i)ᵀ] at h2
  --> h2 : 0 ≤ ∑ i, ∑ j, KI i j * (rt (C i)ᵀ * (rt (C j)ᵀ)ᵀ).trace + ∑ i, ∑ x, ∑ x', HY x x' * (rt (C i)ᵀ * (rt (C i)ᵀ)ᵀ) x x' + ∑ i, ∑ y, ∑ y', HY y y' * ((rt (C i)ᵀ)ᵀ * rt (C i)ᵀ) y y'
  rw [qf_k3]
  --> ⊢ 0 ≤ ∑ i, ∑ j, KI i j * (C i * (C j)ᵀ).trace + ∑ i, ∑ x, ∑ x', HX x x' * (C i * (C i)ᵀ) x x' + ∑ i, ∑ y, ∑ y', HY y y' * ((C i)ᵀ * C i) y y'
  simp only [rt_symm, rt_sq, transpose_transpose] at h1 h2
  --> h1 : 0 ≤ ∑ x, ∑ x_1, KI x x_1 * (rt (C x) * rt (C x_1)).trace + ∑ x, ∑ x_1, ∑ x_2, HX x_1 x_2 * (C x * (C x)ᵀ) x_1 x_2 + ∑ x, ∑ x_1, ∑ x_2, HX x_1 x_2 * (C x * (C x)ᵀ) x_1 x_2
  --> h2 : 0 ≤ ∑ x, ∑ x_1, KI x x_1 * (rt (C x)ᵀ * rt (C x_1)ᵀ).trace + ∑ x, ∑ x_1, ∑ x_2, HY x_1 x_2 * ((C x)ᵀ * C x) x_1 x_2 + ∑ x, ∑ x_1, ∑ x_2, HY x_1 x_2 * ((C x)ᵀ * C x) x_1 x_2
  have : ∑ i, ∑ j, (KI i j * (rt (C i) * rt (C j)).trace + KI i j * (rt (C i)ᵀ * rt (C j)ᵀ).trace) ≤
      ∑ i, ∑ j, 2 * (KI i j * (C i * (C j)ᵀ).trace) := by
    refine sum_le_sum fun i _ => sum_le_sum fun j _ => ?_
    --> i : I;  x✝¹ : i ∈ univ;  j : I;  x✝ : j ∈ univ  ⊢ … + … ≤ 2 * (KI i j * (C i * (C j)ᵀ).trace)
    by_cases h : i = j
    --> h : i = j
    · subst h; rw [rt_sq, rt_sq, transpose_transpose, trace_mul_comm (C i)ᵀ]; /-> ⊢ KI i i * (C i * (C i)ᵀ).trace + KI i i * (C i * (C i)ᵀ).trace ≤ 2 * (KI i i * (C i * (C i)ᵀ).trace) -/ linarith
    --> h : ¬i = j
    · nlinarith [off i j h, rt_ineq (C i) (C j)]
  simp only [sum_add_distrib, ← mul_sum] at this
  --> this : ∑ x, ∑ x_1, KI x x_1 * (rt (C x) * rt (C x_1)).trace + ∑ x, ∑ x_1, KI x x_1 * (rt (C x)ᵀ * rt (C x_1)ᵀ).trace ≤ 2 * ∑ i, ∑ i_1, KI i i_1 * (C i * (C i_1)ᵀ).trace
  linarith
end Reflection

/-- The Hamiltonian of a row of heights: the one-site kernel `K` acts on each of them. -/
def Hk (K : Q → Q → ℝ) : List Q → List Q → ℝ
  | a :: u, b :: v => K a b * dl u v + dl a b * Hk K u v
  | _, _ => 0

variable (K : Q → Q → ℝ) (adj : Q → Q → Prop)

lemma Hk_append {u v : List Q} (h : u.length = v.length) (x y : List Q) :
    Hk K (u ++ x) (v ++ y) = Hk K u v * dl x y + dl u v * Hk K x y := by
  induction u generalizing v with
  --> h : [].length = v.length  ⊢ Hk K ([] ++ x) (v ++ y) = Hk K [] v * dl x y + dl [] v * Hk K x y
  | nil => cases v <;> simp_all [Hk]
  | cons a u ih =>
    --> a : Q
    --> ih : ∀ {v : List Q}, u.length = v.length → Hk K (u ++ x) (v ++ y) = Hk K u v * dl x y + dl u v * Hk K x y
    --> h : (a :: u).length = v.length
    --> ⊢ Hk K (a :: u ++ x) (v ++ y) = Hk K (a :: u) v * dl x y + dl (a :: u) v * Hk K x y
    cases v with
    --> h : (a :: u).length = [].length
    --> ⊢ Hk K (a :: u ++ x) ([] ++ y) = Hk K (a :: u) [] * dl x y + dl (a :: u) [] * Hk K x y
    | nil => simp at h
    | cons b v =>
      --> b : Q;  h : (a :: u).length = (b :: v).length
      --> ⊢ Hk K (a :: u ++ x) (b :: v ++ y) = Hk K (a :: u) (b :: v) * dl x y + dl (a :: u) (b :: v) * Hk K x y
      have h' : u.length = v.length := by simpa using h
      simp only [List.cons_append, Hk, ih h', dl_append h', dl_cons]; /-> ⊢ K a b * (dl u v * dl x y) + dl a b * (Hk K u v * dl x y + dl u v * Hk K x y) = (K a b * dl u v + dl a b * Hk K u v) * dl x y + dl a b * dl u v * Hk K x y -/ ring

lemma Hk_reverse {u v : List Q} (h : u.length = v.length) : Hk K u.reverse v.reverse = Hk K u v := by
  induction u generalizing v with
  --> h : [].length = v.length  ⊢ Hk K [].reverse v.reverse = Hk K [] v
  | nil => cases v <;> simp_all [Hk]
  | cons a u ih =>
    --> a : Q;  ih : ∀ {v : List Q}, u.length = v.length → Hk K u.reverse v.reverse = Hk K u v
    --> h : (a :: u).length = v.length  ⊢ Hk K (a :: u).reverse v.reverse = Hk K (a :: u) v
    cases v with
    --> h : (a :: u).length = [].length  ⊢ Hk K (a :: u).reverse [].reverse = Hk K (a :: u) []
    | nil => simp at h
    | cons b v =>
      --> b : Q;  h : (a :: u).length = (b :: v).length
      --> ⊢ Hk K (a :: u).reverse (b :: v).reverse = Hk K (a :: u) (b :: v)
      have h' : u.length = v.length := by simpa using h
      rw [List.reverse_cons, List.reverse_cons, Hk_append K (by simpa using h'), ih h']
      --> ⊢ Hk K u v * dl [a] [b] + dl u.reverse v.reverse * Hk K [a] [b] = Hk K (a :: u) (b :: v)
      simp [Hk, dl_cons, dl_reverse]; /-> ⊢ Hk K u v * dl a b + dl u v * K a b = K a b * dl u v + dl a b * Hk K u v -/ ring

def ip (n : ℕ) (ψ φ : List Q → ℝ) : ℝ := ∑ w ∈ W Q n, ψ w * φ w
def En (n : ℕ) (ψ : List Q → ℝ) : ℝ := ∑ u ∈ W Q n, ∑ v ∈ W Q n, ψ u * Hk K u v * ψ v
/-- The energy of the first of `n + 1` sites. -/
def loc (n : ℕ) (ψ φ : List Q → ℝ) : ℝ := ∑ a, ∑ b, K a b * ∑ w ∈ W Q n, ψ (a :: w) * φ (b :: w)

lemma En_succ (n : ℕ) (ψ : List Q → ℝ) : En K (n + 1) ψ = loc K n ψ ψ + ∑ a, En K n fun w => ψ (a :: w) := by
  simp only [En, loc, sum_W_succ, Hk, mul_add, add_mul, sum_add_distrib]
  --> ⊢ ∑ x, ∑ x_1 ∈ W Q n, ∑ x_2, ∑ x_3 ∈ W Q n, ψ (x :: x_1) * (K x x_2 * dl x_1 x_3) * ψ (x_2 :: x_3) + ∑ x, ∑ x_1 ∈ W Q n, ∑ x_2, ∑ x_3 ∈ W Q n, ψ (x :: x_1) * (dl x x_2 * Hk K x_1 x_3) * ψ (x_2 :: x_3) = ∑ a, ∑ b, K a b * ∑ w ∈ W Q n, ψ (a :: w) * ψ (b :: w) + ∑ a, ∑ x ∈ W Q n, ∑ x_1 ∈ W Q n, ψ (a :: x) * Hk K x x_1 * ψ (a :: x_1)
  congr 1
  --> ⊢ ∑ x, ∑ x_1 ∈ W Q n, ∑ x_2, ∑ x_3 ∈ W Q n, ψ (x :: x_1) * (K x x_2 * dl x_1 x_3) * ψ (x_2 :: x_3) = ∑ a, ∑ b, K a b * ∑ w ∈ W Q n, ψ (a :: w) * ψ (b :: w)
  · refine sum_congr rfl fun a _ => ?_
    --> a : Q;  x✝ : a ∈ univ
    --> ⊢ ∑ x ∈ W Q n, ∑ x_1, ∑ x_2 ∈ W Q n, ψ (a :: x) * (K a x_1 * dl x x_2) * ψ (x_1 :: x_2) = …
    rw [sum_comm]; refine sum_congr rfl fun b _ => ?_
    --> b : Q;  x✝ : b ∈ univ
    --> ⊢ ∑ x ∈ W Q n, ∑ x_1 ∈ W Q n, ψ (a :: x) * (K a b * dl x x_1) * ψ (b :: x_1) = …
    rw [mul_sum]; refine sum_congr rfl fun w hw => ?_
    --> w : List Q;  hw : w ∈ W Q n
    --> ⊢ ∑ x ∈ W Q n, ψ (a :: w) * (K a b * dl w x) * ψ (b :: x) = K a b * (ψ (a :: w) * ψ (b :: w))
    simp [dl_eq, hw]; /-> ⊢ ψ (a :: w) * K a b * ψ (b :: w) = K a b * (ψ (a :: w) * ψ (b :: w)) -/ ring
  --> ⊢ ∑ x, ∑ x_1 ∈ W Q n, ∑ x_2, ∑ x_3 ∈ W Q n, ψ (x :: x_1) * (dl x x_2 * Hk K x_1 x_3) * ψ (x_2 :: x_3) = ∑ a, ∑ x ∈ W Q n, ∑ x_1 ∈ W Q n, ψ (a :: x) * Hk K x x_1 * ψ (a :: x_1)
  · simp [dl_eq]

lemma En_rot_aux (ψ : List Q → ℝ) (n m p : ℕ) (h : m + p = n + 1) :
    ∑ u ∈ W Q p, En K m (fun w => ψ (u ++ w)) =
      ∑ j ∈ range m, loc K n (fun w => ψ (w.rotate (j + 1))) (fun w => ψ (w.rotate (j + 1))) := by
  induction m generalizing p with
  --> h : 0 + p = n + 1  ⊢ (∑ u ∈ W Q p, En K 0 fun w => ψ (u ++ w)) = ∑ j ∈ range 0, …
  | zero => simp [En, sum_W_zero, Hk]
  | succ m ih =>
    --> ih : ∀ (p : ℕ), m + p = n + 1 → (∑ u ∈ W Q p, En K m fun w => ψ (u ++ w)) = ∑ j ∈ range m, loc K n (fun w => ψ (w.rotate (j + 1))) fun w => ψ (w.rotate (j + 1))
    --> h : m + 1 + p = n + 1  ⊢ (∑ u ∈ W Q p, En K (m + 1) fun w => ψ (u ++ w)) = ∑ j ∈ range (m + 1), …
    rw [sum_range_succ, ← ih (p + 1) (by omega), sum_W_snoc, add_comm (∑ a, _)]
    --> ⊢ … = (loc K n (fun w => ψ (w.rotate (m + 1))) fun w => ψ (w.rotate (m + 1))) + ∑ a, ∑ w ∈ W Q p, En K m fun w_1 => ψ (w ++ [a] ++ w_1)
    simp only [En_succ, sum_add_distrib]
    --> ⊢ ((∑ x ∈ W Q p, loc K m (fun w => ψ (x ++ w)) fun w => ψ (x ++ w)) + ∑ x ∈ W Q p, ∑ a, En K m fun w => ψ (x ++ a :: w)) = …
    congr 1
    --> ⊢ … = loc K n (fun w => ψ (w.rotate (m + 1))) fun w => ψ (w.rotate (m + 1))
    · obtain rfl : n = m + p := by omega
      --> ⊢ … = loc K (m + p) (fun w => ψ (w.rotate (m + 1))) fun w => ψ (w.rotate (m + 1))
      unfold loc
      --> ⊢ ∑ x ∈ W Q p, ∑ a, ∑ b, K a b * ∑ w ∈ W Q m, (fun w => ψ (x ++ w)) (a :: w) * (fun w => ψ (x ++ w)) (b :: w) = ∑ a, ∑ b, K a b * ∑ w ∈ W Q (m + p), (fun w => ψ (w.rotate (m + 1))) (a :: w) * (fun w => ψ (w.rotate (m + 1))) (b :: w)
      rw [← sum_comm_cycle]
      --> ⊢ ∑ x, ∑ y, ∑ z ∈ W Q p, K x y * ∑ w ∈ W Q m, (fun w => ψ (z ++ w)) (x :: w) * (fun w => ψ (z ++ w)) (y :: w) = …
      refine sum_congr rfl fun a _ => sum_congr rfl fun b _ => ?_
      --> a : Q;  x✝¹ : a ∈ univ;  b : Q;  x✝ : b ∈ univ
      --> ⊢ ∑ z ∈ W Q p, K a b * ∑ w ∈ W Q m, (fun w => ψ (z ++ w)) (a :: w) * (fun w => ψ (z ++ w)) (b :: w) = …
      rw [← mul_sum, sum_W_add, sum_comm]
      --> ⊢ K a b * ∑ y ∈ W Q m, ∑ x ∈ W Q p, (fun w => ψ (x ++ w)) (a :: y) * (fun w => ψ (x ++ w)) (b :: y) = K a b * ∑ u ∈ W Q m, ∑ v ∈ W Q p, (fun w => ψ (w.rotate (m + 1))) (a :: (u ++ v)) * (fun w => ψ (w.rotate (m + 1))) (b :: (u ++ v))
      congr 1; refine sum_congr rfl fun v hv => sum_congr rfl fun u _ => ?_
      --> v : List Q;  hv : v ∈ W Q m;  u : List Q;  x✝ : u ∈ W Q p
      --> ⊢ (fun w => ψ (u ++ w)) (a :: v) * (fun w => ψ (u ++ w)) (b :: v) = (fun w => ψ (w.rotate (m + 1))) (a :: (v ++ u)) * (fun w => ψ (w.rotate (m + 1))) (b :: (v ++ u))
      have : ∀ a, (a :: (v ++ u)).rotate (m + 1) = u ++ a :: v := fun a => by
        --> x✝² : a✝ ∈ univ  ⊢ (a :: (v ++ u)).rotate (m + 1) = u ++ a :: v
        rw [← mem_W.1 hv]; /-> ⊢ (a :: (v ++ u)).rotate (v.length + 1) = u ++ a :: v -/ exact List.rotate_append_length_eq (a :: v) u
      simp only [this]
    --> ⊢ (∑ x ∈ W Q p, ∑ a, En K m fun w => ψ (x ++ a :: w)) = ∑ a, ∑ w ∈ W Q p, En K m fun w_1 => ψ (w ++ [a] ++ w_1)
    · rw [sum_comm]; /-> ⊢ (∑ y, ∑ x ∈ W Q p, En K m fun w => ψ (x ++ y :: w)) = ∑ a, ∑ w ∈ W Q p, En K m fun w_1 => ψ (w ++ [a] ++ w_1) -/ simp

lemma En_rot (ψ : List Q → ℝ) (n : ℕ) : En K (n + 1) ψ =
    ∑ j ∈ range (n + 1), loc K n (fun w => ψ (w.rotate (j + 1))) (fun w => ψ (w.rotate (j + 1))) := by
  simpa [sum_W_zero] using En_rot_aux K ψ n (n + 1) 0 rfl

/-- A translation-invariant state of a ring, in which neighbouring heights are adjacent. -/
structure Good (ψ : List Q → ℝ) : Prop where
  cyc : ∀ u v, ψ (u ++ v) = ψ (v ++ u)
  supp : ∀ a b w, ¬adj a b → ψ (a :: b :: w) = 0

lemma Good.rotate {adj : Q → Q → Prop} {ψ : List Q → ℝ} (h : Good adj ψ) (w : List Q) (j : ℕ) :
    ψ (w.rotate j) = ψ w := by
  rw [List.rotate_eq_drop_append_take_mod, h.cyc, List.take_append_drop]

/-- The ring of `n + 1` sites has no negative energy. -/
def RingPos (n : ℕ) : Prop := ∀ ψ, Good adj ψ → 0 ≤ loc K n ψ ψ

variable {K adj}

lemma RingPos.pd {n : ℕ} (h : RingPos K adj n) (off : ∀ a b, a ≠ b → K a b ≤ 0) :
    PD (Hk K) fun w => w.length = n + 1 ∧ Cycle.Chain adj (w : Cycle Q) := by
  refine PD.of_finset (W Q (n + 1)) id (fun x hx => ⟨x, mem_W.2 hx.1, rfl⟩) fun ψ hψ => ?_
  --> ψ : List Q → ℝ;  hψ : ∀ (b : List Q), ψ b ≠ 0 → (id b).length = n + 1 ∧ Cycle.Chain adj ↑(id b)
  --> ⊢ 0 ≤ ∑ i ∈ W Q (n + 1), ∑ j ∈ W Q (n + 1), ψ i * Hk K (id i) (id j) * ψ j
  change 0 ≤ En K (n + 1) ψ
  let φ : List Q → ℝ := fun w => √(∑ j ∈ range w.length, ψ (w.rotate (j + 1)) ^ 2)
  have h1 : ∀ w, φ (w.rotate 1) = φ w := by
    intro w
    --> w : List Q
    have e := sum_range_succ' (fun j => ψ (w.rotate (j + 1)) ^ 2) w.length
    --> e : ∑ k ∈ range (w.length + 1), ψ (w.rotate (k + 1)) ^ 2 = ∑ k ∈ range w.length, ψ (w.rotate (k + 1 + 1)) ^ 2 + ψ (w.rotate (0 + 1)) ^ 2
    rw [sum_range_succ, ← List.rotate_rotate w w.length, List.rotate_length, zero_add] at e
    --> e : ∑ x ∈ range w.length, ψ (w.rotate (x + 1)) ^ 2 + ψ (w.rotate 1) ^ 2 = … + ψ (w.rotate 1) ^ 2
    simp only [φ, List.length_rotate, List.rotate_rotate, add_comm 1, add_right_cancel e]
  have h2 : ∀ j w, φ (w.rotate j) = φ w := by
    intro j w
    --> j : ℕ;  w : List Q
    induction j with
    --> ⊢ φ (w.rotate 0) = φ w
    | zero => simp
    --> ih : φ (w.rotate j) = φ w  ⊢ φ (w.rotate (j + 1)) = φ w
    | succ j ih => rw [← List.rotate_rotate, h1, ih]
  refine (h φ ⟨fun u v => ?_, fun a b w hab => ?_⟩).trans ?_
  --> u v : List Q  ⊢ φ (u ++ v) = φ (v ++ u)
  · rw [← h2 u.length, List.rotate_append_length_eq]
  --> a b : Q;  w : List Q;  hab : ¬adj a b  ⊢ φ (a :: b :: w) = 0
  · have : ∀ j, ψ ((a :: b :: w).rotate j) = 0 := by
      intro j; by_contra h0
      --> j : ℕ;  h0 : ¬ψ ((a :: b :: w).rotate j) = 0  ⊢ False
      have := (hψ _ h0).2
      --> this : Cycle.Chain adj ↑(id ((a :: b :: w).rotate j))
      rw [id, Cycle.coe_eq_coe.2 (List.IsRotated.forall _ j)] at this
      --> this : Cycle.Chain adj ↑(a :: b :: w)
      simp [hab] at this
    simp only [φ, this]; /-> ⊢ √(∑ x ∈ range (a :: b :: w).length, 0 ^ 2) = 0 -/ simp
  --> ⊢ loc K n φ φ ≤ En K (n + 1) ψ
  · rw [En_rot]; unfold loc
    --> ⊢ ∑ a, ∑ b, K a b * ∑ w ∈ W Q n, φ (a :: w) * φ (b :: w) ≤ ∑ j ∈ range (n + 1), ∑ a, ∑ b, K a b * ∑ w ∈ W Q n, (fun w => ψ (w.rotate (j + 1))) (a :: w) * (fun w => ψ (w.rotate (j + 1))) (b :: w)
    rw [← sum_comm_cycle]
    --> ⊢ … ≤ ∑ x, ∑ y, ∑ z ∈ range (n + 1), K x y * ∑ w ∈ W Q n, (fun w => ψ (w.rotate (z + 1))) (x :: w) * (fun w => ψ (w.rotate (z + 1))) (y :: w)
    refine sum_le_sum fun a _ => sum_le_sum fun b _ => ?_
    --> a : Q;  x✝¹ : a ∈ univ;  b : Q;  x✝ : b ∈ univ
    --> ⊢ … ≤ ∑ z ∈ range (n + 1), K a b * ∑ w ∈ W Q n, (fun w => ψ (w.rotate (z + 1))) (a :: w) * (fun w => ψ (w.rotate (z + 1))) (b :: w)
    rw [← mul_sum, sum_comm]
    --> ⊢ … ≤ K a b * ∑ y ∈ W Q n, ∑ x ∈ range (n + 1), (fun w => ψ (w.rotate (x + 1))) (a :: y) * (fun w => ψ (w.rotate (x + 1))) (b :: y)
    by_cases hab : a = b
    --> hab : a = b
    · subst hab; refine le_of_eq (congrArg _ (sum_congr rfl fun w hw => ?_))
      --> w : List Q;  hw : w ∈ W Q n
      --> ⊢ φ (a :: w) * φ (a :: w) = ∑ x ∈ range (n + 1), (fun w => ψ (w.rotate (x + 1))) (a :: w) * (fun w => ψ (w.rotate (x + 1))) (a :: w)
      simp only [φ]; rw [Real.mul_self_sqrt (by positivity)]
      --> ⊢ ∑ j ∈ range (a :: w).length, ψ ((a :: w).rotate (j + 1)) ^ 2 = ∑ x ∈ range (n + 1), ψ ((a :: w).rotate (x + 1)) * ψ ((a :: w).rotate (x + 1))
      simp only [List.length_cons, mem_W.1 hw, sq]
    --> hab : ¬a = b
    · refine mul_le_mul_of_nonpos_left (sum_le_sum fun w hw => ?_) (off a b hab)
      --> w : List Q;  hw : w ∈ W Q n
      --> ⊢ ∑ x ∈ range (n + 1), (fun w => ψ (w.rotate (x + 1))) (a :: w) * (fun w => ψ (w.rotate (x + 1))) (b :: w) ≤ φ (a :: w) * φ (b :: w)
      simp only [φ, List.length_cons, mem_W.1 hw]
      --> ⊢ ∑ x ∈ range (n + 1), ψ ((a :: w).rotate (x + 1)) * ψ ((b :: w).rotate (x + 1)) ≤ √(∑ x ∈ range (n + 1), ψ ((a :: w).rotate (x + 1)) ^ 2) * √(∑ x ∈ range (n + 1), ψ ((b :: w).rotate (x + 1)) ^ 2)
      exact Real.sum_mul_le_sqrt_mul_sqrt _ _ _

variable (K adj) in
/-- The open chain of `2 p + 1` heights has no energy below `-c`. -/
def Op (p : ℕ) (c : ℝ) : Prop :=
  PD (fun u v => Hk K u v + c * dl u v) fun w => w.length = 2 * p + 1 ∧ w.IsChain adj

lemma split_at {α : Type} (w : List α) (p q : ℕ) (h : w.length = p + q + 1) :
    ∃ l a r, w = l ++ a :: r ∧ l.length = p ∧ r.length = q :=
  ⟨w.take p, w[p]'(by omega), w.drop (p + 1), by simp, by simp; omega, by simp; /-> ⊢ w.length - (p + 1) = q -/ omega⟩

/-- Cutting half a ring out of the middle of a chain lowers its energy by at least half the ring's. -/
lemma Op.step (sym : ∀ a b, adj a b → adj b a) (off : ∀ a b, a ≠ b → K a b ≤ 0) {q p : ℕ} {c : ℝ}
    (hr : RingPos K adj (4 * q + 3)) (h : Op K adj p c) : Op K adj (p + q + 1) c := by
  let X := {w // w ∈ W Q (2 * q + 1)}
  let Z := {w // w ∈ W Q p}
  have : Fintype X := Finset.Subtype.fintype _
  have : Fintype Z := Finset.Subtype.fintype _
  have lX : ∀ x : X, x.1.length = 2 * q + 1 := fun x => mem_W.1 x.2
  have lZ : ∀ x : Z, x.1.length = p := fun x => mem_W.1 x.2
  have rev : ∀ l : List Q, l.IsChain adj → l.reverse.IsChain adj := fun l hl =>
    List.isChain_reverse.2 (hl.imp fun a b => sym a b)
  have aX : ∀ (x y : X) u v, Hk K (x.1 ++ u) (y.1 ++ v) = Hk K x y * dl u v + dl x y * Hk K u v :=
    fun x y u v => by rw [Hk_append K (by simp [lX]), dl_val]
  have dX : ∀ (x y : X) u v, dl (x.1 ++ u) (y.1 ++ v) = dl x y * dl u v :=
    fun x y u v => by rw [dl_append (by simp [lX]), dl_val]
  have aZ : ∀ (x y : Z) u v, Hk K (x.1.reverse ++ u) (y.1.reverse ++ v) = Hk K x y * dl u v + dl x y * Hk K u v :=
    fun x y u v => by rw [Hk_append K (by simp [lZ]), dl_reverse, dl_val, Hk_reverse K (by simp [lZ])]
  have dZ : ∀ (x y : Z) u v, dl (x.1.reverse ++ u) (y.1.reverse ++ v) = dl x y * dl u v :=
    fun x y u v => by rw [dl_append (by simp [lZ]), dl_reverse, dl_val]
  let KI : Q × Q → Q × Q → ℝ := fun i j => K i.1 j.1 * dl i.2 j.2 + dl i.1 j.1 * K i.2 j.2
  let HY : Z × Z → Z × Z → ℝ := fun i j => Hk K i.1 j.1 * dl i.2 j.2 + dl i.1 j.1 * Hk K i.2 j.2 + c * dl i j
  let SY : Q × Q → Z × Z → Prop := fun i y => (i.1 :: y.1.1).IsChain adj ∧ (i.2 :: y.2.1).IsChain adj
  have h' : PD (fun u v : Q × Z × Z => Hk K (u.2.1.1.reverse ++ u.1 :: u.2.2) (v.2.1.1.reverse ++ v.1 :: v.2.2) +
      c * dl (u.2.1.1.reverse ++ u.1 :: u.2.2) (v.2.1.1.reverse ++ v.1 :: v.2.2))
      fun u => (u.1 :: u.2.1.1).IsChain adj ∧ (u.1 :: u.2.2.1).IsChain adj := by
    refine PD.pull h (fun u => u.2.1.1.reverse ++ u.1 :: u.2.2) (fun u hu => ⟨?_, ?_⟩) fun _ _ _ _ => rfl
    --> u : Q × Z × Z;  hu : List.IsChain adj (u.1 :: ↑u.2.1) ∧ List.IsChain adj (u.1 :: ↑u.2.2)
    --> ⊢ ((↑u.2.1).reverse ++ u.1 :: ↑u.2.2).length = 2 * p + 1
    · simp [lZ]; /-> ⊢ p + (p + 1) = 2 * p + 1 -/ omega
    --> u : Q × Z × Z;  hu : List.IsChain adj (u.1 :: ↑u.2.1) ∧ List.IsChain adj (u.1 :: ↑u.2.2)
    --> ⊢ List.IsChain adj ((↑u.2.1).reverse ++ u.1 :: ↑u.2.2)
    · exact List.isChain_split.2 ⟨by simpa using rev _ hu.1, hu.2⟩
  have main := rp (KI := KI) (HX := fun x y : X => Hk K x y) (HY := HY) ?_
    (fun i x => (i.1 :: (x.1 ++ [i.2])).IsChain adj) SY ?_ ?_
  --> main : PD (k3 KI (fun x y => Hk K ↑x ↑y) HY) fun p => List.IsChain adj (p.1.1 :: (↑p.2.1 ++ [p.1.2])) ∧ SY p.1 p.2.2
  · let g : (Q × Q) × X × Z × Z → List Q := fun u => u.2.2.1.1.reverse ++ u.1.1 :: (u.2.1.1 ++ u.1.2 :: u.2.2.2)
    refine PD.of_finset univ g (fun w hw => ?_) fun f hf => ?_
    --> w : List Q;  hw : w.length = 2 * (p + q + 1) + 1 ∧ List.IsChain adj w  ⊢ ∃ b ∈ univ, g b = w
    · obtain ⟨l, a, w, rfl, hl, hw⟩ := split_at w p (2 * q + 1 + p + 1) (by omega)
      --> l : List Q;  a : Q;  hw✝ : (l ++ a :: w).length = 2 * (p + q + 1) + 1 ∧ List.IsChain adj (l ++ a :: w)
      --> hl : l.length = p;  hw : w.length = 2 * q + 1 + p + 1  ⊢ ∃ b ∈ univ, g b = l ++ a :: w
      obtain ⟨x, b, r, rfl, hx, hr⟩ := split_at w _ _ hw
      --> x : List Q;  b : Q;  r : List Q
      --> hw✝ : (l ++ a :: (x ++ b :: r)).length = 2 * (p + q + 1) + 1 ∧ List.IsChain adj (l ++ a :: (x ++ b :: r))
      --> hw : (x ++ b :: r).length = 2 * q + 1 + p + 1;  hx : x.length = 2 * q + 1;  hr : r.length = p
      --> ⊢ ∃ b_1 ∈ univ, g b_1 = l ++ a :: (x ++ b :: r)
      exact ⟨((a, b), ⟨x, mem_W.2 hx⟩, ⟨l.reverse, mem_W.2 (by simpa)⟩, ⟨r, mem_W.2 hr⟩), mem_univ _, by simp [g]⟩
    --> f : (Q × Q) × X × Z × Z → ℝ
    --> hf : ∀ (b : (Q × Q) × X × Z × Z), f b ≠ 0 → (g b).length = 2 * (p + q + 1) + 1 ∧ List.IsChain adj (g b)
    --> ⊢ 0 ≤ ∑ i, ∑ j, f i * (Hk K (g i) (g j) + c * dl (g i) (g j)) * f j
    · refine (main.qf f fun u hu => ?_).trans_eq ?_
      --> u : (Q × Q) × X × Z × Z;  hu : f u ≠ 0
      --> ⊢ List.IsChain adj (u.1.1 :: (↑u.2.1 ++ [u.1.2])) ∧ SY u.1 u.2.2
      · obtain ⟨a, b⟩ := List.isChain_split.1 (hf u hu).2
        --> a : List.IsChain adj ((↑u.2.2.1).reverse ++ [u.1.1])
        --> b : List.IsChain adj (u.1.1 :: (↑u.2.1 ++ u.1.2 :: ↑u.2.2.2))
        obtain ⟨b, d⟩ := List.isChain_cons_split.1 b
        --> b : List.IsChain adj (u.1.1 :: (↑u.2.1 ++ [u.1.2]));  d : List.IsChain adj (u.1.2 :: ↑u.2.2.2)
        exact ⟨b, by simpa using rev _ a, d⟩
      --> ⊢ qf (k3 KI (fun x y => Hk K ↑x ↑y) HY) f = ∑ i, ∑ j, f i * (Hk K (g i) (g j) + c * dl (g i) (g j)) * f j
      · refine sum_congr rfl fun ⟨⟨a, b⟩, x, l, r⟩ _ => sum_congr rfl fun ⟨⟨a', b'⟩, x', l', r'⟩ _ => ?_
        --> x✝³ : (Q × Q) × X × Z × Z;  a b : Q;  x : X;  l r : Z;  x✝² : ((a, b), x, l, r) ∈ univ
        --> x✝¹ : (Q × Q) × X × Z × Z;  a' b' : Q;  x' : X;  l' r' : Z;  x✝ : ((a', b'), x', l', r') ∈ univ
        --> ⊢ f ((a, b), x, l, r) * k3 KI (fun x y => Hk K ↑x ↑y) HY ((a, b), x, l, r) ((a', b'), x', l', r') * f ((a', b'), x', l', r') = f ((a, b), x, l, r) * (Hk K (g ((a, b), x, l, r)) (g ((a', b'), x', l', r')) + c * dl (g ((a, b), x, l, r)) (g ((a', b'), x', l', r'))) * f ((a', b'), x', l', r')
        simp only [k3, KI, HY, g, aZ, dZ, aX, dX, Hk, dl_cons, dl_prod, dl_val]; ring
  --> ⊢ ∀ (i j : Q × Q), i ≠ j → KI i j ≤ 0
  · rintro ⟨a, b⟩ ⟨a', b'⟩ hne
    --> a b a' b' : Q;  hne : (a, b) ≠ (a', b')  ⊢ KI (a, b) (a', b') ≤ 0
    by_cases ha : a = a' <;> by_cases hb : b = b' <;> simp [KI, dl_eq, ha, hb] at hne ⊢
    --> ha : a = a';  hb : ¬b = b';  hne : True  ⊢ K b b' ≤ 0
    exacts [off _ _ hb, off _ _ ha]
  --> ⊢ PD (k3 KI (fun x y => Hk K ↑x ↑y) fun x y => Hk K ↑x ↑y) fun p => List.IsChain adj (p.1.1 :: (↑p.2.1 ++ [p.1.2])) ∧ List.IsChain adj (p.1.1 :: (↑p.2.2 ++ [p.1.2]))
  · refine (hr.pd off).pull (fun u => u.1.1 :: (u.2.1.1 ++ u.1.2 :: u.2.2.1.reverse)) (fun u hu => ⟨?_, ?_⟩) ?_
    --> u : (Q × Q) × X × X
    --> hu : List.IsChain adj (u.1.1 :: (↑u.2.1 ++ [u.1.2])) ∧ List.IsChain adj (u.1.1 :: (↑u.2.2 ++ [u.1.2]))
    --> ⊢ (u.1.1 :: (↑u.2.1 ++ u.1.2 :: (↑u.2.2).reverse)).length = 4 * q + 3 + 1
    · simp [lX]; /-> ⊢ 2 * q + 1 + (2 * q + 1 + 1) = 4 * q + 3 -/ omega
    --> u : (Q × Q) × X × X
    --> hu : List.IsChain adj (u.1.1 :: (↑u.2.1 ++ [u.1.2])) ∧ List.IsChain adj (u.1.1 :: (↑u.2.2 ++ [u.1.2]))
    --> ⊢ Cycle.Chain adj ↑(u.1.1 :: (↑u.2.1 ++ u.1.2 :: (↑u.2.2).reverse))
    · rw [Cycle.chain_coe_cons, List.append_assoc, List.cons_append]
      --> ⊢ List.IsChain adj (u.1.1 :: (↑u.2.1 ++ u.1.2 :: ((↑u.2.2).reverse ++ [u.1.1])))
      exact List.isChain_cons_split.2 ⟨hu.1, by simpa using rev _ hu.2⟩
    --> ⊢ ∀ (x y : (Q × Q) × X × X), List.IsChain adj (x.1.1 :: (↑x.2.1 ++ [x.1.2])) ∧ List.IsChain adj (x.1.1 :: (↑x.2.2 ++ [x.1.2])) → List.IsChain adj (y.1.1 :: (↑y.2.1 ++ [y.1.2])) ∧ List.IsChain adj (y.1.1 :: (↑y.2.2 ++ [y.1.2])) → k3 KI (fun x y => Hk K ↑x ↑y) (fun x y => Hk K ↑x ↑y) x y = Hk K (x.1.1 :: (↑x.2.1 ++ x.1.2 :: (↑x.2.2).reverse)) (y.1.1 :: (↑y.2.1 ++ y.1.2 :: (↑y.2.2).reverse))
    · rintro ⟨⟨a, b⟩, x, y⟩ ⟨⟨a', b'⟩, x', y'⟩ _ _
      --> a b : Q;  x y : X;  a' b' : Q;  x' y' : X
      --> a✝¹ : List.IsChain adj (((a, b), x, y).1.1 :: (↑((a, b), x, y).2.1 ++ [((a, b), x, y).1.2])) ∧ List.IsChain adj (((a, b), x, y).1.1 :: (↑((a, b), x, y).2.2 ++ [((a, b), x, y).1.2]))
      --> a✝ : List.IsChain adj (((a', b'), x', y').1.1 :: (↑((a', b'), x', y').2.1 ++ [((a', b'), x', y').1.2])) ∧ List.IsChain adj (((a', b'), x', y').1.1 :: (↑((a', b'), x', y').2.2 ++ [((a', b'), x', y').1.2]))
      --> ⊢ k3 KI (fun x y => Hk K ↑x ↑y) (fun x y => Hk K ↑x ↑y) ((a, b), x, y) ((a', b'), x', y') = Hk K (((a, b), x, y).1.1 :: (↑((a, b), x, y).2.1 ++ ((a, b), x, y).1.2 :: (↑((a, b), x, y).2.2).reverse)) (((a', b'), x', y').1.1 :: (↑((a', b'), x', y').2.1 ++ ((a', b'), x', y').1.2 :: (↑((a', b'), x', y').2.2).reverse))
      simp only [k3, KI, aX, dX, Hk, dl_cons, dl_prod, dl_val, dl_reverse,
        Hk_reverse K ((lX y).trans (lX y').symm)]; /-> ⊢ (K a a' * dl b b' + dl a a' * K b b') * dl x x' * dl y y' + dl a a' * dl b b' * Hk K ↑x ↑x' * dl y y' + dl a a' * dl b b' * dl x x' * Hk K ↑y ↑y' = K a a' * (dl x x' * (dl b b' * dl y y')) + dl a a' * (Hk K ↑x ↑x' * (dl b b' * dl y y') + dl x x' * (K b b' * dl y y' + dl b b' * Hk K ↑y ↑y')) -/ ring
  --> ⊢ PD (k3 KI HY HY) fun p => SY p.1 p.2.1 ∧ SY p.1 p.2.2
  · let S : (Q × Q) × (Z × Z) × Z × Z → Prop := fun p => SY p.1 p.2.1 ∧ SY p.1 p.2.2
    have a := (h'.pull (S' := S) (fun u => (u.1.1, u.2.1.1, u.2.2.1)) (fun u hu => ⟨hu.1.1, hu.2.1⟩)
      fun _ _ _ _ => rfl).mul_dl fun u => (u.1.2, u.2.1.2, u.2.2.2)
    have b := (h'.pull (S' := S) (fun u => (u.1.2, u.2.1.2, u.2.2.2)) (fun u hu => ⟨hu.1.2, hu.2.2⟩)
      fun _ _ _ _ => rfl).mul_dl fun u => (u.1.1, u.2.1.1, u.2.2.1)
    refine (a.add b).pull id (fun _ h => h) ?_
    rintro ⟨⟨a, b⟩, ⟨l, r⟩, m, s⟩ ⟨⟨a', b'⟩, ⟨l', r'⟩, m', s'⟩ _ _
    --> a b : Q;  l r m s : Z;  a' b' : Q;  l' r' m' s' : Z
    --> a✝¹ : SY ((a, b), (l, r), m, s).1 ((a, b), (l, r), m, s).2.1 ∧ SY ((a, b), (l, r), m, s).1 ((a, b), (l, r), m, s).2.2
    --> a✝ : SY ((a', b'), (l', r'), m', s').1 ((a', b'), (l', r'), m', s').2.1 ∧ SY ((a', b'), (l', r'), m', s').1 ((a', b'), (l', r'), m', s').2.2
    --> ⊢ (long)
    simp only [id, k3, KI, HY, aZ, dZ, Hk, dl_cons, dl_prod, dl_val]; ring

/-- One ring bounds the energy per site of all open chains. -/
theorem RingPos.open (sym : ∀ a b, adj a b → adj b a) (off : ∀ a b, a ≠ b → K a b ≤ 0) {q : ℕ}
    (hr : RingPos K adj (4 * q + 3)) : ∃ c, ∀ p, Op K adj p c := by
  obtain ⟨c, hc⟩ := ((Filter.eventually_all_finset (range (q + 1))).2
    fun p _ => PD.eventually (Hk K) (W Q (2 * p + 1))).exists
  --> c : ℝ;  hc : ∀ i ∈ range (q + 1), PD (fun x y => Hk K x y + c * dl x y) fun x => x ∈ W Q (2 * i + 1)
  refine ⟨c, fun p => ?_⟩
  --> p : ℕ
  induction p using Nat.strong_induction_on with | _ p ih
  --> ih : ∀ m < p, Op K adj m c
  by_cases hp : p < q + 1
  --> hp : p < q + 1
  · exact (hc p (mem_range.2 hp)).pull id (fun w hw => mem_W.2 hw.1) fun _ _ _ _ => rfl
  --> hp : ¬p < q + 1
  · obtain ⟨r, rfl⟩ : ∃ r, p = r + q + 1 := ⟨p - q - 1, by omega⟩
    --> ⊢ Op K adj (r + q + 1) c
    exact (ih r (by omega)).step sym off hr

end Sch
end

/-! ## From spins to heights -/

noncomputable section
namespace Sch
open Finset

lemma dl_eq_ite {α : Type} {a b : α} {p : Prop} (h : a = b ↔ p) : dl a b = open Classical in if p then 1 else 0 := by
  by_cases e : p <;> simp [dl, h, e]

/-- A spin raises or lowers the height by one. -/
def st {R : Type} [CommRing R] (s : Fin 2) : R := if s = 0 then 1 else -1

section Paths
variable {R : Type} [CommRing R]

/-- The heights before each spin. -/
def hs : R → List (Fin 2) → List R
  | _, [] => []
  | k, s :: u => k :: hs (k + st s) u

/-- The height after the last spin. -/
def en : R → List (Fin 2) → R
  | k, [] => k
  | k, s :: u => en (k + st s) u

def pot (V : R → ℝ) : R → List (Fin 2) → ℝ
  | _, [] => 0
  | k, s :: u => V k + pot V (k + st s) u

def hop : List (Fin 2) → List (Fin 2) → ℝ
  | s :: t :: u, s' :: t' :: v =>
    (if s ≠ t ∧ s' = t ∧ t' = s then 1 else 0) * dl u v + dl s s' * hop (t :: u) (t' :: v)
  | _, _ => 0

def Adj (a b : R) : Prop := b = a + 1 ∨ a = b + 1

lemma Adj.symm {a b : R} (h : Adj a b) : Adj b a := Or.symm h
lemma adj_iff {a b : R} : Adj a b ↔ ∃ s, b = a + st s := by
  simp only [Adj, Fin.exists_fin_two, st]; simp; /-> ⊢ b = a + 1 ∨ a = b + 1 ↔ b = a + 1 ∨ b = a + -1 -/ grind

/-- The one-site kernel: a potential, and flips by two. -/
def Kf (V : R → ℝ) (x : ℝ) (a b : R) : ℝ := V a * dl a b - x * (dl b (a + 2) + dl a (b + 2))

@[simp] lemma hs_length (k : R) (u : List (Fin 2)) : (hs k u).length = u.length := by
  induction u generalizing k <;> simp_all [hs]

lemma hs_chain (k : R) (u : List (Fin 2)) : (hs k u).IsChain Adj := by
  induction u generalizing k with
  --> ⊢ List.IsChain Adj (hs k [])
  | nil => simp [hs]
  | cons s u ih =>
    --> s : Fin 2;  ih : ∀ (k : R), List.IsChain Adj (hs k u)  ⊢ List.IsChain Adj (hs k (s :: u))
    cases u with
    --> ih : ∀ (k : R), List.IsChain Adj (hs k [])  ⊢ List.IsChain Adj (hs k [s])
    | nil => simp [hs]
    --> t : Fin 2;  ih : ∀ (k : R), List.IsChain Adj (hs k (t :: u))  ⊢ List.IsChain Adj (hs k (s :: t :: u))
    | cons t u => exact List.isChain_cons_cons.2 ⟨adj_iff.2 ⟨s, rfl⟩, ih _⟩

lemma hs_surj (k e : R) (w : List R) (h : (k :: (w ++ [e])).IsChain Adj) : ∃ u, hs k u = k :: w ∧ en k u = e := by
  induction w generalizing k with
  | nil =>
    --> h : List.IsChain Adj (k :: ([] ++ [e]))  ⊢ ∃ u, hs k u = [k] ∧ en k u = e
    obtain ⟨s, rfl⟩ := adj_iff.1 (List.isChain_cons_cons.1 h).1
    --> s : Fin 2;  h : List.IsChain Adj (k :: ([] ++ [k + st s]))  ⊢ ∃ u, hs k u = [k] ∧ en k u = k + st s
    exact ⟨[s], rfl, rfl⟩
  | cons a w ih =>
    --> a : R;  ih : ∀ (k : R), List.IsChain Adj (k :: (w ++ [e])) → ∃ u, hs k u = k :: w ∧ en k u = e
    --> h : List.IsChain Adj (k :: (a :: w ++ [e]))  ⊢ ∃ u, hs k u = k :: a :: w ∧ en k u = e
    obtain ⟨s, rfl⟩ := adj_iff.1 (List.isChain_cons_cons.1 h).1
    --> s : Fin 2;  h : List.IsChain Adj (k :: ((k + st s) :: w ++ [e]))
    --> ⊢ ∃ u, hs k u = k :: (k + st s) :: w ∧ en k u = e
    obtain ⟨u, h1, h2⟩ := ih _ (List.isChain_cons_cons.1 h).2
    --> u : List (Fin 2);  h1 : hs (k + st s) u = (k + st s) :: w;  h2 : en (k + st s) u = e
    exact ⟨s :: u, by simp [hs, h1], h2⟩

lemma st_inj (h2 : (2 : R) ≠ 0) {s t : Fin 2} : (st s : R) = st t ↔ s = t := by
  have : (1 : R) ≠ -1 := fun h => h2 (by linear_combination h)
  fin_cases s <;> fin_cases t <;> simp [st, this, this.symm]

lemma Kf_st (h4 : (4 : R) ≠ 0) (V : R → ℝ) (x : ℝ) (k : R) {s t : Fin 2} (e : s ≠ t) :
    Kf V x (k + st s) (k + st t) = -x := by
  have a : k + 1 ≠ k + -1 := fun h => h4 (by linear_combination 2 * h)
  have b : k + -1 ≠ k + 1 + 2 := fun h => h4 (by linear_combination -h)
  have c : k + -1 + 2 = k + 1 := by ring
  fin_cases s <;> fin_cases t <;> simp [Kf, st, c, dl_ne a, dl_ne a.symm, dl_ne b] at e ⊢

lemma hs_dl (k k' : R) {u v : List (Fin 2)} (h : u.length = v.length) :
    dl (hs k u) (hs k' v) * dl (en k u) (en k' v) = dl k k' * dl u v ∨ (2 : R) = 0 := by
  refine or_iff_not_imp_right.2 fun h2 => ?_
  --> h2 : ¬2 = 0  ⊢ dl (hs k u) (hs k' v) * dl (en k u) (en k' v) = dl k k' * dl u v
  induction u generalizing v k k' with
  --> h : [].length = v.length  ⊢ dl (hs k []) (hs k' v) * dl (en k []) (en k' v) = dl k k' * dl [] v
  | nil => cases v <;> simp_all [hs, en]
  | cons s u ih =>
    --> s : Fin 2
    --> ih : ∀ (k k' : R) {v : List (Fin 2)}, u.length = v.length → dl (hs k u) (hs k' v) * dl (en k u) (en k' v) = dl k k' * dl u v
    --> h : (s :: u).length = v.length
    --> ⊢ dl (hs k (s :: u)) (hs k' v) * dl (en k (s :: u)) (en k' v) = dl k k' * dl (s :: u) v
    cases v with
    --> h : (s :: u).length = [].length
    --> ⊢ dl (hs k (s :: u)) (hs k' []) * dl (en k (s :: u)) (en k' []) = dl k k' * dl (s :: u) []
    | nil => simp at h
    | cons t v =>
      --> t : Fin 2;  h : (s :: u).length = (t :: v).length
      --> ⊢ dl (hs k (s :: u)) (hs k' (t :: v)) * dl (en k (s :: u)) (en k' (t :: v)) = dl k k' * dl (s :: u) (t :: v)
      simp only [hs, en, dl_cons, mul_assoc, ih _ _ (Nat.succ.inj h)]
      --> ⊢ dl k k' * (dl (k + st s) (k' + st t) * dl u v) = dl k k' * (dl s t * dl u v)
      by_cases e : k = k'
      --> e : k = k'
      · subst e; congr 2; refine dl_congr ?_
        --> ⊢ k + st s = k + st t ↔ s = t
        simp [st_inj h2]
      --> e : ¬k = k'
      · simp [dl_ne e]

/-- The Hamiltonian on spins, starting from the height `k`. -/
def Tk (V : R → ℝ) (x : ℝ) (k : R) (u v : List (Fin 2)) : ℝ := pot V k u * dl u v - x * hop u v

lemma hs_Hk (h4 : (4 : R) ≠ 0) (V : R → ℝ) (x : ℝ) (k : R) {u v : List (Fin 2)} (h : u.length = v.length) :
    Hk (Kf V x) (hs k u) (hs k v) * dl (en k u) (en k v) = Tk V x k u v := by
  have h2 : (2 : R) ≠ 0 := fun h => h4 (by linear_combination 2 * h)
  have rec' : ∀ (k k' : R) s t (u v : List (Fin 2)), u.length = v.length →
      Hk (Kf V x) (hs k (s :: u)) (hs k' (t :: v)) * dl (en k (s :: u)) (en k' (t :: v)) =
      Kf V x k k' * (dl (k + st s) (k' + st t) * dl u v) + dl k k' *
        (Hk (Kf V x) (hs (k + st s) u) (hs (k' + st t) v) * dl (en (k + st s) u) (en (k' + st t) v)) := by
    intro k k' s t u v h
    --> h✝ : u✝.length = v✝.length;  k' : R;  s t : Fin 2
    rw [← (hs_dl _ _ h).resolve_right h2]; simp only [hs, en, Hk]; /-> ⊢ (Kf V x k k' * dl (hs (k + st s) u) (hs (k' + st t) v) + dl k k' * …) * … = Kf V x k k' * (dl (hs (k + st s) u) (hs (k' + st t) v) * dl (en (k + st s) u) (en (k' + st t) v)) + dl k k' * (Hk (Kf V x) (hs (k + st s) u) (hs (k' + st t) v) * dl (en (k + st s) u) (en (k' + st t) v)) -/ ring
  have kk : ∀ k : R, Kf V x k k = V k := fun k => by simp [Kf, dl, h2]
  induction u generalizing v k with
  --> h : [].length = v.length  ⊢ Hk (Kf V x) (hs k []) (hs k v) * dl (en k []) (en k v) = Tk V x k [] v
  | nil => cases v <;> simp [hs, Hk, Tk, pot, hop]
  | cons s u ih =>
    --> s : Fin 2
    --> ih : ∀ (k : R) {v : List (Fin 2)}, u.length = v.length → Hk (Kf V x) (hs k u) (hs k v) * dl (en k u) (en k v) = Tk V x k u v
    --> h : (s :: u).length = v.length
    --> ⊢ Hk (Kf V x) (hs k (s :: u)) (hs k v) * dl (en k (s :: u)) (en k v) = Tk V x k (s :: u) v
    cases v with
    --> h : (s :: u).length = [].length
    --> ⊢ Hk (Kf V x) (hs k (s :: u)) (hs k []) * dl (en k (s :: u)) (en k []) = Tk V x k (s :: u) []
    | nil => simp at h
    | cons t v =>
      --> t : Fin 2;  h : (s :: u).length = (t :: v).length
      --> ⊢ Hk (Kf V x) (hs k (s :: u)) (hs k (t :: v)) * dl (en k (s :: u)) (en k (t :: v)) = Tk V x k (s :: u) (t :: v)
      have h' := Nat.succ.inj h
      --> h' : u.length = v.length
      rw [rec' _ _ _ _ _ _ h', kk]
      --> ⊢ V k * (dl (k + st s) (k + st t) * dl u v) + dl k k * (Hk (Kf V x) (hs (k + st s) u) (hs (k + st t) v) * dl (en (k + st s) u) (en (k + st t) v)) = Tk V x k (s :: u) (t :: v)
      by_cases e : s = t
      --> e : s = t
      · subst e; rw [ih _ h']
        --> h : (s :: u).length = (s :: v).length
        --> ⊢ V k * (dl (k + st s) (k + st s) * dl u v) + dl k k * Tk V x (k + st s) u v = Tk V x k (s :: u) (s :: v)
        have : hop (s :: u) (s :: v) = hop u v := by
          cases u <;> cases v <;> simp [hop]; /-> ih : ∀ (k : R) {v : List (Fin 2)}, (head✝¹ :: tail✝¹).length = v.length → Hk (Kf V x) (hs k (head✝¹ :: tail✝¹)) (hs k v) * dl (en k (head✝¹ :: tail✝¹)) (en k v) = Tk V x k (head✝¹ :: tail✝¹) v;  h' : (head✝¹ :: tail✝¹).length = (head✝ :: tail✝).length;  h : (s :: head✝¹ :: tail✝¹).length = (s :: head✝ :: tail✝).length  ⊢ ¬s = head✝¹ → s = head✝¹ → head✝ = s → dl tail✝¹ tail✝ = 0 -/ tauto
        simp [Tk, pot, dl_cons, this]; /-> ⊢ V k * dl u v + (pot V (k + st s) u * dl u v - x * hop u v) = (V k + pot V (k + st s) u) * dl u v - x * hop u v -/ ring
      --> e : ¬s = t
      · have ne : k + st s ≠ k + st t := by
          simpa [st_inj h2]
        match u, v, h' with
        --> x✝ : [].length = [].length
        --> ih : ∀ (k : R) {v : List (Fin 2)}, [].length = v.length → Hk (Kf V x) (hs k []) (hs k v) * dl (en k []) (en k v) = Tk V x k [] v
        --> h : [s].length = [t].length
        --> ⊢ V k * (dl (k + st s) (k + st t) * dl [] []) + dl k k * (Hk (Kf V x) (hs (k + st s) []) (hs (k + st t) []) * dl (en (k + st s) []) (en (k + st t) [])) = Tk V x k [s] [t]
        | [], [], _ => simp [Tk, hs, Hk, hop, dl_ne ne, dl_cons, dl_ne e]
        | a :: u, b :: v, h' =>
          --> h'✝ : u✝.length = v✝.length;  a b : Fin 2;  h' : (a :: u).length = (b :: v).length
          --> ih : ∀ (k : R) {v : List (Fin 2)}, (a :: u).length = v.length → Hk (Kf V x) (hs k (a :: u)) (hs k v) * dl (en k (a :: u)) (en k v) = Tk V x k (a :: u) v
          --> h : (s :: a :: u).length = (t :: b :: v).length
          --> ⊢ V k * (dl (k + st s) (k + st t) * dl (a :: u) (b :: v)) + dl k k * (Hk (Kf V x) (hs (k + st s) (a :: u)) (hs (k + st t) (b :: v)) * dl (en (k + st s) (a :: u)) (en (k + st t) (b :: v))) = Tk V x k (s :: a :: u) (t :: b :: v)
          rw [rec' _ _ _ _ _ _ (Nat.succ.inj h')]
          --> ⊢ … + dl k k * (Kf V x (k + st s) (k + st t) * (dl (k + st s + st a) (k + st t + st b) * dl u v) + dl (k + st s) (k + st t) * (Hk (Kf V x) (hs (k + st s + st a) u) (hs (k + st t + st b) v) * dl (en (k + st s + st a) u) (en (k + st t + st b) v))) = …
          have e1 : Kf V x (k + st s) (k + st t) = -x := Kf_st h4 V x k e
          have e2 : dl (k + st s + st a) (k + st t + st b) = if s ≠ a ∧ t = a ∧ b = s then 1 else 0 := by
            rw [dl_eq_ite (show k + st s + st a = k + st t + st b ↔ st s + st a - st t - st b = (0 : R) from
              ⟨fun h => by linear_combination h, fun h => by linear_combination h⟩)]
            --> ⊢ (if st s + st a - st t - st b = 0 then 1 else 0) = if s ≠ a ∧ t = a ∧ b = s then 1 else 0
            fin_cases s <;> fin_cases t <;> fin_cases a <;> fin_cases b <;> simp at e <;> norm_num [st, h2, h4]
          simp only [Tk, hop, dl_ne ne, dl_cons, dl_ne e, e1, e2, dl_self]; /-> ⊢ V k * (0 * (dl a b * dl u v)) + 1 * (-x * ((if s ≠ a ∧ t = a ∧ b = s then 1 else 0) * dl u v) + 0 * …) = pot V k (s :: a :: u) * (0 * (dl a b * dl u v)) - x * ((if s ≠ a ∧ t = a ∧ b = s then 1 else 0) * dl u v + 0 * hop (a :: u) (b :: v)) -/ ring

lemma hs_Hk_tail (h4 : (4 : R) ≠ 0) (V : R → ℝ) (x c : ℝ) (k : R) {u v : List (Fin 2)} {n : ℕ}
    (hu : u.length = n + 1) (hv : v.length = n + 1) :
    (Hk (Kf V x) (hs k u).tail (hs k v).tail + c * dl (hs k u).tail (hs k v).tail) * dl (en k u) (en k v) =
      Tk V x k u v + (c - V k) * dl u v := by
  have h2 : (2 : R) ≠ 0 := fun h => h4 (by linear_combination 2 * h)
  have kk : Kf V x k k = V k := by simp [Kf, dl, h2]
  have a := hs_Hk h4 V x k (hu.trans hv.symm)
  --> a : Hk (Kf V x) (hs k u) (hs k v) * dl (en k u) (en k v) = Tk V x k u v
  have b := (hs_dl k k (hu.trans hv.symm)).resolve_right h2
  --> b : dl (hs k u) (hs k v) * dl (en k u) (en k v) = dl k k * dl u v
  match u, v, hu, hv with
  | s :: u, t :: v, _, _ =>
    --> hu : u✝.length = n + 1;  hv : v✝.length = n + 1;  s t : Fin 2;  x✝¹ : (s :: u).length = n + 1
    --> x✝ : (t :: v).length = n + 1
    --> a : Hk (Kf V x) (hs k (s :: u)) (hs k (t :: v)) * dl (en k (s :: u)) (en k (t :: v)) = Tk V x k (s :: u) (t :: v)
    --> b : dl (hs k (s :: u)) (hs k (t :: v)) * dl (en k (s :: u)) (en k (t :: v)) = dl k k * dl (s :: u) (t :: v)
    --> ⊢ (Hk (Kf V x) (hs k (s :: u)).tail (hs k (t :: v)).tail + c * dl (hs k (s :: u)).tail (hs k (t :: v)).tail) * dl (en k (s :: u)) (en k (t :: v)) = Tk V x k (s :: u) (t :: v) + (c - V k) * dl (s :: u) (t :: v)
    simp only [hs, Hk, kk, dl_cons k, dl_self, List.tail_cons] at a b ⊢
    --> a : (V k * dl (hs (k + st s) u) (hs (k + st t) v) + 1 * Hk (Kf V x) (hs (k + st s) u) (hs (k + st t) v)) * dl (en k (s :: u)) (en k (t :: v)) = Tk V x k (s :: u) (t :: v)
    --> b : 1 * dl (hs (k + st s) u) (hs (k + st t) v) * dl (en k (s :: u)) (en k (t :: v)) = 1 * dl (s :: u) (t :: v)
    --> ⊢ (Hk (Kf V x) (hs (k + st s) u) (hs (k + st t) v) + c * dl (hs (k + st s) u) (hs (k + st t) v)) * dl (en k (s :: u)) (en k (t :: v)) = …
    linear_combination a + (c - V k) * b

lemma Tk_prefix (V : R → ℝ) (x : ℝ) (k : R) (p u v : List (Fin 2)) :
    Tk V x k (p ++ u) (p ++ v) = Tk V x (en k p) u v + pot V k p * dl u v := by
  have : ∀ s u v, hop (s :: u) (s :: v) = hop u v := by
    intro s u v; cases u <;> cases v <;> simp [hop]; /-> s head✝¹ head✝ : Fin 2  ⊢ ¬s = head✝¹ → s = head✝¹ → head✝ = s → dl tail✝¹ tail✝ = 0 -/ tauto
  induction p generalizing k with
  --> ⊢ Tk V x k ([] ++ u) ([] ++ v) = Tk V x (en k []) u v + pot V k [] * dl u v
  | nil => simp [en, pot]
  | cons s p ih =>
    --> s : Fin 2;  ih : ∀ (k : R), Tk V x k (p ++ u) (p ++ v) = Tk V x (en k p) u v + pot V k p * dl u v
    --> ⊢ Tk V x k (s :: p ++ u) (s :: p ++ v) = Tk V x (en k (s :: p)) u v + pot V k (s :: p) * dl u v
    have := ih (k + st s)
    --> this : Tk V x (k + st s) (p ++ u) (p ++ v) = Tk V x (en (k + st s) p) u v + pot V (k + st s) p * dl u v
    simp only [Tk, List.cons_append, en, pot, dl_cons, dl_append rfl, dl_self, *] at this ⊢
    --> this : pot V (k + st s) (p ++ u) * (1 * dl u v) - x * hop (p ++ u) (p ++ v) = pot V (en (k + st s) p) u * dl u v - x * hop u v + pot V (k + st s) p * dl u v
    --> ⊢ (V k + pot V (k + st s) (p ++ u)) * (1 * (1 * dl u v)) - x * hop (p ++ u) (p ++ v) = pot V (en (k + st s) p) u * dl u v - x * hop u v + (V k + pot V (k + st s) p) * dl u v
    linear_combination this

lemma Tk_suffix (V : R → ℝ) (x : ℝ) (k : R) (q : List (Fin 2)) {u v : List (Fin 2)} (h : u.length = v.length) :
    Tk V x k (u ++ q) (v ++ q) = Tk V x k u v + pot V (en k u) q * dl u v := by
  have h0 : ∀ q, hop q q = 0 := by
    intro q; induction q with
    --> ⊢ hop [] [] = 0
    | nil => simp [hop]
    --> s : Fin 2;  ih : hop q q = 0  ⊢ hop (s :: q) (s :: q) = 0
    | cons s q ih => cases q <;> simp [hop, ih]; /-> ih : hop (head✝ :: tail✝) (head✝ :: tail✝) = 0  ⊢ ¬s = head✝ → s = head✝ → ¬head✝ = s -/ tauto
  have h1 : hop (u ++ q) (v ++ q) = hop u v := by
    induction u generalizing v with
    --> h : [].length = v.length  ⊢ hop ([] ++ q) (v ++ q) = hop [] v
    | nil => cases v <;> simp_all [hop]
    | cons s u ih =>
      --> s : Fin 2;  ih : ∀ {v : List (Fin 2)}, u.length = v.length → hop (u ++ q) (v ++ q) = hop u v
      --> h : (s :: u).length = v.length  ⊢ hop (s :: u ++ q) (v ++ q) = hop (s :: u) v
      match u, v, h with
      --> t : Fin 2;  x✝ : [s].length = [t].length
      --> ih : ∀ {v : List (Fin 2)}, [].length = v.length → hop ([] ++ q) (v ++ q) = hop [] v
      --> ⊢ hop ([s] ++ q) ([t] ++ q) = hop [s] [t]
      | [], [t], _ => cases q <;> simp [hop, h0]; /-> ih : ∀ {v : List (Fin 2)}, [].length = v.length → hop ([] ++ head✝ :: tail✝) (v ++ head✝ :: tail✝) = hop [] v  ⊢ ¬s = head✝ → t = head✝ → ¬head✝ = s -/ tauto
      | a :: u, t :: b :: v, h =>
        --> h✝ : (s :: u✝).length = v✝.length;  a t b : Fin 2;  h : (s :: a :: u).length = (t :: b :: v).length
        --> ih : ∀ {v : List (Fin 2)}, (a :: u).length = v.length → hop (a :: u ++ q) (v ++ q) = hop (a :: u) v
        --> ⊢ hop (s :: a :: u ++ q) (t :: b :: v ++ q) = hop (s :: a :: u) (t :: b :: v)
        have := ih (v := b :: v) (by simpa using h)
        --> this : hop (a :: u ++ q) (b :: v ++ q) = hop (a :: u) (b :: v)
        simp only [List.cons_append] at this
        --> this : hop (a :: (u ++ q)) (b :: (v ++ q)) = hop (a :: u) (b :: v)
        simp only [List.cons_append, hop, this, dl_append (by simpa using h : u.length = v.length), dl_self, mul_one]
  have h2 : ∀ u k, pot V k (u ++ q) = pot V k u + pot V (en k u) q := by
    intro u; /-> h : u✝.length = v.length;  h1 : hop (u✝ ++ q) (v ++ q) = hop u✝ v  ⊢ ∀ (k : R), pot V k (u ++ q) = pot V k u + pot V (en k u) q -/ induction u <;> simp_all [pot, en, add_assoc]
  simp only [Tk, h1, h2, dl_append h, dl_self]; /-> ⊢ (pot V k u + pot V (en k u) q) * (dl u v * 1) - x * hop u v = pot V k u * dl u v - x * hop u v + pot V (en k u) q * dl u v -/ ring
end Paths

/-- The signs that make the hopping negative. -/
def sg : ℝ → List (Fin 2) → ℝ
  | _, [] => 1
  | σ, s :: u => (if s = 0 then σ else 1) * sg (-σ) u

lemma sg_sq {σ : ℝ} (h : σ * σ = 1) (u : List (Fin 2)) : sg σ u * sg σ u = 1 := by
  induction u generalizing σ with
  --> ⊢ sg σ [] * sg σ [] = 1
  | nil => simp [sg]
  | cons s u ih =>
    --> s : Fin 2;  ih : ∀ {σ : ℝ}, σ * σ = 1 → sg σ u * sg σ u = 1  ⊢ sg σ (s :: u) * sg σ (s :: u) = 1
    rw [sg, mul_mul_mul_comm, ih (by simpa using h)]; /-> ⊢ ((if s = 0 then σ else 1) * if s = 0 then σ else 1) * 1 = 1 -/ split_ifs <;> simp [h]

lemma sg_dl {σ : ℝ} (h : σ * σ = 1) (u v : List (Fin 2)) : sg σ u * sg σ v * dl u v = dl u v := by
  by_cases e : u = v
  --> e : u = v
  · simp [e, sg_sq h]
  --> e : ¬u = v
  · simp [dl_ne e]

lemma sg_hop {σ : ℝ} (h : σ * σ = 1) (u v : List (Fin 2)) : sg σ u * sg σ v * hop u v = -hop u v := by
  fun_induction hop u v generalizing σ with
  | case1 s t u s' t' v ih =>
    --> s t s' t' : Fin 2
    --> ih : ∀ {σ : ℝ}, σ * σ = 1 → sg σ (t :: u) * sg σ (t' :: v) * hop (t :: u) (t' :: v) = -hop (t :: u) (t' :: v)
    --> ⊢ sg σ (s :: t :: u) * sg σ (s' :: t' :: v) * ((if s ≠ t ∧ s' = t ∧ t' = s then 1 else 0) * dl u v + dl s s' * hop (t :: u) (t' :: v)) = -((if s ≠ t ∧ s' = t ∧ t' = s then 1 else 0) * dl u v + dl s s' * hop (t :: u) (t' :: v))
    have a := ih (σ := -σ) (by simpa using h)
    --> a : sg (-σ) (t :: u) * sg (-σ) (t' :: v) * hop (t :: u) (t' :: v) = -hop (t :: u) (t' :: v)
    have b := sg_dl h u v
    --> b : sg σ u * sg σ v * dl u v = dl u v
    rw [mul_add, neg_add]; congr 1
    --> ⊢ … * (… * dl u v) = -(… * dl u v)
    · split_ifs with c
      --> c : s ≠ t ∧ s' = t ∧ t' = s
      --> ⊢ sg σ (s :: t :: u) * sg σ (s' :: t' :: v) * (1 * dl u v) = -(1 * dl u v)
      · obtain ⟨c, rfl, rfl⟩ := c
        --> ih : ∀ {σ : ℝ}, σ * σ = 1 → sg σ (s' :: u) * sg σ (t' :: v) * hop (s' :: u) (t' :: v) = -hop (s' :: u) (t' :: v)
        --> a : sg (-σ) (s' :: u) * sg (-σ) (t' :: v) * hop (s' :: u) (t' :: v) = -hop (s' :: u) (t' :: v)
        --> c : t' ≠ s'  ⊢ sg σ (t' :: s' :: u) * sg σ (s' :: t' :: v) * (1 * dl u v) = -(1 * dl u v)
        fin_cases s' <;> fin_cases t' <;> simp [sg] at c ⊢ <;> grind
      --> c : ¬(s ≠ t ∧ s' = t ∧ t' = s)
      --> ⊢ sg σ (s :: t :: u) * sg σ (s' :: t' :: v) * (0 * dl u v) = -(0 * dl u v)
      · simp
    --> ⊢ … * (dl s s' * hop (t :: u) (t' :: v)) = -(dl s s' * hop (t :: u) (t' :: v))
    · by_cases e : s = s'
      --> e : s = s'
      · subst e; rw [sg, sg.eq_2 σ s]; /-> ⊢ (if s = 0 then σ else 1) * sg (-σ) (t :: u) * ((if s = 0 then σ else 1) * sg (-σ) (t' :: v)) * (dl s s * hop (t :: u) (t' :: v)) = -(dl s s * hop (t :: u) (t' :: v)) -/ split_ifs <;> grind
      --> e : ¬s = s'
      · simp [dl_ne e]
  --> x✝ : ∀ (s t : Fin 2) (u : List (Fin 2)) (s' t' : Fin 2) (v : List (Fin 2)), t✝ = s :: t :: u → x✝¹ = s' :: t' :: v → False
  --> ⊢ sg σ t✝ * sg σ x✝¹ * 0 = -0
  | case2 => simp

/-- The amplitudes for neighbouring spins to swap. -/
def hopF {L : ℕ} (s t : Fin L → Fin 2) : ℝ := ∑ x : Fin L, ∑ y : Fin L, if y.val = x.val + 1 then
  (if s x ≠ s y ∧ t x = s y ∧ t y = s x then 1 else 0) * (if ∀ z, z ≠ x → z ≠ y → s z = t z then 1 else 0) else 0

lemma hopF_eq {L : ℕ} (s t : Fin L → Fin 2) : hopF s t = hop (List.ofFn s) (List.ofFn t) := by
  induction L with
  --> s t : Fin 0 → Fin 2
  | zero => simp [hopF, hop]
  | succ L ih =>
    --> ih : ∀ (s t : Fin L → Fin 2), hopF s t = hop (List.ofFn s) (List.ofFn t);  s t : Fin (L + 1) → Fin 2
    cases L with
    --> ih : ∀ (s t : Fin 0 → Fin 2), hopF s t = hop (List.ofFn s) (List.ofFn t);  s t : Fin (0 + 1) → Fin 2
    | zero => simp [hopF, hop]
    | succ L =>
      --> ih : ∀ (s t : Fin (L + 1) → Fin 2), hopF s t = hop (List.ofFn s) (List.ofFn t)
      --> s t : Fin (L + 1 + 1) → Fin 2
      have := ih (fun i => s i.succ) (fun i => t i.succ)
      --> this : (hopF (fun i => s i.succ) fun i => t i.succ) = hop (List.ofFn fun i => s i.succ) (List.ofFn fun i => t i.succ)
      simp only [List.ofFn_succ] at this ⊢
      --> this : … = hop (s (Fin.succ 0) :: List.ofFn fun i => s i.succ.succ) (t (Fin.succ 0) :: List.ofFn fun i => t i.succ.succ)
      --> ⊢ hopF s t = hop (s 0 :: s (Fin.succ 0) :: List.ofFn fun i => s i.succ.succ) (t 0 :: t (Fin.succ 0) :: List.ofFn fun i => t i.succ.succ)
      rw [hop, ← this, hopF, Fin.sum_univ_succ]
      congr 1
      --> ⊢ (∑ y, if ↑y = ↑0 + 1 then (if s 0 ≠ s y ∧ t 0 = s y ∧ t y = s 0 then 1 else 0) * if ∀ (z : Fin (L + 1 + 1)), z ≠ 0 → z ≠ y → s z = t z then 1 else 0 else 0) = (if s 0 ≠ s (Fin.succ 0) ∧ t 0 = s (Fin.succ 0) ∧ t (Fin.succ 0) = s 0 then 1 else 0) * dl (List.ofFn fun i => s i.succ.succ) (List.ofFn fun i => t i.succ.succ)
      · have one : ∀ y : Fin (L + 1 + 1), y.val = (0 : Fin (L + 1 + 1)).val + 1 ↔ y = Fin.succ 0 := fun y => by
          --> y : Fin (L + 1 + 1)  ⊢ ↑y = ↑0 + 1 ↔ y = Fin.succ 0
          simp [Fin.ext_iff]
        simp only [one, sum_ite_eq', mem_univ, if_true, dl_eq]
        --> ⊢ (… * if ∀ (z : Fin (L + 1 + 1)), z ≠ 0 → z ≠ Fin.succ 0 → s z = t z then 1 else 0) = (if s 0 ≠ s (Fin.succ 0) ∧ t 0 = s (Fin.succ 0) ∧ t (Fin.succ 0) = s 0 then 1 else 0) * if (List.ofFn fun i => s i.succ.succ) = List.ofFn fun i => t i.succ.succ then 1 else 0
        congr 2
        --> ⊢ (∀ (z : Fin (L + 1 + 1)), z ≠ 0 → z ≠ Fin.succ 0 → s z = t z) = ((List.ofFn fun i => s i.succ.succ) = List.ofFn fun i => t i.succ.succ)
        simp only [Fin.forall_fin_succ, List.ofFn_inj, funext_iff]; /-> ⊢ ((0 ≠ 0 → 0 ≠ Fin.succ 0 → s 0 = t 0) ∧ (Fin.succ 0 ≠ 0 → Fin.succ 0 ≠ Fin.succ 0 → s (Fin.succ 0) = t (Fin.succ 0)) ∧ ∀ (i : Fin L), i.succ.succ ≠ 0 → i.succ.succ ≠ Fin.succ 0 → s i.succ.succ = t i.succ.succ) = ∀ (x : Fin L), s x.succ.succ = t x.succ.succ -/ simp [Fin.succ_succ_ne_one]
      --> ⊢ (∑ i, ∑ y, if ↑y = ↑i.succ + 1 then (if s i.succ ≠ s y ∧ t i.succ = s y ∧ t y = s i.succ then 1 else 0) * if ∀ (z : Fin (L + 1 + 1)), z ≠ i.succ → z ≠ y → s z = t z then 1 else 0 else 0) = dl (s 0) (t 0) * hopF (fun i => s i.succ) fun i => t i.succ
      · rw [hopF, mul_sum]; refine sum_congr rfl fun x _ => ?_
        --> x : Fin (L + 1);  x✝ : x ∈ univ
        --> ⊢ (∑ y, if ↑y = ↑x.succ + 1 then (if s x.succ ≠ s y ∧ t x.succ = s y ∧ t y = s x.succ then 1 else 0) * if ∀ (z : Fin (L + 1 + 1)), z ≠ x.succ → z ≠ y → s z = t z then 1 else 0 else 0) = dl (s 0) (t 0) * ∑ y, if ↑y = ↑x + 1 then (if s x.succ ≠ s y.succ ∧ t x.succ = s y.succ ∧ t y.succ = s x.succ then 1 else 0) * if ∀ (z : Fin (L + 1)), z ≠ x → z ≠ y → s z.succ = t z.succ then 1 else 0 else 0
        rw [Fin.sum_univ_succ, if_neg (by simp), zero_add, mul_sum]; refine sum_congr rfl fun y _ => ?_
        --> y : Fin (L + 1);  x✝ : y ∈ univ
        --> ⊢ (if ↑y.succ = ↑x.succ + 1 then … * if ∀ (z : Fin (L + 1 + 1)), z ≠ x.succ → z ≠ y.succ → s z = t z then 1 else 0 else 0) = dl (s 0) (t 0) * if ↑y = ↑x + 1 then (if s x.succ ≠ s y.succ ∧ t x.succ = s y.succ ∧ t y.succ = s x.succ then 1 else 0) * … else 0
        simp only [Fin.forall_fin_succ (n := L + 1)]
        --> ⊢ (if ↑y.succ = ↑x.succ + 1 then … * if (0 ≠ x.succ → 0 ≠ y.succ → s 0 = t 0) ∧ ∀ (i : Fin (L + 1)), i.succ ≠ x.succ → i.succ ≠ y.succ → s i.succ = t i.succ then 1 else 0 else 0) = …
        by_cases e : s 0 = t 0 <;> simp [dl_eq, e, (Fin.succ_ne_zero _).symm]

lemma spin_mul {L : ℕ} (a : Fin 3) {x y : Fin L} (h : x ≠ y) (s t : Fin L → Fin 2) :
    (spin a x * spin a y) s t =
      if ∀ z, z ≠ x → z ≠ y → s z = t z then spinMatrix a (s x) (t x) * spinMatrix a (s y) (t y) else 0 := by
  rw [Matrix.mul_apply, sum_eq_single (Function.update s x (t x))]
  --> ⊢ spin a x s (Function.update s x (t x)) * spin a y (Function.update s x (t x)) t = …
  · simp only [spin, Matrix.of_apply, Function.update_self, Function.update_of_ne h.symm]
    --> ⊢ ((if ∀ (y : Fin L), y ≠ x → s y = Function.update s x (t x) y then spinMatrix a (s x) (t x) else 0) * if ∀ (y_1 : Fin L), y_1 ≠ y → Function.update s x (t x) y_1 = t y_1 then spinMatrix a (s y) (t y) else 0) = …
    rw [if_pos fun z hz => by simp [hz], mul_ite, mul_zero]
    --> ⊢ (if … then … else 0) = if ∀ (z : Fin L), z ≠ x → z ≠ y → s z = t z then spinMatrix a (s x) (t x) * spinMatrix a (s y) (t y) else 0
    refine if_congr ⟨fun H z a b => by simpa [a] using H z b, fun H z b => ?_⟩ rfl rfl
    --> H : ∀ (z : Fin L), z ≠ x → z ≠ y → s z = t z;  z : Fin L;  b : z ≠ y
    --> ⊢ Function.update s x (t x) z = t z
    by_cases a : z = x <;> simp [a, H z, b]
  --> ⊢ ∀ b ∈ univ, b ≠ Function.update s x (t x) → spin a x s b * spin a y b t = 0
  · intro u _ hu
    --> u : Fin L → Fin 2;  a✝ : u ∈ univ;  hu : u ≠ Function.update s x (t x)
    --> ⊢ spin a x s u * spin a y u t = 0
    simp only [spin, Matrix.of_apply]
    --> ⊢ ((if ∀ (y : Fin L), y ≠ x → s y = u y then spinMatrix a (s x) (u x) else 0) * if ∀ (y_1 : Fin L), y_1 ≠ y → u y_1 = t y_1 then spinMatrix a (u y) (t y) else 0) = 0
    split_ifs with p q <;> try simp
    --> p : ∀ (y : Fin L), y ≠ x → s y = u y;  q : ∀ (y_1 : Fin L), y_1 ≠ y → u y_1 = t y_1
    --> ⊢ spinMatrix a (s x) (u x) = 0 ∨ spinMatrix a (u y) (t y) = 0
    refine absurd (funext fun z => ?_) hu
    --> z : Fin L  ⊢ u z = Function.update s x (t x) z
    by_cases a : z = x
    --> a : z = x
    · simp [a, q x h]
    --> a : ¬z = x
    · simp [a, p z a]
  --> ⊢ Function.update s x (t x) ∉ univ → spin a x s (Function.update s x (t x)) * spin a y (Function.update s x (t x)) t = 0
  · simp

/-- The electric field at the height `k`, less the background. -/
def fld (k : ℤ) : ℝ := ((k + 1) / 2 : ℤ)
def sgn (k : ℤ) : ℝ := if k % 2 = 0 then 1 else -1
/-- The potential of a link: its electric energy, and its share of the rest energy. -/
def Vt (μ ℓ : ℝ) (k : ℤ) : ℝ := (ℓ + fld k) ^ 2 - 2 * μ * fld k * sgn k
def bd (μ ℓ : ℝ) (k : ℤ) : ℝ := (ℓ + fld k) ^ 2 - μ * fld k * sgn k
def qq {L : ℕ} (σ : ℝ) (s : Fin L → Fin 2) (x : Fin L) : ℝ := st (s x) / 2 + σ * (-1) ^ x.val / 2

lemma diag_eq (μ ℓ : ℝ) {L : ℕ} (k : ℤ) (s : Fin L → Fin 2) :
    ∑ x, (μ * qq (sgn k) s x ^ 2 + (ℓ + fld k + ∑ y, if y ≤ x then qq (sgn k) s y else 0) ^ 2) =
      pot (Vt μ ℓ) k (List.ofFn s) + bd μ ℓ (en k (List.ofFn s)) - bd μ ℓ k := by
  induction L generalizing k with
  --> s : Fin 0 → Fin 2
  | zero => simp [pot, en]
  | succ L ih =>
    --> ih : ∀ (k : ℤ) (s : Fin L → Fin 2), ∑ x, (μ * qq (sgn k) s x ^ 2 + (ℓ + fld k + ∑ y, if y ≤ x then qq (sgn k) s y else 0) ^ 2) = pot (Vt μ ℓ) k (List.ofFn s) + bd μ ℓ (en k (List.ofFn s)) - bd μ ℓ k
    --> s : Fin (L + 1) → Fin 2
    have h1 : sgn (k + st (s 0)) = -sgn k := by unfold sgn st; /-> ⊢ (if (k + if s 0 = 0 then 1 else -1) % 2 = 0 then 1 else -1) = -if k % 2 = 0 then 1 else -1 -/ split_ifs <;> first | omega | simp
    have h2 : fld (k + st (s 0)) = fld k + qq (sgn k) s 0 := by
      have : (k + st (s 0) + 1) / 2 * 2 = (k + 1) / 2 * 2 + st (s 0) + if k % 2 = 0 then 1 else -1 := by
        unfold st; /-> ⊢ ((k + if s 0 = 0 then 1 else -1) + 1) / 2 * 2 = ((k + 1) / 2 * 2 + if s 0 = 0 then 1 else -1) + if k % 2 = 0 then 1 else -1 -/ split_ifs <;> omega
      have := congrArg (Int.cast (R := ℝ)) this
      --> this : ↑((k + st (s 0) + 1) / 2 * 2) = ↑((k + 1) / 2 * 2 + st (s 0) + if k % 2 = 0 then 1 else -1)
      simp only [fld, qq, sgn, Fin.val_zero, pow_zero, mul_one]
      --> ⊢ ↑((k + st (s 0) + 1) / 2) = ↑((k + 1) / 2) + (st (s 0) / 2 + (if k % 2 = 0 then 1 else -1) / 2)
      generalize (k + st (s 0) + 1) / 2 = a at this ⊢
      --> a : ℤ;  this : ↑(a * 2) = ↑((k + 1) / 2 * 2 + st (s 0) + if k % 2 = 0 then 1 else -1)
      --> ⊢ ↑a = ↑((k + 1) / 2) + (st (s 0) / 2 + (if k % 2 = 0 then 1 else -1) / 2)
      unfold st at this ⊢; push_cast at this; /-> this : ↑a * 2 = (↑((k + 1) / 2) * 2 + if s 0 = 0 then 1 else -1) + if k % 2 = 0 then 1 else -1  ⊢ ↑a = ↑((k + 1) / 2) + ((if s 0 = 0 then 1 else -1) / 2 + (if k % 2 = 0 then 1 else -1) / 2) -/ linarith
    have h3 : ∀ x, qq (sgn k) s (Fin.succ x) = qq (sgn (k + st (s 0))) (fun i => s i.succ) x := by
      intro x; /-> x : Fin L -/ simp [qq, h1, pow_succ]
    have h4 : qq (sgn k) s 0 ^ 2 = sgn k * qq (sgn k) s 0 := by unfold qq sgn st; /-> ⊢ ((if s 0 = 0 then 1 else -1) / 2 + (if k % 2 = 0 then 1 else -1) * (-1) ^ ↑0 / 2) ^ 2 = (if k % 2 = 0 then 1 else -1) * ((if s 0 = 0 then 1 else -1) / 2 + (if k % 2 = 0 then 1 else -1) * (-1) ^ ↑0 / 2) -/ split_ifs <;> norm_num
    have := ih (k + st (s 0)) fun i => s i.succ
    --> this : ∑ x, (μ * qq (sgn (k + st (s 0))) (fun i => s i.succ) x ^ 2 + (ℓ + fld (k + st (s 0)) + ∑ y, if y ≤ x then qq (sgn (k + st (s 0))) (fun i => s i.succ) y else 0) ^ 2) = pot (Vt μ ℓ) (k + st (s 0)) (List.ofFn fun i => s i.succ) + bd μ ℓ (en (k + st (s 0)) (List.ofFn fun i => s i.succ)) - bd μ ℓ (k + st (s 0))
    simp only [Fin.sum_univ_succ, Fin.zero_le, if_true, Fin.succ_le_succ_iff, h3, Fin.le_zero_iff, Fin.succ_ne_zero,
      if_false, sum_const_zero, List.ofFn_succ, pot, en]
    --> ⊢ μ * qq (sgn k) s 0 ^ 2 + (ℓ + fld k + (qq (sgn k) s 0 + 0)) ^ 2 + ∑ x, (μ * qq (sgn (k + st (s 0))) (fun i => s i.succ) x ^ 2 + (ℓ + fld k + (qq (sgn k) s 0 + ∑ x_1, if x_1 ≤ x then qq (sgn (k + st (s 0))) (fun i => s i.succ) x_1 else 0)) ^ 2) = Vt μ ℓ k + pot (Vt μ ℓ) (k + st (s 0)) (List.ofFn fun i => s i.succ) + bd μ ℓ (en (k + st (s 0)) (List.ofFn fun i => s i.succ)) - bd μ ℓ k
    simp only [h2, add_assoc] at this ⊢
    --> this : ∑ x, (… + (ℓ + (fld k + (qq (sgn k) s 0 + …))) ^ 2) = …
    --> ⊢ μ * qq (sgn k) s 0 ^ 2 + ((ℓ + (fld k + (qq (sgn k) s 0 + 0))) ^ 2 + ∑ x, (… + (ℓ + (fld k + …)) ^ 2)) = Vt μ ℓ k + (… + …) - bd μ ℓ k
    rw [this, bd.eq_1 μ ℓ (k + _), bd.eq_1 μ ℓ k, Vt, h1, h2, h4]; /-> ⊢ μ * (sgn k * qq (sgn k) s 0) + (… + (… + … - ((ℓ + (fld k + qq (sgn k) s 0)) ^ 2 - μ * (fld k + qq (sgn k) s 0) * -sgn k))) = (ℓ + fld k) ^ 2 - 2 * μ * fld k * sgn k + (pot (Vt μ ℓ) (k + st (s 0)) (List.ofFn fun i => s i.succ) + bd μ ℓ (en (k + st (s 0)) (List.ofFn fun i => s i.succ))) - ((ℓ + fld k) ^ 2 - μ * fld k * sgn k) -/ ring

lemma ham_apply (L : ℕ) (ℓ : ℝ) (s t : Fin L → Fin 2) : hamiltonian L ℓ s t =
    ((sg 1 (List.ofFn s) * sg 1 (List.ofFn t) * (Tk (Vt mass ℓ) hopping 0 (List.ofFn s) (List.ofFn t) +
      (bd mass ℓ (en 0 (List.ofFn s)) - bd mass ℓ 0) * dl (List.ofFn s) (List.ofFn t)) : ℝ) : ℂ) := by
  have hc : ∀ x : Fin L, charge x = Matrix.diagonal fun s => ((qq 1 s x : ℝ) : ℂ) := by
    intro x; ext s t
    --> x : Fin L  ⊢ charge x s t = Matrix.diagonal (fun s => ↑(qq 1 s x)) s t
    by_cases e : s = t
    --> e : s = t
    · subst e; simp [charge, spin, qq, st]
      --> ⊢ spinMatrix 2 (s x) (s x) = ↑(if s x = 0 then 1 else -1) / 2
      generalize s x = a; /-> a : Fin 2  ⊢ spinMatrix 2 a a = ↑(if a = 0 then 1 else -1) / 2 -/ fin_cases a <;> simp [spinMatrix]
    --> e : ¬s = t
    · simp [charge, spin, e]
      --> ⊢ (∀ (y : Fin L), ¬y = x → s y = t y) → spinMatrix 2 (s x) (t x) = 0
      intro h
      --> h : ∀ (y : Fin L), ¬y = x → s y = t y
      have : s x ≠ t x := fun h' => e (funext fun z => by by_cases a : z = x <;> simp [a, h', h])
      generalize s x = a, t x = b at this
      --> a b : Fin 2;  this : a ≠ b  ⊢ spinMatrix 2 a b = 0
      fin_cases a <;> fin_cases b <;> simp [spinMatrix] at this ⊢
  have he : ∀ x : Fin L, electricField ℓ x =
      Matrix.diagonal fun s => ((ℓ + ∑ y, if y ≤ x then qq 1 s y else 0 : ℝ) : ℂ) := by
    intro x; ext s t
    --> x : Fin L
    --> ⊢ electricField ℓ x s t = Matrix.diagonal (fun s => ↑(ℓ + ∑ y, if y ≤ x then qq 1 s y else 0)) s t
    simp only [← sum_filter, filter_ge_eq_Iic]
    --> ⊢ electricField ℓ x s t = Matrix.diagonal (fun s => ↑(ℓ + ∑ x ≤ x, qq 1 s x)) s t
    by_cases e : s = t <;> simp [electricField, hc, Matrix.sum_apply, e]
  have hh : ∑ x : Fin L, (∑ y : Fin L, if y.val = x.val + 1 then
      (2 * hopping) • (spin 0 x * spin 0 y + spin 1 x * spin 1 y) else 0 : Operator (Fin L)) s t =
      ((hopping * hopF s t : ℝ) : ℂ) := by
    simp only [hopF, mul_sum, Complex.ofReal_sum, Matrix.sum_apply]
    --> ⊢ ∑ x, ∑ c, (if ↑c = ↑x + 1 then (2 * hopping) • (spin 0 x * spin 0 c + spin 1 x * spin 1 c) else 0) s t = ∑ x, ∑ i, ↑(hopping * if ↑i = ↑x + 1 then (if s x ≠ s i ∧ t x = s i ∧ t i = s x then 1 else 0) * if ∀ (z : Fin L), z ≠ x → z ≠ i → s z = t z then 1 else 0 else 0)
    refine sum_congr rfl fun x _ => sum_congr rfl fun y _ => ?_
    --> x : Fin L;  x✝¹ : x ∈ univ;  y : Fin L;  x✝ : y ∈ univ
    --> ⊢ (if ↑y = ↑x + 1 then (2 * hopping) • (spin 0 x * spin 0 y + spin 1 x * spin 1 y) else 0) s t = ↑(hopping * if ↑y = ↑x + 1 then (if s x ≠ s y ∧ t x = s y ∧ t y = s x then 1 else 0) * if ∀ (z : Fin L), z ≠ x → z ≠ y → s z = t z then 1 else 0 else 0)
    by_cases h : y.val = x.val + 1
    --> h : ↑y = ↑x + 1
    · have ne : x ≠ y := by rintro rfl; /-> h : ↑x = ↑x + 1  ⊢ False -/ omega
      simp only [if_pos h, Matrix.smul_apply, Matrix.add_apply, spin_mul _ ne]
      --> ⊢ (2 * hopping) • ((if … then spinMatrix 0 (s x) (t x) * spinMatrix 0 (s y) (t y) else 0) + if ∀ (z : Fin L), z ≠ x → z ≠ y → s z = t z then spinMatrix 1 (s x) (t x) * spinMatrix 1 (s y) (t y) else 0) = ↑(hopping * ((if s x ≠ s y ∧ t x = s y ∧ t y = s x then 1 else 0) * if ∀ (z : Fin L), z ≠ x → z ≠ y → s z = t z then 1 else 0))
      by_cases c : ∀ z, z ≠ x → z ≠ y → s z = t z
      --> c : ∀ (z : Fin L), z ≠ x → z ≠ y → s z = t z
      · simp only [if_pos c]
        --> ⊢ (2 * hopping) • (… + …) = ↑(hopping * (… * 1))
        generalize s x = a, t x = b, s y = c, t y = d
        --> a b c d : Fin 2
        --> ⊢ (2 * hopping) • (spinMatrix 0 a b * spinMatrix 0 c d + spinMatrix 1 a b * spinMatrix 1 c d) = ↑(hopping * ((if a ≠ c ∧ b = c ∧ d = a then 1 else 0) * 1))
        fin_cases a <;> fin_cases b <;> fin_cases c <;> fin_cases d <;> simp [spinMatrix, Complex.ext_iff] <;> ring_nf
      --> c : ¬∀ (z : Fin L), z ≠ x → z ≠ y → s z = t z
      · simp only [if_neg c]; /-> ⊢ (2 * hopping) • (0 + 0) = ↑(hopping * ((if s x ≠ s y ∧ t x = s y ∧ t y = s x then 1 else 0) * 0)) -/ simp
    --> h : ¬↑y = ↑x + 1
    · simp [h]
  have hd := diag_eq mass ℓ 0 s
  --> hd : ∑ x, (mass * qq (sgn 0) s x ^ 2 + (ℓ + fld 0 + ∑ y, if y ≤ x then qq (sgn 0) s y else 0) ^ 2) = pot (Vt mass ℓ) 0 (List.ofFn s) + bd mass ℓ (en 0 (List.ofFn s)) - bd mass ℓ 0
  rw [show sgn 0 = 1 by simp [sgn], show fld 0 = 0 by simp [fld], add_zero] at hd
  --> hd : ∑ x, (mass * qq 1 s x ^ 2 + (ℓ + ∑ y, if y ≤ x then qq 1 s y else 0) ^ 2) = …
  have : hamiltonian L ℓ s t = (((∑ x, (mass * qq 1 s x ^ 2 + (ℓ + ∑ y, if y ≤ x then qq 1 s y else 0) ^ 2)) *
      dl (List.ofFn s) (List.ofFn t) : ℝ) : ℂ) + ((hopping * hopF s t : ℝ) : ℂ) := by
    rw [← hh, hamiltonian, sum_add_distrib, Matrix.add_apply, Matrix.sum_apply, Matrix.sum_apply]
    --> ⊢ ∑ c, (mass • charge c ^ 2 + electricField ℓ c ^ 2) s t + ∑ c, (∑ y, if ↑y = ↑c + 1 then (2 * hopping) • (spin 0 c * spin 0 y + spin 1 c * spin 1 y) else 0) s t = … + ∑ x, (∑ y, if ↑y = ↑x + 1 then (2 * hopping) • (spin 0 x * spin 0 y + spin 1 x * spin 1 y) else 0) s t
    congr 1
    --> ⊢ ∑ c, (mass • charge c ^ 2 + electricField ℓ c ^ 2) s t = ↑((∑ x, (mass * qq 1 s x ^ 2 + (ℓ + ∑ y, if y ≤ x then qq 1 s y else 0) ^ 2)) * dl (List.ofFn s) (List.ofFn t))
    by_cases e : s = t <;> simp [hc, he, Matrix.diagonal_pow, e, dl_eq]
  rw [this, hd, hopF_eq, ← Complex.ofReal_add]; congr 1
  --> ⊢ (pot (Vt mass ℓ) 0 (List.ofFn s) + bd mass ℓ (en 0 (List.ofFn s)) - bd mass ℓ 0) * dl (List.ofFn s) (List.ofFn t) + hopping * hop (List.ofFn s) (List.ofFn t) = … * …
  have a := sg_dl (one_mul 1) (List.ofFn s) (List.ofFn t)
  --> a : sg 1 (List.ofFn s) * sg 1 (List.ofFn t) * dl (List.ofFn s) (List.ofFn t) = dl (List.ofFn s) (List.ofFn t)
  have b := sg_hop (one_mul 1) (List.ofFn s) (List.ofFn t)
  --> b : sg 1 (List.ofFn s) * sg 1 (List.ofFn t) * hop (List.ofFn s) (List.ofFn t) = -hop (List.ofFn s) (List.ofFn t)
  unfold Tk
  --> ⊢ … = … * (pot (Vt mass ℓ) 0 (List.ofFn s) * dl (List.ofFn s) (List.ofFn t) - hopping * hop (List.ofFn s) (List.ofFn t) + …)
  linear_combination (-(pot (Vt mass ℓ) 0 (List.ofFn s) + bd mass ℓ (en 0 (List.ofFn s)) - bd mass ℓ 0)) * a + hopping * b

/-- The Hamiltonian less `E`, after the change of signs. -/
def Full (ℓ E : ℝ) (u v : List (Fin 2)) : ℝ :=
  Tk (Vt mass ℓ) hopping 0 u v + (bd mass ℓ (en 0 u) - bd mass ℓ 0 - E) * dl u v

lemma mean_eq (L : ℕ) (ℓ E : ℝ) (ψ : (Fin L → Fin 2) → ℂ) :
    mean (hamiltonian L ℓ) ψ - E * ∑ s, ‖ψ s‖ ^ 2 =
      qf (fun s t => Full ℓ E (List.ofFn s) (List.ofFn t)) (fun s => sg 1 (List.ofFn s) * (ψ s).re) +
      qf (fun s t => Full ℓ E (List.ofFn s) (List.ofFn t)) (fun s => sg 1 (List.ofFn s) * (ψ s).im) := by
  have : ∀ s, ‖ψ s‖ ^ 2 = ∑ t, sg 1 (List.ofFn s) * sg 1 (List.ofFn t) * dl (List.ofFn s) (List.ofFn t) *
      ((ψ s).re * (ψ t).re + (ψ s).im * (ψ t).im) := by
    intro s; simp only [sg_dl (one_mul 1)]; /-> s : Fin L → Fin 2  ⊢ ‖ψ s‖ ^ 2 = ∑ x, dl (List.ofFn s) (List.ofFn x) * ((ψ s).re * (ψ x).re + (ψ s).im * (ψ x).im) -/ simp [dl_eq, Complex.sq_norm, Complex.normSq_apply]
  simp only [this, mean, qf, dotProduct, Matrix.mulVec, mul_sum, Complex.re_sum, ← sum_add_distrib, ← sum_sub_distrib]
  refine sum_congr rfl fun s _ => sum_congr rfl fun t _ => ?_
  --> s : Fin L → Fin 2;  x✝¹ : s ∈ univ;  t : Fin L → Fin 2;  x✝ : t ∈ univ
  --> ⊢ (star ψ s * (hamiltonian L ℓ s t * ψ t)).re - E * (sg 1 (List.ofFn s) * sg 1 (List.ofFn t) * dl (List.ofFn s) (List.ofFn t) * ((ψ s).re * (ψ t).re + (ψ s).im * (ψ t).im)) = sg 1 (List.ofFn s) * (ψ s).re * … * (sg 1 (List.ofFn t) * (ψ t).re) + sg 1 (List.ofFn s) * (ψ s).im * … * (sg 1 (List.ofFn t) * (ψ t).im)
  simp only [ham_apply, Full, Complex.mul_re, Complex.mul_im, Complex.ofReal_re, Complex.ofReal_im, Pi.star_apply,
    Complex.star_def, Complex.conj_re, Complex.conj_im]
  ring

lemma mean_ge {L : ℕ} {ℓ E : ℝ} (h : PD (Full ℓ E) (·.length = L)) (ψ) (hψ : IsState ψ) :
    E ≤ mean (hamiltonian L ℓ) ψ := by
  have := mean_eq L ℓ E ψ
  --> this : mean (hamiltonian L ℓ) ψ - E * ∑ s, ‖ψ s‖ ^ 2 = (qf (fun s t => Full ℓ E (List.ofFn s) (List.ofFn t)) fun s => sg 1 (List.ofFn s) * (ψ s).re) + qf (fun s t => Full ℓ E (List.ofFn s) (List.ofFn t)) fun s => sg 1 (List.ofFn s) * (ψ s).im
  have p : ∀ f, 0 ≤ qf (fun s t : Fin L → Fin 2 => Full ℓ E (List.ofFn s) (List.ofFn t)) f :=
    fun f => h _ univ List.ofFn f (by simp)
  rw [hψ] at this
  --> this : mean (hamiltonian L ℓ) ψ - E * 1 = …
  linarith [p fun s => sg 1 (List.ofFn s) * (ψ s).re, p fun s => sg 1 (List.ofFn s) * (ψ s).im]

lemma pd_of_mean_ge {L : ℕ} {ℓ E : ℝ} (h : ∀ ψ, IsState ψ → E ≤ mean (hamiltonian L ℓ) ψ) :
    PD (Full ℓ E) (·.length = L) := by
  refine PD.of_finset univ (List.ofFn (n := L)) (by rintro u rfl; exact ⟨u.get, by simp⟩) fun f _ => ?_
  --> f : (Fin L → Fin 2) → ℝ;  x✝ : ∀ (b : Fin L → Fin 2), f b ≠ 0 → (List.ofFn b).length = L
  --> ⊢ 0 ≤ ∑ i, ∑ j, f i * Full ℓ E (List.ofFn i) (List.ofFn j) * f j
  by_cases h0 : ∑ s, f s ^ 2 = 0
  --> h0 : ∑ s, f s ^ 2 = 0
  · have : ∀ s, f s = 0 := fun s => by simpa using (sum_eq_zero_iff_of_nonneg fun s _ => sq_nonneg (f s)).1 h0 s (mem_univ s)
    simp [this]
  --> h0 : ¬∑ s, f s ^ 2 = 0
  have hp : 0 < ∑ s, f s ^ 2 := lt_of_le_of_ne (by positivity) (Ne.symm h0)
  obtain ⟨c, hc⟩ : ∃ c : ℝ, c ^ 2 = (∑ s, f s ^ 2)⁻¹ := ⟨√_, Real.sq_sqrt (by positivity)⟩
  let ψ : (Fin L → Fin 2) → ℂ := fun s => (sg 1 (List.ofFn s) * (c * f s) : ℝ)
  have hψ : IsState ψ := by
    simp only [IsState, ψ, Complex.norm_real, Real.norm_eq_abs, sq_abs, mul_pow, sq (sg _ _), sg_sq (one_mul 1), one_mul,
      ← mul_sum, hc, inv_mul_cancel₀ h0]
  have e := mean_eq L ℓ E ψ
  --> e : mean (hamiltonian L ℓ) ψ - E * ∑ s, ‖ψ s‖ ^ 2 = (qf (fun s t => Full ℓ E (List.ofFn s) (List.ofFn t)) fun s => sg 1 (List.ofFn s) * (ψ s).re) + qf (fun s t => Full ℓ E (List.ofFn s) (List.ofFn t)) fun s => sg 1 (List.ofFn s) * (ψ s).im
  have := sub_nonneg.2 (h ψ hψ)
  --> this : 0 ≤ mean (hamiltonian L ℓ) ψ - E
  rw [hψ, mul_one] at e
  --> e : mean (hamiltonian L ℓ) ψ - E = …
  rw [e] at this
  --> this : 0 ≤ (qf (fun s t => Full ℓ E (List.ofFn s) (List.ofFn t)) fun s => sg 1 (List.ofFn s) * (ψ s).re) + qf (fun s t => Full ℓ E (List.ofFn s) (List.ofFn t)) fun s => sg 1 (List.ofFn s) * (ψ s).im
  simp only [ψ, Complex.ofReal_re, Complex.ofReal_im, ← mul_assoc (sg _ _) (sg _ _), sg_sq (one_mul 1), qf, mul_zero,
    sum_const_zero, add_zero] at this
  --> this : 0 ≤ ∑ x, ∑ x_1, 1 * (c * f x) * Full ℓ E (List.ofFn x) (List.ofFn x_1) * (1 * (c * f x_1))
  refine nonneg_of_mul_nonneg_right (this.trans_eq ?_) (hc ▸ inv_pos.2 hp)
  --> ⊢ ∑ x, ∑ x_1, 1 * (c * f x) * Full ℓ E (List.ofFn x) (List.ofFn x_1) * (1 * (c * f x_1)) = c ^ 2 * …
  simp only [mul_sum]; congr! 2; /-> x✝¹ : Fin L → Fin 2;  a✝¹ : x✝¹ ∈ univ;  x✝ : Fin L → Fin 2;  a✝ : x✝ ∈ univ  ⊢ 1 * (c * f x✝¹) * Full ℓ E (List.ofFn x✝¹) (List.ofFn x✝) * (1 * (c * f x✝)) = c ^ 2 * (f x✝¹ * Full ℓ E (List.ofFn x✝¹) (List.ofFn x✝) * f x✝) -/ ring

lemma PD.diag {α : Type} {S : α → Prop} (d : α → ℝ) (h : ∀ x, S x → 0 ≤ d x) : PD (fun x y => d x * dl x y) S := by
  have : PD (fun x y => √(d x) * √(d y)) S := by
    intro ι s g f _
    --> ι : Type;  s : Finset ι;  g : ι → α;  f : ι → ℝ;  a✝ : ∀ i ∈ s, f i ≠ 0 → S (g i)
    --> ⊢ 0 ≤ ∑ i ∈ s, ∑ j ∈ s, f i * (fun x y => √(d x) * √(d y)) (g i) (g j) * f j
    refine (mul_self_nonneg (∑ i ∈ s, f i * √(d (g i)))).trans_eq ?_
    --> ⊢ (∑ i ∈ s, f i * √(d (g i))) * ∑ i ∈ s, f i * √(d (g i)) = …
    rw [sum_mul_sum]; congr! 2; /-> x✝¹ : ι;  a✝¹ : x✝¹ ∈ s;  x✝ : ι;  a✝ : x✝ ∈ s  ⊢ f x✝¹ * √(d (g x✝¹)) * (f x✝ * √(d (g x✝))) = f x✝¹ * (fun x y => √(d x) * √(d y)) (g x✝¹) (g x✝) * f x✝ -/ ring
  refine (this.mul_dl id).pull id (fun _ h => h) fun x y hx _ => ?_
  --> x y : α;  hx : S x;  x✝ : S y
  --> ⊢ d x * dl x y = √(d (id x)) * √(d (id y)) * dl (id (id x)) (id (id y))
  by_cases e : x = y
  --> e : x = y
  · subst e; /-> ⊢ d x * dl x x = √(d (id x)) * √(d (id x)) * dl (id (id x)) (id (id x)) -/ simp [Real.mul_self_sqrt (h x hx)]
  --> e : ¬x = y
  · simp [dl_ne e]

/-- The energy per site is at least `e`. -/
def Lower (ℓ e : ℝ) : Prop := ∃ c : ℝ, ∀ᶠ n : ℕ in Filter.atTop, ∀ ψ, IsState ψ → 2 * n * e - c ≤ mean (hamiltonian (2 * n) ℓ) ψ
/-- The energy per site is at most `e`. -/
def Upper (ℓ e : ℝ) : Prop := ∃ c : ℝ, ∀ᶠ n : ℕ in Filter.atTop, ∃ ψ, IsState ψ ∧ mean (hamiltonian (2 * n) ℓ) ψ < 2 * n * e + c

variable {Q : Type} [CommRing Q] [Fintype Q] [DecidableEq Q]

lemma Kf_off (V : Q → ℝ) {x : ℝ} (hx : 0 ≤ x) (a b : Q) (h : a ≠ b) : Kf V x a b ≤ 0 := by
  have := mul_nonneg hx (add_nonneg (dl_nonneg b (a + 2)) (dl_nonneg a (b + 2)))
  --> this : 0 ≤ x * (dl b (a + 2) + dl a (b + 2))
  simpa [Kf, dl_ne h]

theorem lower_of_ring (h4 : (4 : Q) ≠ 0) (hx : 0 ≤ hopping) {V : Q → ℝ} {ℓ e : ℝ} {q : ℕ} (z : Q)
    (hV : ∀ k : ℤ, V (z + k) ≤ Vt mass ℓ k - e) (hr : RingPos (Kf V hopping) Adj (4 * q + 3)) : Lower ℓ e := by
  obtain ⟨c, hc⟩ := hr.open (fun _ _ => Adj.symm) (Kf_off V hx)
  --> c : ℝ;  hc : ∀ (p : ℕ), Op (Kf V hopping) (fun x x_1 => Adj x x_1) p c
  have hp : ∀ (u : List (Fin 2)) (k : ℤ), pot V (z + k) u + u.length * e ≤ pot (Vt mass ℓ) k u := by
    intro u; induction u with
    --> ⊢ ∀ (k : ℤ), pot V (z + ↑k) [] + ↑[].length * e ≤ pot (Vt mass ℓ) k []
    | nil => simp [pot]
    | cons s u ih =>
      --> s : Fin 2;  u : List (Fin 2);  ih : ∀ (k : ℤ), pot V (z + ↑k) u + ↑u.length * e ≤ pot (Vt mass ℓ) k u
      --> ⊢ ∀ (k : ℤ), pot V (z + ↑k) (s :: u) + ↑(s :: u).length * e ≤ pot (Vt mass ℓ) k (s :: u)
      intro k
      --> k : ℤ
      have := ih (k + st s)
      --> this : pot V (z + ↑(k + st s)) u + ↑u.length * e ≤ pot (Vt mass ℓ) (k + st s) u
      rw [show ((k + st s : ℤ) : Q) = k + st s by simp [st], ← add_assoc] at this
      --> this : pot V (z + ↑k + st s) u + ↑u.length * e ≤ pot (Vt mass ℓ) (k + st s) u
      simp only [pot, List.length_cons]; push_cast; /-> ⊢ V (z + ↑k) + pot V (z + ↑k + st s) u + (↑u.length + 1) * e ≤ Vt mass ℓ k + pot (Vt mass ℓ) (k + st s) u -/ linarith [hV k]
  have hb : ∀ k, -(mass ^ 2 + ℓ ^ 2) ≤ bd mass ℓ k := by
    intro k; unfold bd sgn; split_ifs
    --> k : ℤ;  h✝ : k % 2 = 0  ⊢ -(mass ^ 2 + ℓ ^ 2) ≤ (ℓ + fld k) ^ 2 - mass * fld k * 1
    · nlinarith [sq_nonneg (ℓ + fld k - mass / 2), sq_nonneg (ℓ + mass / 2), sq_nonneg mass]
    --> k : ℤ;  h✝ : ¬k % 2 = 0  ⊢ -(mass ^ 2 + ℓ ^ 2) ≤ (ℓ + fld k) ^ 2 - mass * fld k * -1
    · nlinarith [sq_nonneg (ℓ + fld k + mass / 2), sq_nonneg (ℓ - mass / 2), sq_nonneg mass]
  refine ⟨c - V z + bd mass ℓ 0 + (mass ^ 2 + ℓ ^ 2), Filter.eventually_atTop.2 ⟨1, fun n hn => mean_ge ?_⟩⟩
  --> n : ℕ;  hn : 1 ≤ n
  --> ⊢ PD (Full ℓ (2 * ↑n * e - (c - V z + bd mass ℓ 0 + (mass ^ 2 + ℓ ^ 2)))) fun x => x.length = 2 * n
  obtain ⟨p, rfl⟩ := Nat.exists_eq_add_of_le' hn
  --> p : ℕ;  hn : 1 ≤ p + 1
  --> ⊢ PD (Full ℓ (2 * ↑(p + 1) * e - (c - V z + bd mass ℓ 0 + (mass ^ 2 + ℓ ^ 2)))) fun x => x.length = 2 * (p + 1)
  have a := (PD.pull (S' := (·.length = 2 * (p + 1))) (hc p) (fun u => (hs z u).tail)
    (fun u hu => ⟨by simp; omega, (hs_chain _ _).tail⟩) fun _ _ _ _ => rfl).mul_dl (en z)
  --> a : PD (fun x y => (Hk (Kf V hopping) (hs z x).tail (hs z y).tail + c * dl (hs z x).tail (hs z y).tail) * dl (en z x) (en z y)) fun x => x.length = 2 * (p + 1)
  have b := PD.diag (S := (·.length = 2 * (p + 1))) (fun u => pot (Vt mass ℓ) 0 u - pot V z u - u.length * e +
    bd mass ℓ (en 0 u) + (mass ^ 2 + ℓ ^ 2)) fun u _ => by
      --> u : List (Fin 2);  x✝ : u.length = 2 * (p + 1)
      --> ⊢ 0 ≤ pot (Vt mass ℓ) 0 u - pot V z u - ↑u.length * e + bd mass ℓ (en 0 u) + (mass ^ 2 + ℓ ^ 2)
      have := hp u 0
      --> this : pot V (z + ↑0) u + ↑u.length * e ≤ pot (Vt mass ℓ) 0 u
      rw [Int.cast_zero, add_zero] at this; /-> this : pot V z u + ↑u.length * e ≤ pot (Vt mass ℓ) 0 u -/ linarith [hb (en 0 u)]
  --> b : PD (fun x y => (pot (Vt mass ℓ) 0 x - pot V z x - ↑x.length * e + bd mass ℓ (en 0 x) + (mass ^ 2 + ℓ ^ 2)) * dl x y) fun x => x.length = 2 * (p + 1)
  refine (a.add b).pull id (fun _ h => h) fun u v hu hv => ?_
  --> u v : List (Fin 2);  hu : u.length = 2 * (p + 1);  hv : v.length = 2 * (p + 1)
  --> ⊢ Full ℓ … u v = (Hk (Kf V hopping) (hs z (id u)).tail (hs z (id v)).tail + c * dl (hs z (id u)).tail (hs z (id v)).tail) * dl (en z (id u)) (en z (id v)) + (pot (Vt mass ℓ) 0 (id u) - pot V z (id u) - ↑(id u).length * e + bd mass ℓ (en 0 (id u)) + (mass ^ 2 + ℓ ^ 2)) * dl (id u) (id v)
  simp only [id]
  --> ⊢ … = (Hk (Kf V hopping) (hs z u).tail (hs z v).tail + c * dl (hs z u).tail (hs z v).tail) * dl (en z u) (en z v) + (pot (Vt mass ℓ) 0 u - pot V z u - ↑u.length * e + bd mass ℓ (en 0 u) + (mass ^ 2 + ℓ ^ 2)) * dl u v
  rw [hs_Hk_tail (n := 2 * p + 1) h4 V _ _ _ hu hv, hu]
  --> ⊢ … = Tk V hopping z u v + (c - V z) * dl u v + (pot (Vt mass ℓ) 0 u - pot V z u - ↑(2 * (p + 1)) * e + bd mass ℓ (en 0 u) + (mass ^ 2 + ℓ ^ 2)) * dl u v
  simp only [Full, Tk]; push_cast; /-> ⊢ pot (Vt mass ℓ) 0 u * dl u v - hopping * hop u v + (bd mass ℓ (en 0 u) - bd mass ℓ 0 - (2 * (↑p + 1) * e - …)) * dl u v = pot V z u * dl u v - hopping * hop u v + (c - V z) * dl u v + (pot (Vt mass ℓ) 0 u - pot V z u - 2 * (↑p + 1) * e + bd mass ℓ (en 0 u) + (mass ^ 2 + ℓ ^ 2)) * dl u v -/ ring

lemma Good.chain {adj : Q → Q → Prop} {ψ : List Q → ℝ} (h : Good adj ψ) {a : Q} {w : List Q} (hw : w ≠ [])
    (h0 : ψ (a :: w) ≠ 0) : (a :: (w ++ [a])).IsChain adj := by
  have key : ∀ w, ψ w ≠ 0 → w.IsChain adj := by
    intro w h0
    --> hw : w✝ ≠ [];  h0✝ : ψ (a :: w✝) ≠ 0;  h0 : ψ w ≠ 0
    refine List.isChain_iff_forall_rel_of_append_cons_cons.2 fun a b u v e => ?_
    --> h0✝ : ψ (a✝ :: w✝) ≠ 0;  b : Q;  u v : List Q;  e : w = u ++ a :: b :: v  ⊢ adj a b
    by_contra n
    --> n : ¬adj a b  ⊢ False
    exact h0 (by rw [e, h.cyc]; /-> ⊢ ψ (a :: b :: v ++ u) = 0 -/ exact h.supp _ _ _ n)
  obtain ⟨b, w, rfl⟩ := List.exists_cons_of_ne_nil hw
  --> b : Q;  hw : b :: w ≠ [];  h0 : ψ (a :: b :: w) ≠ 0  ⊢ List.IsChain adj (a :: (b :: w ++ [a]))
  exact List.isChain_cons_cons.2 ⟨(List.isChain_cons_cons.1 (key _ h0)).1, key (b :: w ++ [a]) (by rwa [h.cyc])⟩

theorem upper_of_ring (h4 : (4 : Q) ≠ 0) {V : Q → ℝ} {ℓ e : ℝ} (R : Q → Prop) (lift : Q → ℤ)
    (hV : ∀ a, R a → V a = Vt mass ℓ (lift a) - e) (hl : ∀ a s, R a → lift (a + st s) = lift a + st s)
    {φ : List Q → ℝ} (hφ : Good Adj φ) (hR : ∀ a w, φ (a :: w) ≠ 0 → R a)
    (hneg : ∀ᶠ n in Filter.atTop, loc (Kf V hopping) (2 * n + 1) φ φ < 0) : Upper ℓ e := by
  have path : ∀ k j : ℤ, ∃ p, en j p = j + k := by
    intro k; induction k using Int.induction_on with
    --> ⊢ ∀ (j : ℤ), ∃ p, en j p = j + 0
    | zero => exact fun j => ⟨[], by simp [en]⟩
    --> i : ℕ;  ih : ∀ (j : ℤ), ∃ p, en j p = j + ↑i  ⊢ ∀ (j : ℤ), ∃ p, en j p = j + (↑i + 1)
    | succ i ih => intro j; obtain ⟨p, h⟩ := ih (j + st 0); /-> j : ℤ;  p : List (Fin 2);  h : en (j + st 0) p = j + st 0 + ↑i -/ exact ⟨0 :: p, by rw [en, h]; simp [st]; /-> ⊢ j + 1 + ↑i = j + (↑i + 1) -/ ring⟩
    --> i : ℕ;  ih : ∀ (j : ℤ), ∃ p, en j p = j + -↑i  ⊢ ∀ (j : ℤ), ∃ p, en j p = j + (-↑i - 1)
    | pred i ih => intro j; obtain ⟨p, h⟩ := ih (j + st 1); /-> j : ℤ;  p : List (Fin 2);  h : en (j + st 1) p = j + st 1 + -↑i -/ exact ⟨1 :: p, by rw [en, h]; simp [st]; /-> ⊢ j + -1 + -↑i = j + (-↑i - 1) -/ ring⟩
  choose p hp using fun a => path (lift a) 0
  --> p : Q → List (Fin 2);  hp : ∀ (a : Q), en 0 (p a) = 0 + lift a
  obtain ⟨P, hP⟩ := Finite.exists_le fun a => (p a).length
  --> P : ℕ;  hP : ∀ (i : Q), (p i).length ≤ P
  let q : Q → List (Fin 2) := fun a => List.replicate (2 * P - (p a).length) 0
  let cost : Q → ℝ := fun a => pot (Vt mass ℓ) 0 (p a) + pot (Vt mass ℓ) (lift a) (q a) +
    bd mass ℓ (en (lift a) (q a)) - bd mass ℓ 0 - 2 * P * e + V a
  obtain ⟨c, hc⟩ := Finite.exists_le cost
  --> c : ℝ;  hc : ∀ (i : Q), cost i ≤ c
  obtain ⟨n0, hn0⟩ := Filter.eventually_atTop.1 hneg
  --> n0 : ℕ;  hn0 : ∀ (b : ℕ), n0 ≤ b → loc (Kf V hopping) (2 * b + 1) φ φ < 0
  refine ⟨c, Filter.eventually_atTop.2 ⟨n0 + 1 + P, fun m hm => ?_⟩⟩
  --> m : ℕ;  hm : n0 + 1 + P ≤ m  ⊢ ∃ ψ, IsState ψ ∧ mean (hamiltonian (2 * m) ℓ) ψ < 2 * ↑m * e + c
  obtain ⟨n, rfl⟩ : ∃ n, m = n + 1 + P := ⟨m - 1 - P, by omega⟩
  --> ⊢ ∃ ψ, IsState ψ ∧ mean (hamiltonian (2 * (n + 1 + P)) ℓ) ψ < 2 * ↑(n + 1 + P) * e + c
  by_contra! hcon
  --> hcon : ∀ (ψ : (Fin (2 * (n + 1 + P)) → Fin 2) → ℂ), IsState ψ → 2 * ↑(n + 1 + P) * e + c ≤ mean (hamiltonian (2 * (n + 1 + P)) ℓ) ψ
  --> ⊢ False
  have hpd := pd_of_mean_ge hcon
  --> hpd : PD (Full ℓ (2 * ↑(n + 1 + P) * e + c)) fun x => x.length = 2 * (n + 1 + P)
  have hpot : ∀ (u : List (Fin 2)) (a : Q), (∀ b ∈ hs a u, R b) →
      pot (Vt mass ℓ) (lift a) u = pot V a u + u.length * e ∧ en (lift a) u = lift (en a u) := by
    intro u; induction u with
    --> ⊢ ∀ (a : Q), (∀ b ∈ hs a [], R b) → pot (Vt mass ℓ) (lift a) [] = pot V a [] + ↑[].length * e ∧ en (lift a) [] = lift (en a [])
    | nil => simp [pot, en]
    | cons s u ih =>
      --> s : Fin 2;  u : List (Fin 2)
      --> ih : ∀ (a : Q), (∀ b ∈ hs a u, R b) → pot (Vt mass ℓ) (lift a) u = pot V a u + ↑u.length * e ∧ en (lift a) u = lift (en a u)
      --> ⊢ ∀ (a : Q), (∀ b ∈ hs a (s :: u), R b) → pot (Vt mass ℓ) (lift a) (s :: u) = pot V a (s :: u) + ↑(s :: u).length * e ∧ en (lift a) (s :: u) = lift (en a (s :: u))
      intro a h
      --> a : Q;  h : ∀ b ∈ hs a (s :: u), R b
      have ha := h a (by simp [hs])
      --> ha : R a
      have := ih (a + st s) fun b hb => h b (by simp [hs, hb])
      --> this : pot (Vt mass ℓ) (lift (a + st s)) u = pot V (a + st s) u + ↑u.length * e ∧ en (lift (a + st s)) u = lift (en (a + st s) u)
      simp only [pot, en, ← hl a s ha, this, hV a ha, List.length_cons, and_true]; push_cast; /-> ⊢ Vt mass ℓ (lift a) + (pot V (a + st s) u + ↑u.length * e) = Vt mass ℓ (lift a) - e + pot V (a + st s) u + (↑u.length + 1) * e -/ ring
  have enapp : ∀ (u v : List (Fin 2)) (k : ℤ), en k (u ++ v) = en (en k u) v := by
    intro u; /-> u : List (Fin 2)  ⊢ ∀ (v : List (Fin 2)) (k : ℤ), en k (u ++ v) = en (en k u) v -/ induction u <;> simp_all only [en, List.nil_append, List.cons_append, implies_true]
  have pos : ∀ a, 0 ≤ En (Kf V hopping) (2 * n + 1) fun w => φ (a :: w) := by
    intro a
    --> a : Q
    let S : List (Fin 2) → Prop := fun u => u.length = 2 * n + 1 + 1 ∧ en a u = a ∧ ∀ b ∈ hs a u, R b
    have h1 : PD (fun u v => Hk (Kf V hopping) (hs a u).tail (hs a v).tail) S := by
      have x := hpd.pull (S' := S) (fun u => p a ++ (u ++ q a)) (fun u hu => by
        --> u : List (Fin 2);  hu : S u  ⊢ (p a ++ (u ++ q a)).length = 2 * (n + 1 + P)
        have := hP a
        --> this : (p a).length ≤ P
        simp [q, hu.1]; omega) fun _ _ _ _ => rfl
      --> x : PD (fun x x_1 => Full ℓ (2 * ↑(n + 1 + P) * e + c) (p a ++ (x ++ q a)) (p a ++ (x_1 ++ q a))) S
      refine (x.add (PD.diag (fun _ => c - cost a) fun _ _ => sub_nonneg.2 (hc a))).pull id (fun _ h => h) fun u v hu hv => ?_
      --> u v : List (Fin 2);  hu : S u;  hv : S v
      --> ⊢ … = Full ℓ (2 * ↑(n + 1 + P) * e + c) (p a ++ (id u ++ q a)) (p a ++ (id v ++ q a)) + (c - cost a) * dl (id u) (id v)
      have len := hu.1.trans hv.1.symm
      --> len : u.length = v.length
      have k := hs_Hk_tail h4 V hopping 0 a hu.1 hv.1
      --> k : (Hk (Kf V hopping) (hs a u).tail (hs a v).tail + 0 * dl (hs a u).tail (hs a v).tail) * dl (en a u) (en a v) = Tk V hopping a u v + (0 - V a) * dl u v
      rw [hu.2.1, hv.2.1, dl_self, mul_one, zero_mul, add_zero] at k
      --> k : Hk (Kf V hopping) (hs a u).tail (hs a v).tail = Tk V hopping a u v + (0 - V a) * dl u v
      simp only [id, Full, Tk_prefix, Tk_suffix _ _ _ _ len, dl_append rfl, dl_append len, dl_self, enapp, hp, zero_add,
        (hpot u a hu.2.2).2, hu.2.1, k]
      --> ⊢ Tk V hopping a u v + (0 - V a) * dl u v = Tk (Vt mass ℓ) hopping (lift a) u v + pot (Vt mass ℓ) (lift a) (q a) * dl u v + pot (Vt mass ℓ) 0 (p a) * (dl u v * 1) + (bd mass ℓ (en (lift a) (q a)) - bd mass ℓ 0 - (2 * ↑(n + 1 + P) * e + c)) * (1 * (dl u v * 1)) + (c - cost a) * dl u v
      simp only [Tk, cost, (hpot u a hu.2.2).1, hu.1]; push_cast; /-> ⊢ pot V a u * dl u v - hopping * hop u v + (0 - V a) * dl u v = (pot V a u + (2 * ↑n + 1 + 1) * e) * dl u v - hopping * hop u v + … + … + (… - (2 * (↑n + 1 + ↑P) * e + c)) * (1 * (dl u v * 1)) + (c - (pot (Vt mass ℓ) 0 (p a) + pot (Vt mass ℓ) (lift a) (q a) + bd mass ℓ (en (lift a) (q a)) - bd mass ℓ 0 - 2 * ↑P * e + V a)) * dl u v -/ ring
    have ex : ∀ w ∈ W Q (2 * n + 1), φ (a :: w) ≠ 0 → ∃ u, hs a u = a :: w ∧ en a u = a := fun w hw h0 =>
      hs_surj a a w (hφ.chain (by rintro rfl; simp [mem_W] at hw) h0)
    choose! g hg hg' using ex
    --> g : List Q → List (Fin 2);  hg : ∀ w ∈ W Q (2 * n + 1), φ (a :: w) ≠ 0 → hs a (g w) = a :: w
    --> hg' : ∀ w ∈ W Q (2 * n + 1), φ (a :: w) ≠ 0 → en a (g w) = a
    refine h1.pull (S' := fun w => w ∈ W Q (2 * n + 1) ∧ φ (a :: w) ≠ 0) (k' := Hk (Kf V hopping)) g
      (fun w hw => ⟨?_, hg' w hw.1 hw.2, fun b hb => ?_⟩) (fun u v hu hv => ?_) _ _ id _ fun _ a b => ⟨a, b⟩
    --> w : List Q;  hw : w ∈ W Q (2 * n + 1) ∧ φ (a :: w) ≠ 0  ⊢ (g w).length = 2 * n + 1 + 1
    · rw [← hs_length a, hg w hw.1 hw.2, List.length_cons, mem_W.1 hw.1]
    --> w : List Q;  hw : w ∈ W Q (2 * n + 1) ∧ φ (a :: w) ≠ 0;  b : Q;  hb : b ∈ hs a (g w)  ⊢ R b
    · rw [hg w hw.1 hw.2] at hb
      --> hb : b ∈ a :: w
      obtain ⟨u, v, e⟩ := List.append_of_mem hb
      --> hV : ∀ (a : Q), R a → V a = Vt mass ℓ (lift a) - e✝
      --> hcon : ∀ (ψ : (Fin (2 * (n + 1 + P)) → Fin 2) → ℂ), IsState ψ → 2 * ↑(n + 1 + P) * e✝ + c ≤ …
      --> hpd : PD (Full ℓ (2 * ↑(n + 1 + P) * e✝ + c)) fun x => x.length = 2 * (n + 1 + P)
      --> hpot : ∀ (u : List (Fin 2)) (a : Q), (∀ b ∈ hs a u, R b) → pot (Vt mass ℓ) (lift a) u = pot V a u + ↑u.length * e✝ ∧ en (lift a) u = lift (en a u)
      --> u v : List Q;  e : a :: w = u ++ b :: v
      have := hw.2
      --> this : φ (a :: w) ≠ 0
      rw [e, hφ.cyc] at this
      --> this : φ (b :: v ++ u) ≠ 0
      exact hR _ _ this
    --> u v : List Q;  hu : u ∈ W Q (2 * n + 1) ∧ φ (a :: u) ≠ 0;  hv : v ∈ W Q (2 * n + 1) ∧ φ (a :: v) ≠ 0
    --> ⊢ Hk (Kf V hopping) u v = Hk (Kf V hopping) (hs a (g u)).tail (hs a (g v)).tail
    · simp only [hg u hu.1 hu.2, hg v hv.1 hv.2, List.tail_cons]
  have e1 := En_rot (Kf V hopping) φ (2 * n + 1)
  --> e1 : En (Kf V hopping) (2 * n + 1 + 1) φ = ∑ j ∈ range (2 * n + 1 + 1), loc (Kf V hopping) (2 * n + 1) (fun w => φ (w.rotate (j + 1))) fun w => φ (w.rotate (j + 1))
  simp only [hφ.rotate, sum_const, card_range, nsmul_eq_mul] at e1
  --> e1 : En (Kf V hopping) (2 * n + 1 + 1) φ = ↑(2 * n + 1 + 1) * loc (Kf V hopping) (2 * n + 1) (fun w => φ w) fun w => φ w
  rw [En_succ] at e1; push_cast at e1
  --> e1 : (loc (Kf V hopping) (2 * n + 1) φ φ + ∑ a, En (Kf V hopping) (2 * n + 1) fun w => φ (a :: w)) = (2 * ↑n + 1 + 1) * …
  have h1 := sum_nonneg (s := univ) fun a _ => pos a
  --> h1 : 0 ≤ ∑ i, En (Kf V hopping) (2 * n + 1) fun w => φ (i :: w)
  have h2 := hn0 n (by omega)
  --> h2 : loc (Kf V hopping) (2 * n + 1) φ φ < 0
  nlinarith [Nat.cast_nonneg (α := ℝ) n]

theorem claim_of {a b lo : ℝ} (h1 : Lower endCharge a) (h0 : Upper 0 b) (h : lo < a - b) : Claim lo := by
  obtain ⟨c, hc⟩ := h1
  --> c : ℝ
  --> hc : ∀ᶠ (n : ℕ) in Filter.atTop, ∀ (ψ : (Fin (2 * n) → Fin 2) → ℂ), IsState ψ → 2 * ↑n * a - c ≤ mean (hamiltonian (2 * n) endCharge) ψ
  obtain ⟨d, hd⟩ := h0
  --> d : ℝ
  --> hd : ∀ᶠ (n : ℕ) in Filter.atTop, ∃ ψ, IsState ψ ∧ mean (hamiltonian (2 * n) 0) ψ < 2 * ↑n * b + d
  filter_upwards [hc, hd, (tendsto_natCast_atTop_atTop (R := ℝ)).eventually_ge_atTop ((c + d) / (2 * (a - b - lo)))]
    with n hc ⟨φ, hφ, hd⟩ hn
  --> n : ℕ
  --> hc : ∀ (ψ : (Fin (2 * n) → Fin 2) → ℂ), IsState ψ → 2 * ↑n * a - c ≤ mean (hamiltonian (2 * n) endCharge) ψ
  --> φ : (Fin (2 * n) → Fin 2) → ℂ;  hφ : IsState φ;  hd : mean (hamiltonian (2 * n) 0) φ < 2 * ↑n * b + d
  --> hn : (c + d) / (2 * (a - b - lo)) ≤ ↑n
  --> ⊢ ∃ φ, IsState φ ∧ ∀ (ψ : (Fin (2 * n) → Fin 2) → ℂ), IsState ψ → mean (hamiltonian (2 * n) 0) φ + 2 * ↑n * lo ≤ mean (hamiltonian (2 * n) endCharge) ψ
  rw [div_le_iff₀ (by linarith)] at hn
  --> hn : c + d ≤ ↑n * (2 * (a - b - lo))
  exact ⟨φ, hφ, fun ψ hψ => by linarith [hc ψ hψ]⟩

theorem not_claim_of {a b hi : ℝ} (h1 : Upper endCharge a) (h0 : Lower 0 b) (h : a - b < hi) : ¬Claim hi := by
  obtain ⟨c, hc⟩ := h1
  --> c : ℝ
  --> hc : ∀ᶠ (n : ℕ) in Filter.atTop, ∃ ψ, IsState ψ ∧ mean (hamiltonian (2 * n) endCharge) ψ < 2 * ↑n * a + c
  obtain ⟨d, hd⟩ := h0
  --> d : ℝ
  --> hd : ∀ᶠ (n : ℕ) in Filter.atTop, ∀ (ψ : (Fin (2 * n) → Fin 2) → ℂ), IsState ψ → 2 * ↑n * b - d ≤ mean (hamiltonian (2 * n) 0) ψ
  intro H
  --> H : Claim hi  ⊢ False
  obtain ⟨n, ⟨φ, hφ, H⟩, ⟨ψ, hψ, hc⟩, hd, hn⟩ := (Filter.Eventually.and H (hc.and (hd.and
    ((tendsto_natCast_atTop_atTop (R := ℝ)).eventually_ge_atTop ((c + d) / (2 * (hi - (a - b)))))))).exists
  --> n : ℕ;  φ : (Fin (2 * n) → Fin 2) → ℂ;  hφ : IsState φ
  --> H : ∀ (ψ : (Fin (2 * n) → Fin 2) → ℂ), IsState ψ → mean (hamiltonian (2 * n) 0) φ + 2 * ↑n * hi ≤ mean (hamiltonian (2 * n) endCharge) ψ
  --> ψ : (Fin (2 * n) → Fin 2) → ℂ;  hψ : IsState ψ
  --> hc : mean (hamiltonian (2 * n) endCharge) ψ < 2 * ↑n * a + c
  --> hd : ∀ (ψ : (Fin (2 * n) → Fin 2) → ℂ), IsState ψ → 2 * ↑n * b - d ≤ mean (hamiltonian (2 * n) 0) ψ
  --> hn : (c + d) / (2 * (hi - (a - b))) ≤ ↑n
  rw [div_le_iff₀ (by linarith)] at hn
  --> hn : c + d ≤ ↑n * (2 * (hi - (a - b)))
  linarith [H ψ hψ, hd φ hφ]

end Sch
end

/-! ## A gap above the lowest level of the ring, from projections on a small matrix product state -/

noncomputable section
namespace Sch
open Finset

variable {Q ι : Type} [Fintype Q] [DecidableEq Q] [Fintype ι] [DecidableEq ι]
variable (ht : ι → Q) (a : ι → ι → ℝ) (X : ℕ → Q → ι → ι → ι → ι → ℝ) (ψ : List Q → ℝ)

/-- The state, with a segment of `m` steps projected on the matrix product. -/
def zz : ℕ → List Q → ι → ι → ℝ
  | 0, w, i, j => dl i j * ψ (ht i :: w)
  | m + 1, w, i, j => ∑ l, a j l * zz m (ht j :: w) i l

variable {ht a ψ} {adj : Q → Q → Prop}

lemma zz_one (sa : ∀ i j, a i j = a j i) (w : List Q) (i j : ι) : zz ht a ψ 1 w i j = a i j * ψ (ht i :: ht j :: w) := by
  simp [zz, dl_eq, sa j i]

lemma zz_left (sa : ∀ i j, a i j = a j i) (h : Good adj ψ) (m : ℕ) (w : List Q) (i j : ι) :
    zz ht a ψ (m + 1) w i j = ∑ l, a i l * zz ht a ψ m (w ++ [ht i]) l j := by
  induction m generalizing w i j with
  --> ⊢ zz ht a ψ (0 + 1) w i j = ∑ l, a i l * zz ht a ψ 0 (w ++ [ht i]) l j
  | zero => rw [zz_one sa]; simp [zz, dl_eq]; /-> ⊢ ψ (ht i :: ht j :: w) = ψ (ht j :: (w ++ [ht i])) ∨ a i j = 0 -/ exact Or.inl (h.cyc [ht i] (ht j :: w))
  | succ m ih =>
    --> ih : ∀ (w : List Q) (i j : ι), zz ht a ψ (m + 1) w i j = ∑ l, a i l * zz ht a ψ m (w ++ [ht i]) l j
    --> ⊢ zz ht a ψ (m + 1 + 1) w i j = ∑ l, a i l * zz ht a ψ (m + 1) (w ++ [ht i]) l j
    rw [zz]; conv_lhs => simp only [ih]
    --> ⊢ ∑ x, a j x * ∑ l, a i l * zz ht a ψ m (ht j :: w ++ [ht i]) l x = …
    simp only [zz, mul_sum, List.cons_append]
    --> ⊢ ∑ x, ∑ i_1, a j x * (a i i_1 * zz ht a ψ m (ht j :: (w ++ [ht i])) i_1 x) = ∑ l, ∑ i_1, a i l * (a j i_1 * zz ht a ψ m (ht j :: (w ++ [ht i])) l i_1)
    rw [sum_comm]; congr! 2; /-> a✝¹ : x✝¹ ∈ univ;  a✝ : x✝ ∈ univ  ⊢ a j x✝ * (a i x✝¹ * zz ht a ψ m (ht j :: (w ++ [ht i])) x✝¹ x✝) = a i x✝¹ * (a j x✝ * zz ht a ψ m (ht j :: (w ++ [ht i])) x✝¹ x✝) -/ ring

lemma zz_supp (ha : ∀ i j, a i j ≠ 0 → adj (ht j) (ht i)) {m : ℕ} {w : List Q} {i j : ι} (par : Q → ℕ)
    (hp : ∀ g h, adj g h → (par g + par h) % 2 = 1) (h0 : zz ht a ψ m w i j ≠ 0) :
    (∃ u, ψ (u ++ ht j :: w) ≠ 0) ∧ (∃ u, ψ (ht i :: u ++ w) ≠ 0) ∧ (par (ht i) + par (ht j) + m) % 2 = 0 := by
  induction m generalizing w j with
  | zero =>
    --> h0 : zz ht a ψ 0 w i j ≠ 0
    --> ⊢ (∃ u, ψ (u ++ ht j :: w) ≠ 0) ∧ (∃ u, ψ (ht i :: u ++ w) ≠ 0) ∧ (par (ht i) + par (ht j) + 0) % 2 = 0
    obtain ⟨rfl, h⟩ : i = j ∧ ψ (ht i :: w) ≠ 0 := by simpa [zz, dl_eq] using h0
    --> ⊢ (∃ u, ψ (u ++ ht i :: w) ≠ 0) ∧ (∃ u, ψ (ht i :: u ++ w) ≠ 0) ∧ (par (ht i) + par (ht i) + 0) % 2 = 0
    exact ⟨⟨[], h⟩, ⟨[], h⟩, by omega⟩
  | succ m ih =>
    --> ih : ∀ {w : List Q} {j : ι}, zz ht a ψ m w i j ≠ 0 → (∃ u, ψ (u ++ ht j :: w) ≠ 0) ∧ (∃ u, ψ (ht i :: u ++ w) ≠ 0) ∧ (par (ht i) + par (ht j) + m) % 2 = 0
    --> h0 : zz ht a ψ (m + 1) w i j ≠ 0
    --> ⊢ (∃ u, ψ (u ++ ht j :: w) ≠ 0) ∧ (∃ u, ψ (ht i :: u ++ w) ≠ 0) ∧ (par (ht i) + par (ht j) + (m + 1)) % 2 = 0
    obtain ⟨l, _, hl⟩ := exists_ne_zero_of_sum_ne_zero h0
    --> l : ι;  left✝ : l ∈ univ;  hl : a j l * zz ht a ψ m (ht j :: w) i l ≠ 0
    obtain ⟨⟨u, hu⟩, ⟨v, hv⟩, p⟩ := ih (right_ne_zero_of_mul hl)
    --> u : List Q;  hu : ψ (u ++ ht l :: ht j :: w) ≠ 0;  p : (par (ht i) + par (ht l) + m) % 2 = 0
    --> v : List Q;  hv : ψ (ht i :: v ++ ht j :: w) ≠ 0
    have := hp _ _ (ha _ _ (left_ne_zero_of_mul hl))
    --> this : (par (ht l) + par (ht j)) % 2 = 1
    exact ⟨⟨u ++ [ht l], by simpa⟩, ⟨v ++ [ht j], by simpa⟩, by omega⟩

variable (ht a)

def kX (m : ℕ) (k : Q) (p q : ι × ι) : ℝ := if ht p.1 = ht q.1 then X m k p.1 p.2 q.1 q.2 else 0
def kY (m : ℕ) (h k : Q) (p q : ι × ι) : ℝ :=
  ∑ l, if ht l = h then ∑ l', (if ht l' = h then a l p.1 * a l' q.1 * X m k l p.2 l' q.2 else 0) else 0
/-- The difference between the forms of the levels `m` and `m + 1`, between the heights `h` and `k`. -/
def kLevel (m : ℕ) (h k : Q) (p q : ι × ι) : ℝ :=
  (kX ht X m k p q - kY ht a X (m + 1) h k p q) + (kX ht X m h p.swap q.swap - kY ht a X (m + 1) k h p.swap q.swap)
def kIn (h k c c' : Q) : ℝ := ∑ i, ∑ j, if ht i = h ∧ ht j = c then
  ∑ i', ∑ j', (if ht i' = h ∧ ht j' = c' then a i j * a i' j' * X 1 k i j i' j' else 0) else 0
def row (i j : ι) (p : Q × ι × ι) : ℝ :=
  (if p.1 = ht j ∧ p.2.1 = i then a j p.2.2 else 0) - (if p.1 = ht i ∧ p.2.2 = j then a i p.2.1 else 0)
def kEnd (m : ℕ) (big : ℝ) (χ : Q × ι × ι → ℝ) (p q : Q × ι × ι) : ℝ :=
  (if p.1 = q.1 then kX ht X m p.1 p.2 q.2 + kX ht X m p.1 p.2.swap q.2.swap else 0) +
    big * (χ p * χ q + ∑ i, ∑ j, row ht a i j p * row ht a i j q)

section
variable {α β : Type} [Fintype α] [Fintype β]
lemma qf_add (k k' : α → α → ℝ) (f : α → ℝ) : qf (fun p q => k p q + k' p q) f = qf k f + qf k' f := by
  simp [qf, mul_add, add_mul, sum_add_distrib]
lemma qf_sub (k k' : α → α → ℝ) (f : α → ℝ) : qf (fun p q => k p q - k' p q) f = qf k f - qf k' f := by
  simp [qf, mul_sub, sub_mul]
lemma qf_smul (c : ℝ) (k : α → α → ℝ) (f : α → ℝ) : qf (fun p q => c * k p q) f = c * qf k f := by
  simp only [qf, mul_sum]; congr! 2; ring
lemma qf_sum (k : β → α → α → ℝ) (f : α → ℝ) : qf (fun p q => ∑ b, k b p q) f = ∑ b, qf (k b) f := by
  simp only [qf, mul_sum, sum_mul]; rw [sum_comm_cycle]
lemma qf_sq (g f : α → ℝ) : qf (fun p q => g p * g q) f = (∑ p, g p * f p) ^ 2 := by
  simp only [qf, sq, sum_mul_sum]; congr! 2; /-> x✝¹ : α;  a✝¹ : x✝¹ ∈ univ;  x✝ : α;  a✝ : x✝ ∈ univ  ⊢ f x✝¹ * (g x✝¹ * g x✝) * f x✝ = g x✝¹ * f x✝¹ * (g x✝ * f x✝) -/ ring
lemma qf_swap (k : α × α → α × α → ℝ) (f : α × α → ℝ) : qf (fun p q => k p.swap q.swap) f = qf k fun p => f p.swap := by
  unfold qf
  --> ⊢ ∑ i, ∑ j, f i * (fun p q => k p.swap q.swap) i j * f j = ∑ i, ∑ j, (fun p => f p.swap) i * k i j * (fun p => f p.swap) j
  exact Fintype.sum_equiv (Equiv.prodComm _ _) _ _ fun p => Fintype.sum_equiv (Equiv.prodComm _ _) _ _ fun q => rfl
lemma qf_comp (k : α → α → ℝ) (P : α → β → ℝ) (f : β → ℝ) :
    qf (fun b b' => ∑ p, ∑ q, P p b * k p q * P q b') f = qf k fun p => ∑ b, P p b * f b := by
  simp only [qf_sum]; unfold qf; congr! 2
  --> x✝¹ : α;  a✝¹ : x✝¹ ∈ univ;  x✝ : α;  a✝ : x✝ ∈ univ
  --> ⊢ ∑ i, ∑ j, f i * (fun p q => P x✝¹ p * k x✝¹ x✝ * P x✝ q) i j * f j = (fun p => ∑ b, P p b * f b) x✝¹ * k x✝¹ x✝ * (fun p => ∑ b, P p b * f b) x✝
  simp only [sum_mul, mul_sum]; rw [sum_comm]; congr! 2; /-> a✝³ : x✝³ ∈ univ;  a✝² : x✝² ∈ univ;  x✝¹ x✝ : β  ⊢ f x✝ * (P x✝³ x✝ * k x✝³ x✝² * P x✝² x✝¹) * f x✝¹ = P x✝³ x✝ * f x✝ * k x✝³ x✝² * (P x✝² x✝¹ * f x✝¹) -/ ring
end

lemma kX_split (m : ℕ) (k : Q) (Y : Q → ι × ι → ℝ) : qf (kX ht X m k) (fun p => Y (ht p.1) p) =
    ∑ h, qf (fun p q : ι × ι => X m k p.1 p.2 q.1 q.2) fun p => if ht p.1 = h then Y h p else 0 := by
  unfold qf; rw [← sum_comm_cycle]
  --> ⊢ ∑ i, ∑ j, (fun p => Y (ht p.1) p) i * kX ht X m k i j * (fun p => Y (ht p.1) p) j = ∑ x, ∑ y, ∑ z, (fun p => if ht p.1 = z then Y z p else 0) x * (fun p q => X m k p.1 p.2 q.1 q.2) x y * (fun p => if ht p.1 = z then Y z p else 0) y
  refine sum_congr rfl fun p _ => sum_congr rfl fun q _ => ?_
  --> p : ι × ι;  x✝¹ : p ∈ univ;  q : ι × ι;  x✝ : q ∈ univ
  --> ⊢ (fun p => Y (ht p.1) p) p * kX ht X m k p q * (fun p => Y (ht p.1) p) q = ∑ z, … p * (fun p q => X m k p.1 p.2 q.1 q.2) p q * … q
  by_cases e : ht p.1 = ht q.1 <;> simp [kX, e]

lemma kY_sum (m : ℕ) (k : Q) (Y : Q → ι × ι → ℝ) :
    ∑ h, qf (kY ht a X m h k) (Y h) = qf (kX ht X m k) fun p => ∑ l, a p.1 l * Y (ht p.1) (l, p.2) := by
  rw [kX_split ht X m k fun h p => ∑ l, a p.1 l * Y h (l, p.2)]
  --> ⊢ ∑ h, qf (kY ht a X m h k) (Y h) = ∑ h, qf (fun p q => X m k p.1 p.2 q.1 q.2) fun p => if ht p.1 = h then ∑ l, a p.1 l * Y h (l, p.2) else 0
  refine sum_congr rfl fun h _ => ?_
  --> h : Q;  x✝ : h ∈ univ  ⊢ qf (kY ht a X m h k) (Y h) = …
  convert qf_comp (fun p q : ι × ι => X m k p.1 p.2 q.1 q.2)
    (fun p (b : ι × ι) => if p.2 = b.2 then (if ht p.1 = h then a p.1 b.1 else 0) else 0) (Y h) using 2
  --> ⊢ kY ht a X m h k = fun b b' => ∑ p, ∑ q, (if p.2 = b.2 then if ht p.1 = h then a p.1 b.1 else 0 else 0) * X m k p.1 p.2 q.1 q.2 * if q.2 = b'.2 then if ht q.1 = h then a q.1 b'.1 else 0 else 0
  · funext p q
    --> p q : ι × ι
    --> ⊢ kY ht a X m h k p q = ∑ p_1, ∑ q_1, (if p_1.2 = p.2 then if ht p_1.1 = h then a p_1.1 p.1 else 0 else 0) * X m k p_1.1 p_1.2 q_1.1 q_1.2 * if q_1.2 = q.2 then if ht q_1.1 = h then a q_1.1 q.1 else 0 else 0
    simp only [kY, Fintype.sum_prod_type]
    --> ⊢ (∑ l, if ht l = h then ∑ l', if ht l' = h then a l p.1 * a l' q.1 * X m k l p.2 l' q.2 else 0 else 0) = ∑ x, ∑ x_1, ∑ x_2, ∑ x_3, (if x_1 = p.2 then if ht x = h then a x p.1 else 0 else 0) * X m k x x_1 x_2 x_3 * if x_3 = q.2 then if ht x_2 = h then a x_2 q.1 else 0 else 0
    refine sum_congr rfl fun l _ => ?_
    --> l : ι;  x✝ : l ∈ univ
    --> ⊢ (if ht l = h then … else 0) = ∑ x, ∑ x_1, ∑ x_2, (if x = p.2 then if ht l = h then a l p.1 else 0 else 0) * X m k l x x_1 x_2 * if x_2 = q.2 then if ht x_1 = h then a x_1 q.1 else 0 else 0
    by_cases e : ht l = h <;> simp [e]
    --> e : ht l = h
    --> ⊢ (∑ l', …) = ∑ x, ∑ x_1, if ht x_1 = h then if x = p.2 then a l p.1 * X m k l x x_1 q.2 * a x_1 q.1 else 0 else 0
    rw [sum_comm]; simp; congr! 2; /-> a✝¹ : x✝ ∈ univ;  a✝ : ht x✝ = h  ⊢ a l p.1 * a x✝ q.1 * X m k l p.2 x✝ q.2 = a l p.1 * X m k l p.2 x✝ q.2 * a x✝ q.1 -/ ring
  --> ⊢ (fun p => …) = fun p => ∑ b, (if p.2 = b.2 then if ht p.1 = h then a p.1 b.1 else 0 else 0) * Y h b
  · funext p
    --> p : ι × ι  ⊢ (if ht p.1 = h then ∑ l, a p.1 l * Y h (l, p.2) else 0) = …
    by_cases e : ht p.1 = h <;> simp [e, Fintype.sum_prod_type]

lemma kIn_sum (k : Q) (u : Q → Q → ℝ) :
    ∑ h, qf (kIn ht a X h k) (u h) = qf (kX ht X 1 k) fun p => a p.1 p.2 * u (ht p.1) (ht p.2) := by
  rw [kX_split ht X 1 k fun h p => a p.1 p.2 * u h (ht p.2)]
  --> ⊢ ∑ h, qf (kIn ht a X h k) (u h) = ∑ h, qf (fun p q => X 1 k p.1 p.2 q.1 q.2) fun p => if ht p.1 = h then a p.1 p.2 * u h (ht p.2) else 0
  refine sum_congr rfl fun h _ => ?_
  --> h : Q;  x✝ : h ∈ univ  ⊢ qf (kIn ht a X h k) (u h) = …
  convert qf_comp (fun p q : ι × ι => X 1 k p.1 p.2 q.1 q.2)
    (fun p (c : Q) => if ht p.1 = h ∧ ht p.2 = c then a p.1 p.2 else 0) (u h) using 2
  --> ⊢ kIn ht a X h k = fun b b' => ∑ p, ∑ q, (if ht p.1 = h ∧ ht p.2 = b then a p.1 p.2 else 0) * X 1 k p.1 p.2 q.1 q.2 * if ht q.1 = h ∧ ht q.2 = b' then a q.1 q.2 else 0
  · funext c c'
    --> c c' : Q
    --> ⊢ kIn ht a X h k c c' = ∑ p, ∑ q, (if ht p.1 = h ∧ ht p.2 = c then a p.1 p.2 else 0) * X 1 k p.1 p.2 q.1 q.2 * if ht q.1 = h ∧ ht q.2 = c' then a q.1 q.2 else 0
    simp only [kIn, Fintype.sum_prod_type]
    --> ⊢ (∑ i, ∑ j, if ht i = h ∧ ht j = c then ∑ i', ∑ j', if ht i' = h ∧ ht j' = c' then a i j * a i' j' * X 1 k i j i' j' else 0 else 0) = ∑ x, ∑ x_1, ∑ x_2, ∑ x_3, (if ht x = h ∧ ht x_1 = c then a x x_1 else 0) * X 1 k x x_1 x_2 x_3 * if ht x_2 = h ∧ ht x_3 = c' then a x_2 x_3 else 0
    refine sum_congr rfl fun i _ => sum_congr rfl fun j _ => ?_
    --> i : ι;  x✝¹ : i ∈ univ;  j : ι;  x✝ : j ∈ univ
    --> ⊢ (if ht i = h ∧ ht j = c then … else 0) = ∑ x, ∑ x_1, (if ht i = h ∧ ht j = c then a i j else 0) * X 1 k i j x x_1 * if ht x = h ∧ ht x_1 = c' then a x x_1 else 0
    by_cases e : ht i = h ∧ ht j = c <;> simp [e]
    --> e : ht i = h ∧ ht j = c
    --> ⊢ (∑ i', …) = ∑ x, ∑ x_1, if ht x = h ∧ ht x_1 = c' then a i j * X 1 k i j x x_1 * a x x_1 else 0
    congr! 3; /-> a✝² : x✝¹ ∈ univ;  a✝¹ : x✝ ∈ univ;  a✝ : ht x✝¹ = h ∧ ht x✝ = c'  ⊢ a i j * a x✝¹ x✝ * X 1 k i j x✝¹ x✝ = a i j * X 1 k i j x✝¹ x✝ * a x✝¹ x✝ -/ ring
  --> ⊢ (fun p => …) = fun p => ∑ b, (if ht p.1 = h ∧ ht p.2 = b then a p.1 p.2 else 0) * u h b
  · funext p
    --> p : ι × ι  ⊢ (if ht p.1 = h then a p.1 p.2 * u h (ht p.2) else 0) = …
    by_cases e : ht p.1 = h <;> simp [e]

/-- The value of the form of level `m`, when `n` more heights follow. -/
def FF (m n : ℕ) (ψ : List Q → ℝ) : ℝ := ∑ w ∈ W Q n, ∑ k,
  (qf (kX ht X m k) (fun p => zz ht a ψ m (k :: w) p.1 p.2) + qf (kX ht X m k) fun p => zz ht a ψ m (w ++ [k]) p.2 p.1)

variable {ht a}

lemma FF_step (sa : ∀ i j, a i j = a j i) (h : Good adj ψ) (m n : ℕ) :
    FF ht a X m (n + 1) ψ - FF ht a X (m + 1) n ψ =
      ∑ w ∈ W Q n, ∑ h, ∑ k, qf (kLevel ht a X m h k) fun p => zz ht a ψ m (k :: (w ++ [h])) p.1 p.2 := by
  unfold FF kLevel
  simp only [qf_add, qf_sub, qf_swap, sum_add_distrib, sum_sub_distrib]
  rw [add_sub_add_comm]
  congr 2
  --> ⊢ (∑ x ∈ W Q (n + 1), ∑ x_1, qf (kX ht X m x_1) fun p => zz ht a ψ m (x_1 :: x) p.1 p.2) = ∑ x ∈ W Q n, ∑ x_1, ∑ x_2, qf (kX ht X m x_2) fun p => zz ht a ψ m (x_2 :: (x ++ [x_1])) p.1 p.2
  · rw [sum_W_snoc, sum_comm]
  --> ⊢ (∑ x ∈ W Q n, ∑ x_1, qf (kX ht X (m + 1) x_1) fun p => zz ht a ψ (m + 1) (x_1 :: x) p.1 p.2) = ∑ x ∈ W Q n, ∑ x_1, ∑ x_2, qf (kY ht a X (m + 1) x_1 x_2) fun p => zz ht a ψ m (x_2 :: (x ++ [x_1])) p.1 p.2
  · refine sum_congr rfl fun w _ => ?_
    --> w : List Q;  x✝ : w ∈ W Q n
    --> ⊢ (∑ x, qf (kX ht X (m + 1) x) fun p => zz ht a ψ (m + 1) (x :: w) p.1 p.2) = ∑ x, ∑ x_1, qf (kY ht a X (m + 1) x x_1) fun p => zz ht a ψ m (x_1 :: (w ++ [x])) p.1 p.2
    rw [sum_comm]; /-> ⊢ … = ∑ y, ∑ x, qf (kY ht a X (m + 1) x y) fun p => zz ht a ψ m (y :: (w ++ [x])) p.1 p.2 -/ simp only [kY_sum, zz_left sa h, List.cons_append]
  --> ⊢ (∑ x ∈ W Q (n + 1), ∑ x_1, qf (kX ht X m x_1) fun p => zz ht a ψ m (x ++ [x_1]) p.2 p.1) = ∑ x ∈ W Q n, ∑ x_1, ∑ x_2, qf (kX ht X m x_1) fun p => zz ht a ψ m (x_2 :: (x ++ [x_1])) p.swap.1 p.swap.2
  · rw [sum_W_succ, ← sum_comm_cycle]; /-> ⊢ (∑ x ∈ W Q n, ∑ y, ∑ z, qf (kX ht X m y) fun p => zz ht a ψ m (z :: x ++ [y]) p.2 p.1) = … -/ rfl
  --> ⊢ (∑ x ∈ W Q n, ∑ x_1, qf (kX ht X (m + 1) x_1) fun p => zz ht a ψ (m + 1) (x ++ [x_1]) p.2 p.1) = ∑ x ∈ W Q n, ∑ x_1, ∑ x_2, qf (kY ht a X (m + 1) x_2 x_1) fun p => zz ht a ψ m (x_2 :: (x ++ [x_1])) p.swap.1 p.swap.2
  · simp only [kY_sum, zz, Prod.fst_swap, Prod.snd_swap]

lemma FF_one (sa : ∀ i j, a i j = a j i) (h : Good adj ψ) (n : ℕ) : FF ht a X 1 n ψ =
    ∑ w ∈ W Q n, ∑ h, ∑ k, qf (fun c c' => kIn ht a X h k c c' + kIn ht a X k h c c') fun c => ψ (h :: c :: k :: w) := by
  unfold FF
  --> ⊢ ∑ w ∈ W Q n, ∑ k, ((qf (kX ht X 1 k) fun p => zz ht a ψ 1 (k :: w) p.1 p.2) + qf (kX ht X 1 k) fun p => zz ht a ψ 1 (w ++ [k]) p.2 p.1) = …
  refine sum_congr rfl fun w _ => ?_
  --> w : List Q;  x✝ : w ∈ W Q n
  --> ⊢ ∑ k, ((qf (kX ht X 1 k) fun p => zz ht a ψ 1 (k :: w) p.1 p.2) + qf (kX ht X 1 k) fun p => zz ht a ψ 1 (w ++ [k]) p.2 p.1) = ∑ h, ∑ k, qf (fun c c' => kIn ht a X h k c c' + kIn ht a X k h c c') fun c => ψ (h :: c :: k :: w)
  simp only [qf_add, sum_add_distrib, zz_one sa]
  --> ⊢ ((∑ x, qf (kX ht X 1 x) fun p => a p.1 p.2 * ψ (ht p.1 :: ht p.2 :: x :: w)) + ∑ x, qf (kX ht X 1 x) fun p => a p.2 p.1 * ψ (ht p.2 :: ht p.1 :: (w ++ [x]))) = (∑ x, ∑ x_1, qf (kIn ht a X x x_1) fun c => ψ (x :: c :: x_1 :: w)) + ∑ x, ∑ x_1, qf (kIn ht a X x_1 x) fun c => ψ (x :: c :: x_1 :: w)
  congr 1
  --> ⊢ (∑ x, qf (kX ht X 1 x) fun p => a p.1 p.2 * ψ (ht p.1 :: ht p.2 :: x :: w)) = ∑ x, ∑ x_1, qf (kIn ht a X x x_1) fun c => ψ (x :: c :: x_1 :: w)
  · rw [sum_comm]; /-> ⊢ … = ∑ y, ∑ x, qf (kIn ht a X x y) fun c => ψ (x :: c :: y :: w) -/ simp only [kIn_sum]
  --> ⊢ (∑ x, qf (kX ht X 1 x) fun p => a p.2 p.1 * ψ (ht p.2 :: ht p.1 :: (w ++ [x]))) = ∑ x, ∑ x_1, qf (kIn ht a X x_1 x) fun c => ψ (x :: c :: x_1 :: w)
  · simp only [kIn_sum]; congr! 3 with k _ p
    --> k : Q;  a✝ : k ∈ univ;  p : ι × ι
    --> ⊢ a p.2 p.1 * ψ (ht p.2 :: ht p.1 :: (w ++ [k])) = a p.1 p.2 * ψ (k :: ht p.2 :: ht p.1 :: w)
    exact congrArg₂ _ (sa _ _) (h.cyc (ht p.2 :: ht p.1 :: w) [k])

lemma Good.sum3 (h : Good adj ψ) (n : ℕ) (c c' : Q) : ∑ w ∈ W Q (n + 2), ψ (c :: w) * ψ (c' :: w) =
    ∑ w ∈ W Q n, ∑ h, ∑ k, ψ (h :: c :: k :: w) * ψ (h :: c' :: k :: w) := by
  rw [sum_W_snoc]; simp only [sum_W_succ]; rw [sum_comm_cycle]
  --> ⊢ ∑ z ∈ W Q n, ∑ x, ∑ y, ψ (c :: (y :: z ++ [x])) * ψ (c' :: (y :: z ++ [x])) = …
  refine sum_congr rfl fun w _ => sum_congr rfl fun g _ => sum_congr rfl fun k _ => ?_
  --> w : List Q;  x✝² : w ∈ W Q n;  g : Q;  x✝¹ : g ∈ univ;  k : Q;  x✝ : k ∈ univ
  --> ⊢ ψ (c :: (k :: w ++ [g])) * ψ (c' :: (k :: w ++ [g])) = ψ (g :: c :: k :: w) * ψ (g :: c' :: k :: w)
  exact congrArg₂ _ (h.cyc (c :: k :: w) [g]) (h.cyc (c' :: k :: w) [g])

lemma Good.loc3 (h : Good adj ψ) (K : Q → Q → ℝ) (n : ℕ) :
    loc K (n + 2) ψ ψ = ∑ w ∈ W Q n, ∑ h, ∑ k, qf K fun c => ψ (h :: c :: k :: w) := by
  simp only [loc, qf, h.sum3]; simp only [mul_sum]
  --> ⊢ ∑ x, ∑ x_1, ∑ x_2 ∈ W Q n, ∑ x_3, ∑ i, K x x_1 * (ψ (x_3 :: x :: i :: x_2) * ψ (x_3 :: x_1 :: i :: x_2)) = ∑ x ∈ W Q n, ∑ x_1, ∑ k, ∑ x_2, ∑ x_3, ψ (x_1 :: x_2 :: k :: x) * K x_2 x_3 * ψ (x_1 :: x_3 :: k :: x)
  rw [sum_comm_cycle]; refine sum_congr rfl fun w _ => ?_
  --> w : List Q;  x✝ : w ∈ W Q n
  --> ⊢ ∑ x, ∑ y, ∑ x_1, ∑ i, K x y * (ψ (x_1 :: x :: i :: w) * ψ (x_1 :: y :: i :: w)) = ∑ x, ∑ k, ∑ x_1, ∑ x_2, ψ (x :: x_1 :: k :: w) * K x_1 x_2 * ψ (x :: x_2 :: k :: w)
  rw [sum_comm_cycle]; refine sum_congr rfl fun g _ => ?_
  --> g : Q;  x✝ : g ∈ univ
  --> ⊢ ∑ x, ∑ y, ∑ i, K x y * (ψ (g :: x :: i :: w) * ψ (g :: y :: i :: w)) = ∑ k, ∑ x, ∑ x_1, ψ (g :: x :: k :: w) * K x x_1 * ψ (g :: x_1 :: k :: w)
  rw [sum_comm_cycle]; congr! 3; /-> a✝² : x✝² ∈ univ;  a✝¹ : x✝¹ ∈ univ;  a✝ : x✝ ∈ univ  ⊢ K x✝¹ x✝ * (ψ (g :: x✝¹ :: x✝² :: w) * ψ (g :: x✝ :: x✝² :: w)) = ψ (g :: x✝¹ :: x✝² :: w) * K x✝¹ x✝ * ψ (g :: x✝ :: x✝² :: w) -/ ring

lemma loc_shift (K : Q → Q → ℝ) (g : ℝ) (n : ℕ) (ψ φ : List Q → ℝ) :
    loc (fun a b => K a b - g * dl a b) n ψ φ = loc K n ψ φ - g * ip (n + 1) ψ φ := by
  simp [loc, ip, sum_W_succ, sub_mul, dl_eq, ← mul_sum]

lemma Good.telescope (h : Good adj ψ) (T : Q → Q → ℝ) (n : ℕ) :
    ∑ w ∈ W Q n, ∑ h, ∑ k, qf (fun c c' => (T h c - T c k) * dl c c') (fun c => ψ (h :: c :: k :: w)) = 0 := by
  have e1 : ∑ w ∈ W Q n, ∑ h, ∑ k, ∑ c, T h c * ψ (h :: c :: k :: w) ^ 2 =
      ∑ w ∈ W Q (n + 1), ∑ h, ∑ c, T h c * ψ (h :: c :: w) ^ 2 := by
    rw [sum_W_succ, sum_comm_cycle]
  have e2 : ∑ w ∈ W Q n, ∑ h, ∑ k, ∑ c, T c k * ψ (h :: c :: k :: w) ^ 2 =
      ∑ w ∈ W Q (n + 1), ∑ h, ∑ c, T h c * ψ (h :: c :: w) ^ 2 := by
    rw [sum_W_snoc, sum_comm]; refine sum_congr rfl fun g _ => sum_congr rfl fun w _ => ?_
    --> g : Q;  x✝¹ : g ∈ univ;  w : List Q;  x✝ : w ∈ W Q n
    --> ⊢ ∑ k, ∑ c, T c k * ψ (g :: c :: k :: w) ^ 2 = ∑ h, ∑ c, T h c * ψ (h :: c :: (w ++ [g])) ^ 2
    rw [sum_comm]; refine sum_congr rfl fun c _ => sum_congr rfl fun k _ => ?_
    --> c : Q;  x✝¹ : c ∈ univ;  k : Q;  x✝ : k ∈ univ
    --> ⊢ T c k * ψ (g :: c :: k :: w) ^ 2 = T c k * ψ (c :: k :: (w ++ [g])) ^ 2
    rw [show ψ (g :: c :: k :: w) = _ from h.cyc [g] (c :: k :: w)]; /-> ⊢ T c k * ψ (c :: k :: w ++ [g]) ^ 2 = T c k * ψ (c :: k :: (w ++ [g])) ^ 2 -/ rfl
  rw [← sub_eq_zero.2 (e1.trans e2.symm)]
  --> ⊢ … = ∑ w ∈ W Q n, ∑ h, ∑ k, ∑ c, T h c * ψ (h :: c :: k :: w) ^ 2 - ∑ w ∈ W Q n, ∑ h, ∑ k, ∑ c, T c k * ψ (h :: c :: k :: w) ^ 2
  simp only [← sum_sub_distrib, qf]; congr! 4
  --> x✝³ : List Q;  a✝³ : x✝³ ∈ W Q n;  x✝² : Q;  a✝² : x✝² ∈ univ;  x✝¹ : Q;  a✝¹ : x✝¹ ∈ univ;  x✝ : Q
  --> a✝ : x✝ ∈ univ
  --> ⊢ ∑ x, ψ (x✝² :: x✝ :: x✝¹ :: x✝³) * ((T x✝² x✝ - T x✝ x✝¹) * dl x✝ x) * ψ (x✝² :: x :: x✝¹ :: x✝³) = T x✝² x✝ * ψ (x✝² :: x✝ :: x✝¹ :: x✝³) ^ 2 - T x✝ x✝¹ * ψ (x✝² :: x✝ :: x✝¹ :: x✝³) ^ 2
  simp [dl_eq]; /-> ⊢ ψ (x✝² :: x✝ :: x✝¹ :: x✝³) * (T x✝² x✝ - T x✝ x✝¹) * ψ (x✝² :: x✝ :: x✝¹ :: x✝³) = … -/ ring

/-- On a subspace of codimension one, the ring of `n + 1` sites has at least the energy `g` per site. -/
def Gap (K : Q → Q → ℝ) (adj : Q → Q → Prop) (n : ℕ) (g : ℝ) (trivial : Prop) : Prop :=
  ∃ χ : (List Q → ℝ) → ℝ, (∀ s t ψ φ, χ (fun w => s * ψ w + t * φ w) = s * χ ψ + t * χ φ) ∧
    (trivial → ∀ ψ, χ ψ = 0) ∧ ∀ ψ, Good adj ψ → χ ψ = 0 → g * ip (n + 1) ψ ψ ≤ loc K n ψ ψ

theorem gap_of_levels (K T : Q → Q → ℝ) (g big : ℝ) (χ : Q × ι × ι → ℝ) (n : ℕ) (par : Q → ℕ)
    (sym : ∀ g h, adj g h → adj h g) (hp : ∀ g h, adj g h → (par g + par h) % 2 = 1)
    (sa : ∀ i j, a i j = a j i) (ha : ∀ i j, a i j ≠ 0 → adj (ht j) (ht i))
    (h0 : ∀ h k, PD (fun c c' => K c c' - g * dl c c' + (T h c - T c k) * dl c c' -
      (kIn ht a X h k c c' + kIn ht a X k h c c')) fun c => adj h c ∧ adj c k)
    (h1 : ∀ m < n, ∀ h k, (par h + par k + (m + 1)) % 2 = 0 →
      PD (kLevel ht a X (m + 1) h k) fun p => adj h (ht p.1) ∧ adj k (ht p.2))
    (h2 : PD (kEnd ht a X (n + 1) big χ) fun p => adj p.1 (ht p.2.1) ∧ adj p.1 (ht p.2.2)) :
    Gap K adj (n + 2) g (∀ p, χ p = 0) := by
  refine ⟨fun ψ => ∑ p, χ p * zz ht a ψ (n + 1) [p.1] p.2.1 p.2.2, fun s t ψ φ => ?_, fun h => by simp [h], fun ψ h hχ => ?_⟩
  --> s t : ℝ;  ψ φ : List Q → ℝ
  --> ⊢ ((fun ψ => ∑ p, χ p * zz ht a ψ (n + 1) [p.1] p.2.1 p.2.2) fun w => s * ψ w + t * φ w) = s * (fun ψ => ∑ p, χ p * zz ht a ψ (n + 1) [p.1] p.2.1 p.2.2) ψ + t * (fun ψ => ∑ p, χ p * zz ht a ψ (n + 1) [p.1] p.2.1 p.2.2) φ
  · have : ∀ m w i j, zz ht a (fun w => s * ψ w + t * φ w) m w i j = s * zz ht a ψ m w i j + t * zz ht a φ m w i j := by
      intro m; induction m with
      --> ⊢ ∀ (w : List Q) (i j : ι), zz ht a (fun w => s * ψ w + t * φ w) 0 w i j = s * zz ht a ψ 0 w i j + t * zz ht a φ 0 w i j
      | zero => intros; simp only [zz]; /-> w✝ : List Q;  i✝ j✝ : ι  ⊢ dl i✝ j✝ * (s * ψ (ht i✝ :: w✝) + t * φ (ht i✝ :: w✝)) = s * (dl i✝ j✝ * ψ (ht i✝ :: w✝)) + t * (dl i✝ j✝ * φ (ht i✝ :: w✝)) -/ ring
      --> m : ℕ
      --> ih : ∀ (w : List Q) (i j : ι), zz ht a (fun w => s * ψ w + t * φ w) m w i j = s * zz ht a ψ m w i j + t * zz ht a φ m w i j
      --> ⊢ ∀ (w : List Q) (i j : ι), zz ht a (fun w => s * ψ w + t * φ w) (m + 1) w i j = s * zz ht a ψ (m + 1) w i j + t * zz ht a φ (m + 1) w i j
      | succ m ih => intros; simp only [zz, ih, mul_sum, ← sum_add_distrib]; congr! 1; /-> w✝ : List Q;  i✝ j✝ x✝ : ι;  a✝ : x✝ ∈ univ  ⊢ a j✝ x✝ * (s * zz ht a ψ m (ht j✝ :: w✝) i✝ x✝ + t * zz ht a φ m (ht j✝ :: w✝) i✝ x✝) = s * (a j✝ x✝ * zz ht a ψ m (ht j✝ :: w✝) i✝ x✝) + t * (a j✝ x✝ * zz ht a φ m (ht j✝ :: w✝) i✝ x✝) -/ ring
    simp only [this, mul_sum, ← sum_add_distrib]; congr! 1; /-> x✝ : Q × ι × ι;  a✝ : x✝ ∈ univ  ⊢ χ x✝ * (s * zz ht a ψ (n + 1) [x✝.1] x✝.2.1 x✝.2.2 + t * zz ht a φ (n + 1) [x✝.1] x✝.2.1 x✝.2.2) = s * (χ x✝ * zz ht a ψ (n + 1) [x✝.1] x✝.2.1 x✝.2.2) + t * (χ x✝ * zz ht a φ (n + 1) [x✝.1] x✝.2.1 x✝.2.2) -/ ring
  --> ψ : List Q → ℝ;  h : Good adj ψ;  hχ : (fun ψ => ∑ p, χ p * zz ht a ψ (n + 1) [p.1] p.2.1 p.2.2) ψ = 0
  --> ⊢ g * ip (n + 2 + 1) ψ ψ ≤ loc K (n + 2) ψ ψ
  have s0 : ∀ u b c v, ψ (u ++ b :: c :: v) ≠ 0 → adj b c := fun u b c v h0 => by
    --> u : List Q;  b c : Q;  v : List Q;  h0 : ψ (u ++ b :: c :: v) ≠ 0  ⊢ adj b c
    by_contra n; /-> h1 : ∀ m < n✝, …;  h2 : PD (kEnd ht a X (n✝ + 1) big χ) fun p => adj p.1 (ht p.2.1) ∧ adj p.1 (ht p.2.2);  hχ : (fun ψ => ∑ p, χ p * zz ht a ψ (n✝ + 1) [p.1] p.2.1 p.2.2) ψ = 0;  n : ¬adj b c  ⊢ False -/ exact h0 (by rw [h.cyc]; /-> ⊢ ψ (b :: c :: v ++ u) = 0 -/ exact h.supp _ _ _ n)
  have sR : ∀ {m k w i j}, zz ht a ψ m (k :: w) i j ≠ 0 → adj k (ht j) := fun h0 => by
    --> k✝ : Q;  w✝ : List Q;  i✝ j✝ : ι;  h0 : zz ht a ψ m✝ (k✝ :: w✝) i✝ j✝ ≠ 0  ⊢ adj k✝ (ht j✝)
    obtain ⟨u, hu⟩ := (zz_supp ha par hp h0).1
    --> u : List Q;  hu : ψ (u ++ ht j✝ :: k✝ :: w✝) ≠ 0
    exact sym _ _ (s0 _ _ _ _ hu)
  have sL : ∀ {m k} w {i j}, zz ht a ψ m (w ++ [k]) i j ≠ 0 → adj k (ht i) := fun w _ _ h0 => by
    --> k✝ : Q;  w : List Q;  x✝¹ x✝ : ι;  h0 : zz ht a ψ m✝ (w ++ [k✝]) x✝¹ x✝ ≠ 0  ⊢ adj k✝ (ht x✝¹)
    obtain ⟨u, hu⟩ := (zz_supp ha par hp h0).2.1
    --> u : List Q;  hu : ψ (ht x✝¹ :: u ++ (w ++ [k✝])) ≠ 0
    rw [← List.append_assoc, h.cyc] at hu
    --> hu : ψ ([k✝] ++ (ht x✝¹ :: u ++ w)) ≠ 0
    exact s0 [] _ _ _ hu
  have start : FF ht a X 1 n ψ ≤ loc K (n + 2) ψ ψ - g * ip (n + 2 + 1) ψ ψ := by
    have := sum_nonneg (s := W Q n) fun w _ => sum_nonneg (s := univ) fun g _ => sum_nonneg (s := univ) fun k _ =>
      (h0 g k).qf (fun c => ψ (g :: c :: k :: w)) fun c hc => ⟨s0 [] _ _ _ hc, s0 [g] _ _ _ hc⟩
    --> this : 0 ≤ ∑ i ∈ W Q n, ∑ i_1, ∑ i_2, qf (fun c c' => K c c' - g * dl c c' + (T i_1 c - T c i_2) * dl c c' - (kIn ht a X i_1 i_2 c c' + kIn ht a X i_2 i_1 c c')) fun c => ψ (i_1 :: c :: i_2 :: i)
    rw [← loc_shift, h.loc3, FF_one X sa h]
    --> ⊢ (∑ w ∈ W Q n, ∑ h, ∑ k, qf (fun c c' => kIn ht a X h k c c' + kIn ht a X k h c c') fun c => ψ (h :: c :: k :: w)) ≤ ∑ w ∈ W Q n, ∑ h, ∑ k, qf (fun a b => K a b - g * dl a b) fun c => ψ (h :: c :: k :: w)
    have t := h.telescope T n
    --> t : (∑ w ∈ W Q n, ∑ h, ∑ k, qf (fun c c' => (T h c - T c k) * dl c c') fun c => ψ (h :: c :: k :: w)) = 0
    simp only [qf_add, qf_sub, sum_add_distrib, sum_sub_distrib] at this ⊢
    --> ⊢ ((∑ x ∈ W Q n, ∑ x_1, ∑ x_2, qf (kIn ht a X x_1 x_2) fun c => ψ (x_1 :: c :: x_2 :: x)) + ∑ x ∈ W Q n, ∑ x_1, ∑ x_2, qf (kIn ht a X x_2 x_1) fun c => ψ (x_1 :: c :: x_2 :: x)) ≤ (∑ x ∈ W Q n, ∑ x_1, ∑ x_2, qf K fun c => ψ (x_1 :: c :: x_2 :: x)) - ∑ x ∈ W Q n, ∑ x_1, ∑ x_2, qf (fun p q => g * dl p q) fun c => ψ (x_1 :: c :: x_2 :: x)
    linarith
  have down : ∀ m r, m + r = n → FF ht a X (m + 1) r ψ ≤ FF ht a X 1 n ψ := by
    intro m; induction m with
    --> ⊢ ∀ (r : ℕ), 0 + r = n → FF ht a X (0 + 1) r ψ ≤ FF ht a X 1 n ψ
    | zero => intro r hr; /-> r : ℕ;  hr : 0 + r = n -/ simp [← hr]
    | succ m ih =>
      --> m : ℕ;  ih : ∀ (r : ℕ), m + r = n → FF ht a X (m + 1) r ψ ≤ FF ht a X 1 n ψ
      --> ⊢ ∀ (r : ℕ), m + 1 + r = n → FF ht a X (m + 1 + 1) r ψ ≤ FF ht a X 1 n ψ
      intro r hr
      --> r : ℕ;  hr : m + 1 + r = n
      refine le_trans (sub_nonneg.1 ?_) (ih (r + 1) (by omega))
      --> ⊢ 0 ≤ FF ht a X (m + 1) (r + 1) ψ - FF ht a X (m + 1 + 1) r ψ
      rw [FF_step X sa h]
      --> ⊢ 0 ≤ ∑ w ∈ W Q r, ∑ h, ∑ k, qf (kLevel ht a X (m + 1) h k) fun p => zz ht a ψ (m + 1) (k :: (w ++ [h])) p.1 p.2
      refine sum_nonneg fun w _ => sum_nonneg fun g _ => sum_nonneg fun k _ => ?_
      --> h0 : ∀ (h k : Q), PD (fun c c' => K c c' - g✝ * dl c c' + (T h c - T c k) * dl c c' - …) fun c => adj h c ∧ adj c k
      --> start : FF ht a X 1 n ψ ≤ loc K (n + 2) ψ ψ - g✝ * ip (n + 2 + 1) ψ ψ;  w : List Q;  x✝² : w ∈ W Q r
      --> g : Q;  x✝¹ : g ∈ univ;  k : Q;  x✝ : k ∈ univ
      --> ⊢ 0 ≤ qf (kLevel ht a X (m + 1) g k) fun p => zz ht a ψ (m + 1) (k :: (w ++ [g])) p.1 p.2
      by_cases e : (par g + par k + (m + 1)) % 2 = 0
      --> e : (par g + par k + (m + 1)) % 2 = 0
      · exact (h1 m (by omega) g k e).qf _ fun p h0 => ⟨sL (k :: w) h0, sR h0⟩
      --> e : ¬(par g + par k + (m + 1)) % 2 = 0
      · have : ∀ i j, zz ht a ψ (m + 1) (k :: (w ++ [g])) i j = 0 := fun i j => by
          --> i j : ι  ⊢ zz ht a ψ (m + 1) (k :: (w ++ [g])) i j = 0
          by_contra h0
          --> h0 : ¬zz ht a ψ (m + 1) (k :: (w ++ [g])) i j = 0  ⊢ False
          have := hp _ _ (sL (k :: w) h0)
          --> this : (par g + par (ht i)) % 2 = 1
          have := hp _ _ (sR h0)
          --> this : (par k + par (ht j)) % 2 = 1
          have := (zz_supp ha par hp h0).2.2
          --> this : (par (ht i) + par (ht j) + (m + 1)) % 2 = 0
          omega
        simp [this, qf]
  have last : 0 ≤ FF ht a X (n + 1) 0 ψ := by
    let y : Q × ι × ι → ℝ := fun p => zz ht a ψ (n + 1) [p.1] p.2.1 p.2.2
    have hr : ∀ i j, ∑ p, row ht a i j p * y p = 0 := by
      intro i j
      --> i j : ι
      have := zz_left (ht := ht) sa h (n + 1) [] i j
      --> this : zz ht a ψ (n + 1 + 1) [] i j = ∑ l, a i l * zz ht a ψ (n + 1) ([] ++ [ht i]) l j
      rw [zz, ← sub_eq_zero] at this
      --> this : ∑ l, a j l * zz ht a ψ (n + 1) [ht j] i l - ∑ l, a i l * zz ht a ψ (n + 1) ([] ++ [ht i]) l j = 0
      simpa [row, y, sub_mul, Fintype.sum_prod_type, ite_and] using this
    refine (h2.qf y fun p h0 => ⟨sL [] h0, sR h0⟩).trans_eq ?_
    --> ⊢ qf (kEnd ht a X (n + 1) big χ) y = FF ht a X (n + 1) 0 ψ
    unfold kEnd
    --> ⊢ qf (fun p q => (if p.1 = q.1 then kX ht X (n + 1) p.1 p.2 q.2 + kX ht X (n + 1) p.1 p.2.swap q.2.swap else 0) + big * (χ p * χ q + ∑ i, ∑ j, row ht a i j p * row ht a i j q)) y = FF ht a X (n + 1) 0 ψ
    rw [qf_add, qf_smul, qf_add, qf_sq]
    --> ⊢ qf (fun p q => if p.1 = q.1 then … else 0) y + big * ((∑ p, χ p * y p) ^ 2 + qf (fun p q => …) y) = FF ht a X (n + 1) 0 ψ
    simp only [qf_sum, qf_sq, hr, show ∑ p, χ p * y p = 0 from hχ]
    --> ⊢ … + big * (0 ^ 2 + ∑ x, ∑ x, 0 ^ 2) = FF ht a X (n + 1) 0 ψ
    have : qf (fun p q : Q × ι × ι => if p.1 = q.1 then kX ht X (n + 1) p.1 p.2 q.2 +
        kX ht X (n + 1) p.1 p.2.swap q.2.swap else 0) y =
        ∑ k, qf (fun p q => kX ht X (n + 1) k p q + kX ht X (n + 1) k p.swap q.swap) fun p => y (k, p) := by
      simp only [qf, Fintype.sum_prod_type (α₁ := Q)]; /-> ⊢ ∑ x, ∑ x_1, ∑ x_2, ∑ x_3, (y (x, x_1) * if x = x_2 then kX ht X (n + 1) x x_1 x_3 + kX ht X (n + 1) x x_1.swap x_3.swap else 0) * y (x_2, x_3) = ∑ k, ∑ x, ∑ x_1, y (k, x) * (kX ht X (n + 1) k x x_1 + kX ht X (n + 1) k x.swap x_1.swap) * y (k, x_1) -/ simp
    rw [this]; /-> ⊢ (∑ k, qf (fun p q => kX ht X (n + 1) k p q + kX ht X (n + 1) k p.swap q.swap) fun p => y (k, p)) + big * (0 ^ 2 + ∑ x, ∑ x, 0 ^ 2) = FF ht a X (n + 1) 0 ψ -/ simp [FF, sum_W_zero, qf_add, qf_swap, y]
  linarith [down n 0 rfl]

/-- Temple's inequality, for two symmetric bilinear forms. -/
theorem temple {K : Q → Q → ℝ} (sK : ∀ a b, K a b = K b a) {n : ℕ} {g η ρ t : ℝ} {tr : Prop}
    (hg : Gap K adj n g tr) {φ : List Q → ℝ} (hφ : Good adj φ) (hn : 0 < ip (n + 1) φ φ)
    (hη : |loc K n φ φ| ≤ η * ip (n + 1) φ φ)
    (hρ : ∀ ψ, Good adj ψ → loc K n ψ φ ^ 2 ≤ ρ * ip (n + 1) ψ ψ * ip (n + 1) φ φ)
    (g0 : 0 < g) (c1 : η ≤ 0.5 * g) (c2 : ρ ≤ 0.005 * g ^ 2) (c3 : η < t) (c4 : ρ ≤ (t - η) * (0.99 * g))
    (ψ : List Q → ℝ) (hψ : Good adj ψ) : 0 ≤ loc K n ψ ψ + t * ip (n + 1) ψ ψ := by
  obtain ⟨χ, lin, -, gap⟩ := hg
  --> χ : (List Q → ℝ) → ℝ
  --> lin : ∀ (s t : ℝ) (ψ φ : List Q → ℝ), (χ fun w => s * ψ w + t * φ w) = s * χ ψ + t * χ φ
  --> gap : ∀ (ψ : List Q → ℝ), Good adj ψ → χ ψ = 0 → g * ip (n + 1) ψ ψ ≤ loc K n ψ ψ
  have good : ∀ (s t : ℝ) {ψ φ}, Good adj ψ → Good adj φ → Good adj fun w => s * ψ w + t * φ w :=
    fun s t ψ φ a b => ⟨fun u v => by rw [a.cyc, b.cyc], fun x y w h => by simp [a.supp x y w h, b.supp x y w h]⟩
  have bs : ∀ ψ φ, loc K n ψ φ = loc K n φ ψ := fun ψ φ => by
    --> hφ : Good adj φ✝;  hn : 0 < ip (n + 1) φ✝ φ✝;  hη : |loc K n φ✝ φ✝| ≤ η * ip (n + 1) φ✝ φ✝
    --> hρ : ∀ (ψ : List Q → ℝ), Good adj ψ → loc K n ψ φ✝ ^ 2 ≤ ρ * ip (n + 1) ψ ψ * ip (n + 1) φ✝ φ✝
    --> hψ : Good adj ψ✝  ⊢ loc K n ψ φ = loc K n φ ψ
    unfold loc; rw [sum_comm]; congr! 3; /-> x✝¹ : Q;  a✝¹ : x✝¹ ∈ univ;  x✝ : Q;  a✝ : x✝ ∈ univ  ⊢ K x✝ x✝¹ = K x✝¹ x✝ -/ exacts [sK _ _, by simp [mul_comm]]
  have is : ∀ ψ φ : List Q → ℝ, ip (n + 1) ψ φ = ip (n + 1) φ ψ := fun ψ φ => by simp [ip, mul_comm]
  have bl : ∀ (s t : ℝ) ψ φ ξ, loc K n (fun w => s * ψ w + t * φ w) ξ = s * loc K n ψ ξ + t * loc K n φ ξ := by
    intros; simp only [loc, mul_sum, ← sum_add_distrib]; congr! 3; /-> x✝² : Q;  a✝² : x✝² ∈ univ;  x✝¹ : Q;  a✝¹ : x✝¹ ∈ univ;  x✝ : List Q;  a✝ : x✝ ∈ W Q n  ⊢ K x✝² x✝¹ * ((s✝ * ψ✝ (x✝² :: x✝) + t✝ * φ✝ (x✝² :: x✝)) * ξ✝ (x✝¹ :: x✝)) = s✝ * (K x✝² x✝¹ * (ψ✝ (x✝² :: x✝) * ξ✝ (x✝¹ :: x✝))) + t✝ * (K x✝² x✝¹ * (φ✝ (x✝² :: x✝) * ξ✝ (x✝¹ :: x✝))) -/ ring
  have il : ∀ (s t : ℝ) (ψ φ ξ : List Q → ℝ), ip (n + 1) (fun w => s * ψ w + t * φ w) ξ = s * ip (n + 1) ψ ξ + t * ip (n + 1) φ ξ := by
    intros; simp only [ip, mul_sum, ← sum_add_distrib]; congr! 1; /-> x✝ : List Q;  a✝ : x✝ ∈ W Q (n + 1)  ⊢ (s✝ * ψ✝ x✝ + t✝ * φ✝ x✝) * ξ✝ x✝ = s✝ * (ψ✝ x✝ * ξ✝ x✝) + t✝ * (φ✝ x✝ * ξ✝ x✝) -/ ring
  have b2 : ∀ (s t : ℝ) ψ, loc K n (fun w => s * ψ w + t * φ w) (fun w => s * ψ w + t * φ w) =
      s ^ 2 * loc K n ψ ψ + 2 * s * t * loc K n ψ φ + t ^ 2 * loc K n φ φ := by
    intro s t ψ; rw [bl, bs ψ, bs φ, bl, bl, bs φ ψ]; /-> c3 : η < t✝;  c4 : ρ ≤ (t✝ - η) * (0.99 * g);  hψ : Good adj ψ✝;  s : ℝ  ⊢ s * (s * loc K n ψ ψ + t * loc K n ψ φ) + t * (s * loc K n ψ φ + t * loc K n φ φ) = … -/ ring
  have i2 : ∀ (s t : ℝ) ψ, ip (n + 1) (fun w => s * ψ w + t * φ w) (fun w => s * ψ w + t * φ w) =
      s ^ 2 * ip (n + 1) ψ ψ + 2 * s * t * ip (n + 1) ψ φ + t ^ 2 * ip (n + 1) φ φ := by
    intro s t ψ; rw [il, is ψ, is φ, il, il, is φ ψ]; /-> c3 : η < t✝;  c4 : ρ ≤ (t✝ - η) * (0.99 * g);  hψ : Good adj ψ✝;  s : ℝ  ⊢ s * (s * ip (n + 1) ψ ψ + t * ip (n + 1) ψ φ) + t * (s * ip (n + 1) ψ φ + t * ip (n + 1) φ φ) = … -/ ring
  obtain ⟨ξ, α, hξ, o, rfl⟩ : ∃ ξ α, Good adj ξ ∧ ip (n + 1) ξ φ = 0 ∧ ψ = fun w => 1 * ξ w + α * φ w :=
    ⟨_, ip (n + 1) ψ φ / ip (n + 1) φ φ, good 1 (-(ip (n + 1) ψ φ / ip (n + 1) φ φ)) hψ hφ,
      by rw [il]; field_simp; ring, by funext w; /-> w : List Q  ⊢ ψ w = 1 * (1 * ψ w + -(ip (n + 1) ψ φ / ip (n + 1) φ φ) * φ w) + ip (n + 1) ψ φ / ip (n + 1) φ φ * φ w -/ ring⟩
  --> ⊢ 0 ≤ (loc K n (fun w => 1 * ξ w + α * φ w) fun w => 1 * ξ w + α * φ w) + t * ip (n + 1) (fun w => 1 * ξ w + α * φ w) fun w => 1 * ξ w + α * φ w
  have r := hρ ξ hξ
  --> r : loc K n ξ φ ^ 2 ≤ ρ * ip (n + 1) ξ ξ * ip (n + 1) φ φ
  have m0 : 0 ≤ ip (n + 1) ξ ξ := sum_nonneg fun _ _ => mul_self_nonneg _
  obtain ⟨e1, e2⟩ := abs_le.1 hη
  --> e1 : -(η * ip (n + 1) φ φ) ≤ loc K n φ φ;  e2 : loc K n φ φ ≤ η * ip (n + 1) φ φ
  have χ0 : χ φ ≠ 0 := fun h => by nlinarith [gap φ hφ h, mul_pos g0 hn]
  have key := gap _ (good 1 (-(χ ξ / χ φ)) hξ hφ) (by rw [lin]; field_simp; /-> ⊢ χ ξ * (1 + -1) = 0 -/ ring)
  --> key : (g * ip (n + 1) (fun w => 1 * ξ w + -(χ ξ / χ φ) * φ w) fun w => 1 * ξ w + -(χ ξ / χ φ) * φ w) ≤ loc K n (fun w => 1 * ξ w + -(χ ξ / χ φ) * φ w) fun w => 1 * ξ w + -(χ ξ / χ φ) * φ w
  rw [b2, i2, o] at key ⊢
  --> key : g * (1 ^ 2 * ip (n + 1) ξ ξ + 2 * 1 * -(χ ξ / χ φ) * 0 + (-(χ ξ / χ φ)) ^ 2 * ip (n + 1) φ φ) ≤ 1 ^ 2 * loc K n ξ ξ + 2 * 1 * -(χ ξ / χ φ) * loc K n ξ φ + (-(χ ξ / χ φ)) ^ 2 * loc K n φ φ
  --> ⊢ 0 ≤ 1 ^ 2 * loc K n ξ ξ + 2 * 1 * α * loc K n ξ φ + α ^ 2 * loc K n φ φ + t * (1 ^ 2 * ip (n + 1) ξ ξ + 2 * 1 * α * 0 + α ^ 2 * ip (n + 1) φ φ)
  generalize -(χ ξ / χ φ) = s at key
  --> s : ℝ
  --> key : g * (1 ^ 2 * ip (n + 1) ξ ξ + 2 * 1 * s * 0 + s ^ 2 * ip (n + 1) φ φ) ≤ 1 ^ 2 * loc K n ξ ξ + 2 * 1 * s * loc K n ξ φ + s ^ 2 * loc K n φ φ
  generalize ip (n + 1) ξ ξ = m at *
  --> m : ℝ;  r : loc K n ξ φ ^ 2 ≤ ρ * m * ip (n + 1) φ φ;  m0 : 0 ≤ m
  --> key : g * (1 ^ 2 * m + 2 * 1 * s * 0 + s ^ 2 * ip (n + 1) φ φ) ≤ …
  --> ⊢ 0 ≤ … + t * (1 ^ 2 * m + 2 * 1 * α * 0 + α ^ 2 * ip (n + 1) φ φ)
  generalize ip (n + 1) φ φ = N at *
  --> N : ℝ;  hn : 0 < N;  hη : |loc K n φ φ| ≤ η * N
  --> hρ : ∀ (ψ : List Q → ℝ), Good adj ψ → loc K n ψ φ ^ 2 ≤ ρ * ip (n + 1) ψ ψ * N
  --> i2 : ∀ (s t : ℝ) (ψ : List Q → ℝ), … = … + t ^ 2 * N;  e1 : -(η * N) ≤ loc K n φ φ
  --> e2 : loc K n φ φ ≤ η * N;  r : loc K n ξ φ ^ 2 ≤ ρ * m * N
  --> key : g * (1 ^ 2 * m + 2 * 1 * s * 0 + s ^ 2 * N) ≤ …
  --> ⊢ 0 ≤ … + t * (1 ^ 2 * m + 2 * 1 * α * 0 + α ^ 2 * N)
  generalize loc K n ξ φ = c at *
  --> c : ℝ;  r : c ^ 2 ≤ ρ * m * N
  --> key : g * (1 ^ 2 * m + 2 * 1 * s * 0 + s ^ 2 * N) ≤ 1 ^ 2 * loc K n ξ ξ + 2 * 1 * s * c + s ^ 2 * loc K n φ φ
  --> ⊢ 0 ≤ 1 ^ 2 * loc K n ξ ξ + 2 * 1 * α * c + α ^ 2 * loc K n φ φ + t * (1 ^ 2 * m + 2 * 1 * α * 0 + α ^ 2 * N)
  have η0 : 0 ≤ η := by nlinarith
  have amgm : ∀ x y z : ℝ, 0 ≤ x → 0 ≤ y → z ^ 2 ≤ x * y → 2 * z ≤ x + y := fun x y z hx hy h =>
    le_of_sq_le_sq (by nlinarith [sq_nonneg (x - y)]) (by positivity)
  have a1 := amgm (0.01 * g * m) (0.5 * g * N * s ^ 2) (s * c) (by positivity) (by positivity) (by
    --> ⊢ (s * c) ^ 2 ≤ 1e-2 * g * m * (0.5 * g * N * s ^ 2)
    calc (s * c) ^ 2 = s ^ 2 * c ^ 2 := by ring
      _ ≤ s ^ 2 * (0.005 * g ^ 2 * m * N) := by grw [r, c2]
      _ = _ := by ring)
  --> a1 : 2 * (s * c) ≤ 1e-2 * g * m + 0.5 * g * N * s ^ 2
  have tp := sub_pos.2 c3
  --> tp : 0 < t - η
  have a2 := amgm (0.99 * g * m) ((t - η) * N * α ^ 2) (-(α * c)) (by positivity) (by positivity) (by
    --> ⊢ (-(α * c)) ^ 2 ≤ 0.99 * g * m * ((t - η) * N * α ^ 2)
    calc (-(α * c)) ^ 2 = α ^ 2 * c ^ 2 := by ring
      _ ≤ α ^ 2 * ((t - η) * (0.99 * g) * m * N) := by grw [r, c4]
      _ = _ := by ring)
  --> a2 : 2 * -(α * c) ≤ 0.99 * g * m + (t - η) * N * α ^ 2
  have a3 : s ^ 2 * loc K n φ φ ≤ s ^ 2 * (0.5 * g * N) := by grw [e2, c1]
  have a4 := mul_le_mul_of_nonneg_left e1 (sq_nonneg α)
  --> a4 : α ^ 2 * -(η * N) ≤ α ^ 2 * loc K n φ φ
  have a5 : 0 ≤ t * m := mul_nonneg (by linarith) m0
  linarith

end Sch
end

/-! ## The energy and the variance of a matrix product state on a ring -/

noncomputable section
namespace Sch
open Finset Matrix

section Spectral
variable {J : Type} [Fintype J] [DecidableEq J]

def nv (x : J → ℝ) : ℝ := √(x ⬝ᵥ x)
lemma nv_nonneg (x : J → ℝ) : 0 ≤ nv x := Real.sqrt_nonneg _
lemma nv_le {x : J → ℝ} {c : ℝ} : nv x ≤ c ↔ 0 ≤ c ∧ x ⬝ᵥ x ≤ c ^ 2 := Real.sqrt_le_iff
lemma nv_sq (x : J → ℝ) : nv x ^ 2 = x ⬝ᵥ x := Real.sq_sqrt (sum_nonneg fun _ _ => mul_self_nonneg _)
lemma dot_le {x y : J → ℝ} {a b : ℝ} (ha : nv x ≤ a) (hb : nv y ≤ b) : |x ⬝ᵥ y| ≤ a * b := by
  refine le_trans ?_ (mul_le_mul ha hb (nv_nonneg _) ((nv_nonneg _).trans ha))
  --> ⊢ |x ⬝ᵥ y| ≤ nv x * nv y
  refine abs_le_of_sq_le_sq ?_ (mul_nonneg (nv_nonneg _) (nv_nonneg _))
  --> ⊢ (x ⬝ᵥ y) ^ 2 ≤ (nv x * nv y) ^ 2
  rw [mul_pow, nv_sq, nv_sq]
  --> ⊢ (x ⬝ᵥ y) ^ 2 ≤ x ⬝ᵥ x * y ⬝ᵥ y
  simpa only [dotProduct, sq] using sum_mul_sq_le_sq_mul_sq univ x y

/-- The operator norm of `G` is at most `g`. -/
def Bd (G : Matrix J J ℝ) (g : ℝ) : Prop := 0 ≤ g ∧ ∀ x c, nv x ≤ c → nv (G *ᵥ x) ≤ g * c

lemma Bd.of_sq {G : Matrix J J ℝ} {g : ℝ} (g0 : 0 ≤ g) (h : ∀ x, G *ᵥ x ⬝ᵥ G *ᵥ x ≤ g ^ 2 * (x ⬝ᵥ x)) : Bd G g :=
  ⟨g0, fun x c hc => nv_le.2 ⟨mul_nonneg g0 (nv_le.1 hc).1, by grw [h x, (nv_le.1 hc).2, mul_pow]⟩⟩
lemma Bd.one : Bd (1 : Matrix J J ℝ) 1 := ⟨zero_le_one, by simp⟩
lemma Bd.mul {F G : Matrix J J ℝ} {f g : ℝ} (a : Bd F f) (b : Bd G g) : Bd (F * G) (f * g) :=
  ⟨mul_nonneg a.1 b.1, fun x c h => by rw [← mulVec_mulVec, mul_assoc]; /-> ⊢ nv (F *ᵥ G *ᵥ x) ≤ f * (g * c) -/ exact a.2 _ _ (b.2 _ _ h)⟩
lemma Bd.pow {G : Matrix J J ℝ} {g : ℝ} (a : Bd G g) (n : ℕ) : Bd (G ^ n) (g ^ n) := by
  induction n with
  --> ⊢ Bd (G ^ 0) (g ^ 0)
  | zero => simpa using Bd.one
  --> ih : Bd (G ^ n) (g ^ n)  ⊢ Bd (G ^ (n + 1)) (g ^ (n + 1))
  | succ n ih => simpa [pow_succ] using ih.mul a
lemma Bd.mono {G : Matrix J J ℝ} {f g : ℝ} (a : Bd G f) (h : f ≤ g) : Bd G g :=
  ⟨a.1.trans h, fun x c hc => (a.2 x c hc).trans (mul_le_mul_of_nonneg_right h (nv_le.1 hc).1)⟩

lemma eigen {M : Matrix J J ℝ} (hM : Mᵀ = M) : ∃ (e : J → J → ℝ) (l : J → ℝ), (∀ i, M *ᵥ e i = l i • e i) ∧
    (∀ i, e i ⬝ᵥ e i = 1) ∧ (∀ x, x ⬝ᵥ x = ∑ i, (e i ⬝ᵥ x) ^ 2) ∧ ∀ G : Matrix J J ℝ, G.trace = ∑ i, e i ⬝ᵥ G *ᵥ e i := by
  have h : M.IsHermitian := hM
  have u : ∀ j k, ∑ i, h.eigenvectorBasis i j * h.eigenvectorBasis i k = if j = k then 1 else 0 := fun j k => by
    --> j k : J
    --> ⊢ ∑ i, (h.eigenvectorBasis i).ofLp j * (h.eigenvectorBasis i).ofLp k = if j = k then 1 else 0
    simpa [Matrix.mul_apply, Matrix.one_apply] using congrFun₂ (mem_unitaryGroup_iff.1 h.eigenvectorUnitary.2) j k
  have t : ∀ G : Matrix J J ℝ, G.trace = ∑ i, ⇑(h.eigenvectorBasis i) ⬝ᵥ G *ᵥ ⇑(h.eigenvectorBasis i) := by
    intro G
    --> G : Matrix J J ℝ
    simp only [dotProduct, mulVec, Finset.mul_sum, mul_left_comm _ (G _ _)]
    --> ⊢ G.trace = ∑ i, ∑ x, ∑ x_1, G x x_1 * ((h.eigenvectorBasis i).ofLp x * (h.eigenvectorBasis i).ofLp x_1)
    rw [← sum_comm_cycle]; /-> ⊢ G.trace = ∑ x, ∑ y, ∑ z, G x y * ((h.eigenvectorBasis z).ofLp x * (h.eigenvectorBasis z).ofLp y) -/ simp [← Finset.mul_sum, u, trace]
  refine ⟨fun i => ⇑(h.eigenvectorBasis i), h.eigenvalues, h.mulVec_eigenvectorBasis, fun i => ?_, fun x => ?_, t⟩
  --> i : J  ⊢ (fun i => (h.eigenvectorBasis i).ofLp) i ⬝ᵥ (fun i => (h.eigenvectorBasis i).ofLp) i = 1
  · simpa [Matrix.mul_apply, dotProduct, -Unitary.star_mul_self_of_mem] using
      congrFun₂ (mem_unitaryGroup_iff'.1 h.eigenvectorUnitary.2) i i
  --> x : J → ℝ  ⊢ x ⬝ᵥ x = ∑ i, ((fun i => (h.eigenvectorBasis i).ofLp) i ⬝ᵥ x) ^ 2
  · rw [← trace_vecMulVec, t]; congr! 1
    --> x✝ : J;  a✝ : x✝ ∈ univ
    --> ⊢ (h.eigenvectorBasis x✝).ofLp ⬝ᵥ vecMulVec x x *ᵥ (h.eigenvectorBasis x✝).ofLp = (… x✝ ⬝ᵥ x) ^ 2
    simp [vecMulVec_mulVec, sq, dotProduct_comm x]

/-- The constants that say how well the transfer matrix is described by its fixed point. -/
structure Mix where
  (t δ ζ θ c τ : ℝ)
  (m k : ℕ)

def Mix.poly (p : Mix) (x : ℝ) : ℝ := (x ^ (p.m + 1) * (x - p.c)) ^ 2

def Mix.OK (p : Mix) (card : ℝ) : Prop :=
  0 < p.t ∧ (2 * p.k + 2) * (2 * p.t) ≤ 0.001 ∧ p.ζ ≤ 0.001 ∧ p.δ ≤ 0.01 ∧ p.t ≤ p.δ * (1 - p.θ) ∧ 0 ≤ p.c ∧ p.c ≤ p.θ ∧
    p.θ ≤ 1 - 2 * p.t ∧ card * (p.θ / (1 - 2 * p.t)) ^ p.k ≤ p.ζ ∧ p.τ < p.poly (1 - 2 * p.t) + p.poly p.θ ∧ 0 < p.k

/-- High powers of `M` are controlled by the vectors `u`. -/
structure Ctl {P : Type} (M : Matrix J J ℝ) (u : P → J → ℝ) (p : Mix) (b : ℝ) : Prop where
  pos : ∀ q ≥ p.k, 0 < (M ^ q).trace
  bd : ∀ x, M *ᵥ x ⬝ᵥ M *ᵥ x ≤ (1 + 2 * p.t) ^ 2 * (x ⬝ᵥ x)
  decay : ∀ a ≤ 2 * p.k + 2, ∀ y c, (∀ i, |u i ⬝ᵥ y| ≤ c) → M ^ a *ᵥ y ⬝ᵥ M ^ a *ᵥ y ≤ (p.θ ^ a) ^ 2 * (y ⬝ᵥ y) + b * c ^ 2
  tr : ∀ q ≥ p.k, ∀ s ≤ 2 * p.k + 2, ∀ (G : Matrix J J ℝ) (g g0 : ℝ), Bd G g → (∀ i, |u i ⬝ᵥ G *ᵥ u i| ≤ g0) →
    |(G * M ^ q).trace| ≤ 1.01 * (g0 + p.ζ * g) * (M ^ (q + s)).trace

lemma Mix.OK.grow {p : Mix} {card : ℝ} (ok : p.OK card) {a : ℕ} (ha : a ≤ 2 * p.k + 2) : (1 + 2 * p.t) ^ a ≤ 1.01 := by
  have t0 := ok.1
  --> t0 : 0 < p.t
  have : (a : ℝ) ≤ 2 * p.k + 2 := by exact_mod_cast ha
  calc (1 + 2 * p.t) ^ a ≤ Real.exp (2 * p.t) ^ a := by gcongr; /-> ⊢ 1 + 2 * p.t ≤ Real.exp (2 * p.t) -/ linarith [Real.add_one_le_exp (2 * p.t)]
    _ ≤ Real.exp 0.001 := by rw [← Real.exp_nat_mul]; gcongr; /-> ⊢ ↑a * (2 * p.t) ≤ 1e-3 -/ nlinarith [ok.2.1]
    _ ≤ _ := (Real.exp_bound_div_one_sub_of_interval (by norm_num) (by norm_num)).trans (by norm_num)

lemma near_bound {G : Matrix J J ℝ} {u v u' v' : J → ℝ} {δ g g1 g0 : ℝ} (sG : Gᵀ = G) (hG : Bd G g) (hd : nv (v - u) ≤ δ)
    (hd' : nv (v' - u') ≤ δ) (h1 : nv (G *ᵥ v) ≤ g1) (h1' : nv (G *ᵥ v') ≤ g1) (h0 : |v ⬝ᵥ G *ᵥ v'| ≤ g0) :
    |u ⬝ᵥ G *ᵥ u'| ≤ g0 + 2 * δ * g1 + δ ^ 2 * g := by
  have a := abs_le.1 (dot_le hd h1')
  --> a : -(δ * g1) ≤ (v - u) ⬝ᵥ G *ᵥ v' ∧ (v - u) ⬝ᵥ G *ᵥ v' ≤ δ * g1
  have b := abs_le.1 (dot_le h1 hd')
  --> b : -(g1 * δ) ≤ G *ᵥ v ⬝ᵥ (v' - u') ∧ G *ᵥ v ⬝ᵥ (v' - u') ≤ g1 * δ
  have c := abs_le.1 (dot_le hd (hG.2 _ _ hd'))
  --> c : -(δ * (g * δ)) ≤ (v - u) ⬝ᵥ G *ᵥ (v' - u') ∧ (v - u) ⬝ᵥ G *ᵥ (v' - u') ≤ δ * (g * δ)
  have d := abs_le.1 h0
  --> d : -g0 ≤ v ⬝ᵥ G *ᵥ v' ∧ v ⬝ᵥ G *ᵥ v' ≤ g0
  rw [← sG, mulVec_transpose, ← dotProduct_mulVec] at b
  --> b : -(g1 * δ) ≤ v ⬝ᵥ G *ᵥ (v' - u') ∧ v ⬝ᵥ G *ᵥ (v' - u') ≤ g1 * δ
  simp only [mulVec_sub, dotProduct_sub, sub_dotProduct] at a b c d
  --> a : -(δ * g1) ≤ v ⬝ᵥ G *ᵥ v' - u ⬝ᵥ G *ᵥ v' ∧ v ⬝ᵥ G *ᵥ v' - u ⬝ᵥ G *ᵥ v' ≤ δ * g1
  --> b : -(g1 * δ) ≤ v ⬝ᵥ G *ᵥ v' - v ⬝ᵥ G *ᵥ u' ∧ v ⬝ᵥ G *ᵥ v' - v ⬝ᵥ G *ᵥ u' ≤ g1 * δ
  --> c : -(δ * (g * δ)) ≤ v ⬝ᵥ G *ᵥ v' - u ⬝ᵥ G *ᵥ v' - (v ⬝ᵥ G *ᵥ u' - u ⬝ᵥ G *ᵥ u') ∧ v ⬝ᵥ G *ᵥ v' - u ⬝ᵥ G *ᵥ v' - (v ⬝ᵥ G *ᵥ u' - u ⬝ᵥ G *ᵥ u') ≤ δ * (g * δ)
  rw [abs_le]
  --> ⊢ -(g0 + 2 * δ * g1 + δ ^ 2 * g) ≤ u ⬝ᵥ G *ᵥ u' ∧ u ⬝ᵥ G *ᵥ u' ≤ g0 + 2 * δ * g1 + δ ^ 2 * g
  constructor <;> linarith only [a.1, a.2, b.1, b.2, c.1, c.2, d.1, d.2]

lemma nv_sub {x y : J → ℝ} {a b : ℝ} (ha : nv x ≤ a) (hb : nv y ≤ b) : nv (x - y) ≤ a + b := by
  have := (abs_le.1 (dot_le ha hb)).1
  --> this : -(a * b) ≤ x ⬝ᵥ y
  rw [nv_le] at *
  --> ha : 0 ≤ a ∧ x ⬝ᵥ x ≤ a ^ 2;  hb : 0 ≤ b ∧ y ⬝ᵥ y ≤ b ^ 2
  --> ⊢ 0 ≤ a + b ∧ (x - y) ⬝ᵥ (x - y) ≤ (a + b) ^ 2
  refine ⟨add_nonneg ha.1 hb.1, ?_⟩
  --> ⊢ (x - y) ⬝ᵥ (x - y) ≤ (a + b) ^ 2
  simp only [dotProduct_sub, sub_dotProduct, dotProduct_comm y x]; /-> ⊢ x ⬝ᵥ x - x ⬝ᵥ y - (x ⬝ᵥ y - y ⬝ᵥ y) ≤ (a + b) ^ 2 -/ linarith [ha.2, hb.2]

theorem dominant {M : Matrix J J ℝ} (hM : Mᵀ = M) {v : J → ℝ} {p : Mix} (ok : p.OK (Fintype.card J))
    (hv : 0.9999 ≤ v ⬝ᵥ v)
    (hτ : (M ^ (p.m + 2 + (p.m + 2))).trace - 2 * p.c * (M ^ (p.m + 2 + (p.m + 1))).trace +
      p.c ^ 2 * (M ^ (p.m + 1 + (p.m + 1))).trace ≤ p.τ) :
    (∀ x, x ⬝ᵥ M *ᵥ x ≤ 1.2 * (x ⬝ᵥ x)) ∧ (nv (M *ᵥ v - v) ≤ p.t →
      ∃ u, nv (v - u) ≤ p.δ ∧ (∃ z, u = M *ᵥ z) ∧ Ctl M (fun _ : Unit => u) p 2) := by
  have grow := @ok.grow
  --> grow : ∀ {a : ℕ}, a ≤ 2 * p.k + 2 → (1 + 2 * p.t) ^ a ≤ 1.01
  obtain ⟨t0, tk, ζ1, δ1, tδ, c0, cθ, θ1, hζ, hp, k0⟩ := ok
  --> t0 : 0 < p.t;  tk : (2 * ↑p.k + 2) * (2 * p.t) ≤ 1e-3;  ζ1 : p.ζ ≤ 1e-3;  δ1 : p.δ ≤ 1e-2
  --> tδ : p.t ≤ p.δ * (1 - p.θ);  c0 : 0 ≤ p.c;  cθ : p.c ≤ p.θ;  θ1 : p.θ ≤ 1 - 2 * p.t
  --> hζ : ↑(Fintype.card J) * (p.θ / (1 - 2 * p.t)) ^ p.k ≤ p.ζ
  --> hp : p.τ < p.poly (1 - 2 * p.t) + p.poly p.θ;  k0 : 0 < p.k
  obtain ⟨e, l, eig, one, pars, tr⟩ := eigen hM
  --> e : J → J → ℝ;  l : J → ℝ;  eig : ∀ (i : J), M *ᵥ e i = l i • e i;  one : ∀ (i : J), e i ⬝ᵥ e i = 1
  --> pars : ∀ (x : J → ℝ), x ⬝ᵥ x = ∑ i, (e i ⬝ᵥ x) ^ 2
  --> tr : ∀ (G : Matrix J J ℝ), G.trace = ∑ i, e i ⬝ᵥ G *ᵥ e i
  have t1 : 2 * p.t ≤ 0.001 := by nlinarith [Nat.cast_nonneg (α := ℝ) p.k]
  have δ0 : 0 ≤ p.δ := by nlinarith
  have θ0 : 0 ≤ p.θ := c0.trans cθ
  have eM : ∀ i x, e i ⬝ᵥ M *ᵥ x = l i * (e i ⬝ᵥ x) := fun i x => by
    --> i : J;  x : J → ℝ  ⊢ e i ⬝ᵥ M *ᵥ x = l i * e i ⬝ᵥ x
    rw [dotProduct_mulVec, ← mulVec_transpose, hM, eig]; /-> ⊢ l i • e i ⬝ᵥ x = l i * e i ⬝ᵥ x -/ simp
  have pw : ∀ q i, M ^ q *ᵥ e i = l i ^ q • e i := by
    intro q i; induction q with
    --> i : J  ⊢ M ^ 0 *ᵥ e i = l i ^ 0 • e i
    | zero => simp
    --> i : J;  q : ℕ;  ih : M ^ q *ᵥ e i = l i ^ q • e i  ⊢ M ^ (q + 1) *ᵥ e i = l i ^ (q + 1) • e i
    | succ q ih => rw [pow_succ', ← mulVec_mulVec, ih, mulVec_smul, eig, smul_smul, pow_succ]
  have trG : ∀ (G : Matrix J J ℝ) (q : ℕ), (G * M ^ q).trace = ∑ i, l i ^ q * (e i ⬝ᵥ G *ᵥ e i) := fun G q => by
    --> G : Matrix J J ℝ;  q : ℕ  ⊢ (G * M ^ q).trace = ∑ i, l i ^ q * e i ⬝ᵥ G *ᵥ e i
    simp only [tr, ← mulVec_mulVec, pw, mulVec_smul, dotProduct_smul, smul_eq_mul]
  have trM : ∀ q : ℕ, (M ^ q).trace = ∑ i, l i ^ q := fun q => by simpa [one] using trG 1 q
  have mono : ∀ x y, p.c ≤ x → x ≤ |y| → p.poly x ≤ p.poly y := by
    intro x y h1 h2
    --> x y : ℝ;  h1 : p.c ≤ x;  h2 : x ≤ |y|
    have x0 := c0.trans h1
    --> x0 : 0 ≤ x
    have := sub_nonneg.2 h1
    --> this : 0 ≤ x - p.c
    rw [Mix.poly, Mix.poly, ← sq_abs (y ^ _ * _), abs_mul, abs_pow]
    --> ⊢ (x ^ (p.m + 1) * (x - p.c)) ^ 2 ≤ (|y| ^ (p.m + 1) * |y - p.c|) ^ 2
    gcongr
    --> ⊢ x - p.c ≤ |y - p.c|
    linarith [abs_sub_abs_le_abs_sub y p.c, abs_of_nonneg c0]
  have sp : ∑ i, p.poly (l i) ≤ p.τ := by
    refine le_of_eq_of_le ?_ hτ
    --> ⊢ ∑ i, p.poly (l i) = (M ^ (p.m + 2 + (p.m + 2))).trace - 2 * p.c * (M ^ (p.m + 2 + (p.m + 1))).trace + p.c ^ 2 * (M ^ (p.m + 1 + (p.m + 1))).trace
    simp only [trM, Finset.mul_sum, ← sum_sub_distrib, ← sum_add_distrib, Mix.poly]; congr! 1; /-> x✝ : J;  a✝ : x✝ ∈ univ  ⊢ (l x✝ ^ (p.m + 1) * (l x✝ - p.c)) ^ 2 = l x✝ ^ (p.m + 2 + (p.m + 2)) - 2 * p.c * l x✝ ^ (p.m + 2 + (p.m + 1)) + p.c ^ 2 * l x✝ ^ (p.m + 1 + (p.m + 1)) -/ ring
  refine ⟨fun x => ?_, fun ht => ?_⟩
  --> x : J → ℝ  ⊢ x ⬝ᵥ M *ᵥ x ≤ 1.2 * x ⬝ᵥ x
  · have b : ∀ i, |l i| ≤ 1.2 := by
      intro i; by_contra! h
      --> i : J;  h : 1.2 < |l i|  ⊢ False
      have a := single_le_sum (f := fun i => p.poly (l i)) (fun _ _ => sq_nonneg _) (mem_univ i)
      --> a : p.poly (l i) ≤ ∑ x, p.poly (l x)
      have c1 : 0 ≤ 1 - p.c := by linarith
      have c : (1.2 * (1.2 * (1 - p.c))) ^ 2 ≤ p.poly 1.2 := by
        unfold Mix.poly; gcongr (?_ * ?_) ^ 2
        --> ⊢ 1.2 ≤ 1.2 ^ (p.m + 1)
        exacts [le_self_pow₀ (by norm_num) (by omega), by linarith]
      have d : p.poly 1 = (1 - p.c) ^ 2 := by simp [Mix.poly]
      linarith [mono _ _ (by linarith) h.le, mono p.θ 1 cθ (by rw [abs_one]; /-> ⊢ p.θ ≤ 1 -/ linarith),
        mono (1 - 2 * p.t) 1 (by linarith) (by rw [abs_one]; linarith), sq_nonneg (1 - p.c)]
    have : Bd M 1.2 := Bd.of_sq (by norm_num) fun x => by
      --> ⊢ M *ᵥ x ⬝ᵥ M *ᵥ x ≤ 1.2 ^ 2 * x ⬝ᵥ x
      rw [pars, pars x, Finset.mul_sum]; refine sum_le_sum fun i _ => ?_
      --> i : J;  x✝ : i ∈ univ  ⊢ (e i ⬝ᵥ M *ᵥ x) ^ 2 ≤ 1.2 ^ 2 * (e i ⬝ᵥ x) ^ 2
      rw [eM, mul_pow, ← sq_abs (l i)]; gcongr; /-> ⊢ |l i| ≤ 1.2 -/ exact b i
    rw [← nv_sq]; /-> ⊢ x ⬝ᵥ M *ᵥ x ≤ 1.2 * nv x ^ 2 -/ linarith only [(abs_le.1 (dot_le (le_refl (nv x)) (this.2 x _ le_rfl))).2]
  --> ht : nv (M *ᵥ v - v) ≤ p.t  ⊢ ∃ u, nv (v - u) ≤ p.δ ∧ (∃ z, u = M *ᵥ z) ∧ Ctl M (fun x => u) p 2
  have res : ∑ i, (l i - 1) ^ 2 * (e i ⬝ᵥ v) ^ 2 ≤ p.t ^ 2 := by
    refine le_of_eq_of_le ?_ (nv_le.1 ht).2
    --> ⊢ ∑ i, (l i - 1) ^ 2 * (e i ⬝ᵥ v) ^ 2 = (M *ᵥ v - v) ⬝ᵥ (M *ᵥ v - v)
    rw [pars]; congr! 1; rw [dotProduct_sub, eM]; /-> x✝ : J;  a✝ : x✝ ∈ univ  ⊢ (l x✝ - 1) ^ 2 * (e x✝ ⬝ᵥ v) ^ 2 = (l x✝ * e x✝ ⬝ᵥ v - e x✝ ⬝ᵥ v) ^ 2 -/ ring
  obtain ⟨o, ho⟩ : ∃ o, (l o - 1) ^ 2 ≤ (2 * p.t) ^ 2 := by
    by_contra! h
    --> h : ∀ (o : J), (2 * p.t) ^ 2 < (l o - 1) ^ 2  ⊢ False
    have : ∑ i, (2 * p.t) ^ 2 * (e i ⬝ᵥ v) ^ 2 ≤ p.t ^ 2 := le_trans (by gcongr 2 with i; exact (h i).le) res
    rw [← Finset.mul_sum, ← pars] at this
    --> this : (2 * p.t) ^ 2 * v ⬝ᵥ v ≤ p.t ^ 2
    nlinarith [pow_pos t0 2]
  obtain ⟨lo, hi⟩ := abs_le_of_sq_le_sq' ho (by positivity)
  --> lo : -(2 * p.t) ≤ l o - 1;  hi : l o - 1 ≤ 2 * p.t
  have rest : ∀ i ∈ univ.erase o, |l i| ≤ p.θ := by
    intro i hi; by_contra! h
    --> i : J;  hi : i ∈ univ.erase o;  h : p.θ < |l i|  ⊢ False
    have := add_le_sum (f := fun i => p.poly (l i)) (fun _ _ => sq_nonneg _) (mem_univ i) (mem_univ o) (ne_of_mem_erase hi)
    --> this : p.poly (l i) + p.poly (l o) ≤ ∑ k, p.poly (l k)
    linarith [mono _ _ cθ h.le, mono (1 - 2 * p.t) (l o) (by linarith) (by linarith [le_abs_self (l o)])]
  have bd : ∀ x, M *ᵥ x ⬝ᵥ M *ᵥ x ≤ (1 + 2 * p.t) ^ 2 * (x ⬝ᵥ x) := fun x => by
    --> x : J → ℝ  ⊢ M *ᵥ x ⬝ᵥ M *ᵥ x ≤ (1 + 2 * p.t) ^ 2 * x ⬝ᵥ x
    rw [pars, pars x, Finset.mul_sum]; refine sum_le_sum fun i _ => ?_
    --> i : J;  x✝ : i ∈ univ  ⊢ (e i ⬝ᵥ M *ᵥ x) ^ 2 ≤ (1 + 2 * p.t) ^ 2 * (e i ⬝ᵥ x) ^ 2
    rw [eM, mul_pow, ← sq_abs (l i)]; gcongr
    --> ⊢ |l i| ≤ 1 + 2 * p.t
    by_cases h : i = o
    --> h : i = o
    · rw [h, abs_le]; /-> ⊢ -(1 + 2 * p.t) ≤ l o ∧ l o ≤ 1 + 2 * p.t -/ constructor <;> linarith
    --> h : ¬i = o
    · linarith [rest i (by simp [h])]
  set α := e o ⬝ᵥ v with hα
  have dd : v ⬝ᵥ v - α ^ 2 ≤ p.δ ^ 2 := by
    have pos : 0 < 1 - p.θ := by linarith
    rw [pars, ← sum_erase_eq_sub (f := fun i => (e i ⬝ᵥ v) ^ 2) (mem_univ o)]
    --> ⊢ ∑ x ∈ univ.erase o, (e x ⬝ᵥ v) ^ 2 ≤ p.δ ^ 2
    refine le_of_mul_le_mul_left ?_ (pow_pos pos 2)
    --> ⊢ (1 - p.θ) ^ 2 * ∑ x ∈ univ.erase o, (e x ⬝ᵥ v) ^ 2 ≤ (1 - p.θ) ^ 2 * p.δ ^ 2
    calc _ ≤ ∑ i ∈ univ.erase o, (l i - 1) ^ 2 * (e i ⬝ᵥ v) ^ 2 := by
          rw [Finset.mul_sum]; refine sum_le_sum fun i hi => ?_
          --> i : J;  hi : i ∈ univ.erase o  ⊢ (1 - p.θ) ^ 2 * (e i ⬝ᵥ v) ^ 2 ≤ (l i - 1) ^ 2 * (e i ⬝ᵥ v) ^ 2
          rw [sub_sq_comm (l i)]; gcongr; /-> ⊢ l i ≤ p.θ -/ exact (le_abs_self _).trans (rest i hi)
      _ ≤ p.t ^ 2 := (sum_le_univ_sum_of_nonneg fun _ => by positivity).trans res
      _ ≤ _ := by rw [← mul_pow, mul_comm]; /-> ⊢ p.t ^ 2 ≤ (p.δ * (1 - p.θ)) ^ 2 -/ gcongr
  have α1 : 0.999 ≤ α ^ 2 := by nlinarith only [dd, hv, δ0, δ1]
  have hd : nv (v - α • e o) ≤ p.δ := nv_le.2 ⟨δ0, by
    --> ⊢ (v - α • e o) ⬝ᵥ (v - α • e o) ≤ p.δ ^ 2
    simp only [dotProduct_sub, sub_dotProduct, dotProduct_smul, smul_dotProduct, one, dotProduct_comm v (e o), ← hα, smul_eq_mul]
    --> ⊢ v ⬝ᵥ v - α * α - α * (α - α * 1) ≤ p.δ ^ 2
    linarith⟩
  have l0 : 0 < l o := by linarith
  have t2 : 0 < 1 - 2 * p.t := by linarith
  have ζ0 : 0 ≤ p.ζ := le_trans (by positivity) hζ
  have tail : ∀ q ≥ p.k, ∀ G g, Bd G g → |(G * M ^ q).trace - l o ^ q * (e o ⬝ᵥ G *ᵥ e o)| ≤ l o ^ q * (p.ζ * g) := by
    intro q hq G g hG
    --> q : ℕ;  hq : q ≥ p.k;  G : Matrix J J ℝ;  g : ℝ;  hG : Bd G g
    have g0 := hG.1
    --> g0 : 0 ≤ g
    rw [trG, ← sum_erase_eq_sub (f := fun i => l i ^ q * (e i ⬝ᵥ G *ᵥ e i)) (mem_univ o)]
    --> ⊢ |∑ x ∈ univ.erase o, l x ^ q * e x ⬝ᵥ G *ᵥ e x| ≤ l o ^ q * (p.ζ * g)
    calc _ ≤ ∑ i ∈ univ.erase o, (l o * (p.θ / (1 - 2 * p.t))) ^ q * g := by
          refine (abs_sum_le_sum_abs _ _).trans (sum_le_sum fun i hi => ?_)
          --> i : J;  hi : i ∈ univ.erase o  ⊢ |l i ^ q * e i ⬝ᵥ G *ᵥ e i| ≤ (l o * (p.θ / (1 - 2 * p.t))) ^ q * g
          have n1 : nv (e i) ≤ 1 := by simp [nv, one]
          rw [abs_mul, abs_pow]; gcongr
          --> ⊢ |l i| ≤ l o * (p.θ / (1 - 2 * p.t))
          · refine (rest i hi).trans ?_
            --> ⊢ p.θ ≤ l o * (p.θ / (1 - 2 * p.t))
            rw [← mul_div_assoc, le_div_iff₀ t2]; /-> ⊢ p.θ * (1 - 2 * p.t) ≤ l o * p.θ -/ nlinarith only [lo, θ0]
          --> ⊢ |e i ⬝ᵥ G *ᵥ e i| ≤ g
          · simpa using dot_le n1 (hG.2 _ _ n1)
      _ ≤ ∑ _i : J, (l o * (p.θ / (1 - 2 * p.t))) ^ q * g := sum_le_univ_sum_of_nonneg fun _ => by positivity
      _ = l o ^ q * (Fintype.card J * (p.θ / (1 - 2 * p.t)) ^ q * g) := by simp [mul_pow]; /-> ⊢ ↑(Fintype.card J) * (l o ^ q * (p.θ / (1 - 2 * p.t)) ^ q * g) = … -/ ring
      _ ≤ _ := by
          gcongr; refine le_trans ?_ hζ
          --> ⊢ ↑(Fintype.card J) * (p.θ / (1 - 2 * p.t)) ^ q ≤ ↑(Fintype.card J) * (p.θ / (1 - 2 * p.t)) ^ p.k
          exact mul_le_mul_of_nonneg_left (pow_le_pow_of_le_one (by positivity) ((div_le_one t2).2 θ1) hq) (by positivity)
  have low : ∀ q ≥ p.k, 0.999 * l o ^ q ≤ (M ^ q).trace := fun q hq => by
    --> q : ℕ;  hq : q ≥ p.k  ⊢ 0.999 * l o ^ q ≤ (M ^ q).trace
    have := (abs_le.1 (tail q hq 1 1 Bd.one)).1
    --> this : -(l o ^ q * (p.ζ * 1)) ≤ (1 * M ^ q).trace - l o ^ q * e o ⬝ᵥ 1 *ᵥ e o
    simp only [Matrix.one_mul, one_mulVec, one] at this
    --> this : -(l o ^ q * (p.ζ * 1)) ≤ (M ^ q).trace - l o ^ q * 1
    nlinarith only [this, ζ1, pow_pos l0 q]
  refine ⟨α • e o, hd, ⟨(α / l o) • e o, by rw [mulVec_smul, eig, smul_smul, div_mul_cancel₀ _ l0.ne']⟩,
    fun q hq => lt_of_lt_of_le (by positivity) (low q hq), bd, fun a ha y c hc => ?_, fun q hq s hs G g g0 hG h0 => ?_⟩
  --> a : ℕ;  ha : a ≤ 2 * p.k + 2;  y : J → ℝ;  c : ℝ;  hc : ∀ (i : Unit), |α • e o ⬝ᵥ y| ≤ c
  --> ⊢ M ^ a *ᵥ y ⬝ᵥ M ^ a *ᵥ y ≤ (p.θ ^ a) ^ 2 * y ⬝ᵥ y + 2 * c ^ 2
  · have eP : ∀ i, e i ⬝ᵥ M ^ a *ᵥ y = l i ^ a * (e i ⬝ᵥ y) := fun i => by
      --> i : J  ⊢ e i ⬝ᵥ M ^ a *ᵥ y = l i ^ a * e i ⬝ᵥ y
      rw [dotProduct_mulVec, ← mulVec_transpose, transpose_pow, hM, pw]; /-> ⊢ l i ^ a • e i ⬝ᵥ y = l i ^ a * e i ⬝ᵥ y -/ simp
    rw [pars, ← sum_erase_add _ _ (mem_univ o), pars y, Finset.mul_sum]
    --> ⊢ ∑ x ∈ univ.erase o, (e x ⬝ᵥ M ^ a *ᵥ y) ^ 2 + (e o ⬝ᵥ M ^ a *ᵥ y) ^ 2 ≤ ∑ i, (p.θ ^ a) ^ 2 * (e i ⬝ᵥ y) ^ 2 + 2 * c ^ 2
    refine add_le_add (le_trans (sum_le_sum fun i hi => ?_) (sum_le_univ_sum_of_nonneg (s := univ.erase o) fun _ => by positivity)) ?_
    --> i : J;  hi : i ∈ univ.erase o  ⊢ (e i ⬝ᵥ M ^ a *ᵥ y) ^ 2 ≤ (p.θ ^ a) ^ 2 * (e i ⬝ᵥ y) ^ 2
    · rw [eP, mul_pow, ← sq_abs (l i ^ a), abs_pow]; gcongr; /-> ⊢ |l i| ≤ p.θ -/ exact rest i hi
    --> ⊢ (e o ⬝ᵥ M ^ a *ᵥ y) ^ 2 ≤ 2 * c ^ 2
    · have h1 : l o ^ a ≤ 1.01 := le_trans (by gcongr; linarith) (grow ha)
      have h2 := sq_le_sq' (abs_le.1 (hc ())).1 (abs_le.1 (hc ())).2
      --> h2 : (α • e o ⬝ᵥ y) ^ 2 ≤ c ^ 2
      rw [smul_dotProduct, smul_eq_mul, mul_pow] at h2
      --> h2 : α ^ 2 * (e o ⬝ᵥ y) ^ 2 ≤ c ^ 2
      rw [eP, mul_pow]; grw [h1]
      --> ⊢ 1.01 ^ 2 * (e o ⬝ᵥ y) ^ 2 ≤ 2 * c ^ 2
      nlinarith only [h2, α1, sq_nonneg (e o ⬝ᵥ y)]
  --> q : ℕ;  hq : q ≥ p.k;  s : ℕ;  hs : s ≤ 2 * p.k + 2;  G : Matrix J J ℝ;  g g0 : ℝ;  hG : Bd G g
  --> h0 : ∀ (i : Unit), |α • e o ⬝ᵥ G *ᵥ α • e o| ≤ g0
  --> ⊢ |(G * M ^ q).trace| ≤ 1.01 * (g0 + p.ζ * g) * (M ^ (q + s)).trace
  have top : α ^ 2 * |e o ⬝ᵥ G *ᵥ e o| ≤ g0 := by
    refine le_of_eq_of_le ?_ (h0 ())
    --> ⊢ α ^ 2 * |e o ⬝ᵥ G *ᵥ e o| = |α • e o ⬝ᵥ G *ᵥ α • e o|
    simp only [mulVec_smul, dotProduct_smul, smul_dotProduct, smul_eq_mul, ← mul_assoc, abs_mul, abs_mul_abs_self, sq]
  have ls : 0.999 ≤ l o ^ s := by
    have : (s : ℝ) ≤ 2 * p.k + 2 := by exact_mod_cast hs
    have b := one_add_mul_sub_le_pow (show -1 ≤ l o by linarith) s
    --> b : 1 + ↑s * (l o - 1) ≤ l o ^ s
    nlinarith only [this, b, tk, lo, t0, Nat.cast_nonneg (α := ℝ) s]
  have z := mul_nonneg ζ0 hG.1
  --> z : 0 ≤ p.ζ * g
  have y := abs_nonneg (e o ⬝ᵥ G *ᵥ e o)
  --> y : 0 ≤ |e o ⬝ᵥ G *ᵥ e o|
  have x : 0.999 * (|e o ⬝ᵥ G *ᵥ e o| + p.ζ * g) ≤ g0 + p.ζ * g := by
    nlinarith only [top, α1, y, z]
  have w : 0 ≤ g0 + p.ζ * g := le_trans (by positivity) x
  have u := (abs_sub_abs_le_abs_sub _ _).trans (tail q hq G g hG)
  --> u : |(G * M ^ q).trace| - |l o ^ q * e o ⬝ᵥ G *ᵥ e o| ≤ l o ^ q * (p.ζ * g)
  rw [abs_mul, abs_of_pos (pow_pos l0 q)] at u
  --> u : |(G * M ^ q).trace| - l o ^ q * |e o ⬝ᵥ G *ᵥ e o| ≤ l o ^ q * (p.ζ * g)
  calc _ ≤ 1.01 * (0.999 * (|e o ⬝ᵥ G *ᵥ e o| + p.ζ * g)) * (0.999 * (l o ^ q * 0.999)) := by
        linarith only [u, mul_nonneg (pow_pos l0 q).le (add_nonneg y z)]
    _ ≤ 1.01 * (g0 + p.ζ * g) * (0.999 * (l o ^ q * l o ^ s)) := by gcongr
    _ ≤ _ := by rw [← pow_add]; gcongr; /-> ⊢ 0.999 * l o ^ (q + s) ≤ (M ^ (q + s)).trace -/ exact low _ (by omega)

/-- The projection on the heights of one parity. -/
def Pr (par : J → ℕ) (i : Fin 2) : Matrix J J ℝ := diagonal fun x => if par x % 2 = i then 1 else 0

theorem dominant_two {T : Matrix J J ℝ} (hT : Tᵀ = T) (par : J → ℕ) (hp : ∀ x y, T x y ≠ 0 → (par x + par y) % 2 = 1)
    {v : J → ℝ} {p : Mix} (ok : p.OK (Fintype.card J))
    (hv : ∀ i, 0.9999 ≤ Pr par i *ᵥ v ⬝ᵥ Pr par i *ᵥ v) {t0 : ℝ} (t1 : 2.1 * t0 ≤ p.t)
    (ht : ∀ i, nv (Pr par i *ᵥ (T *ᵥ v - v)) ≤ t0)
    (hτ : (Pr par 0 * (T * T) ^ (p.m + 2 + (p.m + 2))).trace - 2 * p.c * (Pr par 0 * (T * T) ^ (p.m + 2 + (p.m + 1))).trace +
      p.c ^ 2 * (Pr par 0 * (T * T) ^ (p.m + 1 + (p.m + 1))).trace ≤ p.τ) :
    ∃ u : Fin 2 → J → ℝ, (∀ i, nv (Pr par i *ᵥ v - u i) ≤ p.δ) ∧ Ctl (T * T) u p 4 := by
  have anti : ∀ i j : Fin 2, i ≠ j → Pr par i * T = T * Pr par j := by
    intro i j hij; ext x y
    --> i j : Fin 2;  hij : i ≠ j;  x y : J  ⊢ (Pr par i * T) x y = (T * Pr par j) x y
    by_cases h : T x y = 0
    --> h : T x y = 0
    · simp [Pr, h]
    --> h : ¬T x y = 0
    · have := hp x y h
      --> this : (par x + par y) % 2 = 1
      simp only [Pr, diagonal_mul, mul_diagonal, mul_comm (T x y)]
      --> ⊢ (if par x % 2 = ↑i then 1 else 0) * T x y = (if par y % 2 = ↑j then 1 else 0) * T x y
      congr 2; ext; /-> ⊢ par x % 2 = ↑i ↔ par y % 2 = ↑j -/ omega
  have comm : ∀ i, Commute (Pr par i) (T * T) := fun i => by
    --> i : Fin 2  ⊢ Commute (Pr par i) (T * T)
    show _ * _ = _ * _
    --> ⊢ Pr par i * (T * T) = T * T * Pr par i
    rw [← Matrix.mul_assoc, anti i (i + 1) (by omega), Matrix.mul_assoc, anti (i + 1) i (by omega), Matrix.mul_assoc]
  have idem : ∀ i, Pr par i * Pr par i = Pr par i := fun i => by simp +contextual [Pr]
  have sum : Pr par 0 + Pr par 1 = 1 := by
    simp only [Pr, diagonal_add, ← diagonal_one]; congr; funext x
    --> x : J  ⊢ ((if par x % 2 = ↑0 then 1 else 0) + if par x % 2 = ↑1 then 1 else 0) = 1
    rcases Nat.mod_two_eq_zero_or_one (par x) with h | h <;> simp [h]
  have pw : ∀ i (q : ℕ), q ≠ 0 → (Pr par i * (T * T)) ^ q = Pr par i * (T * T) ^ q := fun i q hq => by
    --> i : Fin 2;  q : ℕ;  hq : q ≠ 0  ⊢ (Pr par i * (T * T)) ^ q = Pr par i * (T * T) ^ q
    rw [(comm i).mul_pow, IsIdempotentElem.pow_eq (idem i) hq]
  have tr : ∀ i (q : ℕ), q ≠ 0 → ((Pr par i * (T * T)) ^ q).trace = (Pr par 0 * (T * T) ^ q).trace := by
    intro i q hq
    --> i : Fin 2;  q : ℕ;  hq : q ≠ 0
    rw [pw i q hq]
    --> ⊢ (Pr par i * (T * T) ^ q).trace = (Pr par 0 * (T * T) ^ q).trace
    by_cases h : i = 0
    --> h : i = 0
    · rw [h]
    --> h : ¬i = 0
    · obtain ⟨r, hr⟩ : ∃ r, 2 * q = r + 1 := ⟨2 * q - 1, by omega⟩
      rw [← sq, ← pow_mul, hr]
      --> ⊢ (Pr par i * T ^ (r + 1)).trace = (Pr par 0 * T ^ (r + 1)).trace
      conv_lhs => rw [pow_succ', ← Matrix.mul_assoc, anti i 0 h, Matrix.mul_assoc, trace_mul_comm, Matrix.mul_assoc, ← pow_succ]
  have ap : ∀ i x, (Pr par i * (T * T)) *ᵥ Pr par i *ᵥ x = Pr par i *ᵥ (T * T) *ᵥ x := fun i x => by
    --> i : Fin 2;  x : J → ℝ  ⊢ (Pr par i * (T * T)) *ᵥ Pr par i *ᵥ x = Pr par i *ᵥ (T * T) *ᵥ x
    rw [mulVec_mulVec, Matrix.mul_assoc, ← (comm i).eq, ← Matrix.mul_assoc, idem, mulVec_mulVec]
  have D := fun i => dominant (M := Pr par i * (T * T)) (v := Pr par i *ᵥ v)
    (by rw [transpose_mul, transpose_mul, hT, (comm i).eq]; simp [Pr]) ok (hv i)
    (by rwa [tr i _ (by omega), tr i _ (by omega), tr i _ (by omega)])
  --> D : ∀ (i : Fin 2), (∀ (x : J → ℝ), x ⬝ᵥ (Pr par i * (T * T)) *ᵥ x ≤ 1.2 * x ⬝ᵥ x) ∧ (nv ((Pr par i * (T * T)) *ᵥ Pr par i *ᵥ v - Pr par i *ᵥ v) ≤ p.t → ∃ u, nv (Pr par i *ᵥ v - u) ≤ p.δ ∧ (∃ z, u = (Pr par i * (T * T)) *ᵥ z) ∧ Ctl (Pr par i * (T * T)) (fun x => u) p 2)
  have k0 := ok.2.2.2.2.2.2.2.2.2.2
  --> k0 : 0 < p.k
  have split : ∀ q : ℕ, q ≠ 0 → (T * T) ^ q = (Pr par 0 * (T * T)) ^ q + (Pr par 1 * (T * T)) ^ q := fun q hq => by
    --> q : ℕ;  hq : q ≠ 0  ⊢ (T * T) ^ q = (Pr par 0 * (T * T)) ^ q + (Pr par 1 * (T * T)) ^ q
    rw [pw _ _ hq, pw _ _ hq, ← add_mul, sum, one_mul]
  have pyth : ∀ x : J → ℝ, x ⬝ᵥ x = Pr par 0 *ᵥ x ⬝ᵥ Pr par 0 *ᵥ x + Pr par 1 *ᵥ x ⬝ᵥ Pr par 1 *ᵥ x := fun x => by
    --> x : J → ℝ  ⊢ x ⬝ᵥ x = Pr par 0 *ᵥ x ⬝ᵥ Pr par 0 *ᵥ x + Pr par 1 *ᵥ x ⬝ᵥ Pr par 1 *ᵥ x
    simp only [dotProduct, ← sum_add_distrib, Pr, mulVec_diagonal]; congr! 1 with y
    --> y : J;  a✝ : y ∈ univ
    --> ⊢ x y * x y = (if par y % 2 = ↑0 then 1 else 0) * x y * ((if par y % 2 = ↑0 then 1 else 0) * x y) + (if par y % 2 = ↑1 then 1 else 0) * x y * ((if par y % 2 = ↑1 then 1 else 0) * x y)
    rcases Nat.mod_two_eq_zero_or_one (par y) with h | h <;> simp [h]
  have sP : ∀ i (x y : J → ℝ), Pr par i *ᵥ x ⬝ᵥ Pr par i *ᵥ y = Pr par i *ᵥ x ⬝ᵥ y := fun i x y => by
    --> i : Fin 2;  x y : J → ℝ  ⊢ Pr par i *ᵥ x ⬝ᵥ Pr par i *ᵥ y = Pr par i *ᵥ x ⬝ᵥ y
    simp +contextual [dotProduct, Pr, mulVec_diagonal]
  have ht' : ∀ i, nv ((Pr par i * (T * T)) *ᵥ Pr par i *ᵥ v - Pr par i *ᵥ v) ≤ p.t := fun i => by
    --> i : Fin 2  ⊢ nv ((Pr par i * (T * T)) *ᵥ Pr par i *ᵥ v - Pr par i *ᵥ v) ≤ p.t
    have a := nv_le.1 (ht (i + 1))
    --> a : 0 ≤ t0 ∧ Pr par (i + 1) *ᵥ (T *ᵥ v - v) ⬝ᵥ Pr par (i + 1) *ᵥ (T *ᵥ v - v) ≤ t0 ^ 2
    have b : nv (-(T *ᵥ Pr par (i + 1) *ᵥ (T *ᵥ v - v))) ≤ 1.1 * t0 := nv_le.2 ⟨by linarith [a.1], by
      --> ⊢ -(T *ᵥ Pr par (i + 1) *ᵥ (T *ᵥ v - v)) ⬝ᵥ -(T *ᵥ Pr par (i + 1) *ᵥ (T *ᵥ v - v)) ≤ (1.1 * t0) ^ 2
      have := (D (i + 1)).1 (Pr par (i + 1) *ᵥ (T *ᵥ v - v))
      --> this : Pr par (i + 1) *ᵥ (T *ᵥ v - v) ⬝ᵥ (Pr par (i + 1) * (T * T)) *ᵥ Pr par (i + 1) *ᵥ (T *ᵥ v - v) ≤ 1.2 * Pr par (i + 1) *ᵥ (T *ᵥ v - v) ⬝ᵥ Pr par (i + 1) *ᵥ (T *ᵥ v - v)
      rw [← mulVec_mulVec, sP, ← mulVec_mulVec, dotProduct_mulVec, ← mulVec_transpose, hT] at this
      --> this : T *ᵥ Pr par (i + 1) *ᵥ (T *ᵥ v - v) ⬝ᵥ T *ᵥ Pr par (i + 1) *ᵥ (T *ᵥ v - v) ≤ …
      rw [neg_dotProduct_neg]; /-> ⊢ T *ᵥ Pr par (i + 1) *ᵥ (T *ᵥ v - v) ⬝ᵥ T *ᵥ Pr par (i + 1) *ᵥ (T *ᵥ v - v) ≤ (1.1 * t0) ^ 2 -/ linarith [a.2, sq_nonneg t0]⟩
    refine le_trans (le_of_eq_of_le (congrArg nv ?_) (nv_sub (ht i) b)) (by linarith)
    --> ⊢ … - Pr par i *ᵥ v = Pr par i *ᵥ (T *ᵥ v - v) - -(T *ᵥ Pr par (i + 1) *ᵥ (T *ᵥ v - v))
    rw [ap, mulVec_mulVec _ T, ← anti i (i + 1) (by omega)]
    --> ⊢ Pr par i *ᵥ (T * T) *ᵥ v - Pr par i *ᵥ v = Pr par i *ᵥ (T *ᵥ v - v) - -((Pr par i * T) *ᵥ (T *ᵥ v - v))
    simp only [← mulVec_mulVec, mulVec_sub]; /-> ⊢ Pr par i *ᵥ T *ᵥ T *ᵥ v - Pr par i *ᵥ v = Pr par i *ᵥ T *ᵥ v - Pr par i *ᵥ v - -(Pr par i *ᵥ T *ᵥ T *ᵥ v - Pr par i *ᵥ T *ᵥ v) -/ abel
  choose u hu hz C using fun i => (D i).2 (ht' i)
  --> u : Fin 2 → J → ℝ;  hu : ∀ (i : Fin 2), nv (Pr par i *ᵥ v - u i) ≤ p.δ
  --> hz : ∀ (i : Fin 2), ∃ z, u i = (Pr par i * (T * T)) *ᵥ z
  --> C : ∀ (i : Fin 2), Ctl (Pr par i * (T * T)) (fun x => u i) p 2
  refine ⟨u, hu, fun q hq => ?_, fun x => ?_, fun a ha y c hc => ?_, fun q hq s hs G g g0 hG h0 => ?_⟩
  --> q : ℕ;  hq : q ≥ p.k  ⊢ 0 < ((T * T) ^ q).trace
  · rw [split q (by omega), trace_add]; /-> ⊢ 0 < ((Pr par 0 * (T * T)) ^ q).trace + ((Pr par 1 * (T * T)) ^ q).trace -/ exact add_pos ((C 0).pos q hq) ((C 1).pos q hq)
  --> x : J → ℝ  ⊢ (T * T) *ᵥ x ⬝ᵥ (T * T) *ᵥ x ≤ (1 + 2 * p.t) ^ 2 * x ⬝ᵥ x
  · rw [pyth, pyth x, ← ap, ← ap, mul_add]; /-> ⊢ (Pr par 0 * (T * T)) *ᵥ Pr par 0 *ᵥ x ⬝ᵥ (Pr par 0 * (T * T)) *ᵥ Pr par 0 *ᵥ x + (Pr par 1 * (T * T)) *ᵥ Pr par 1 *ᵥ x ⬝ᵥ (Pr par 1 * (T * T)) *ᵥ Pr par 1 *ᵥ x ≤ (1 + 2 * p.t) ^ 2 * Pr par 0 *ᵥ x ⬝ᵥ Pr par 0 *ᵥ x + (1 + 2 * p.t) ^ 2 * Pr par 1 *ᵥ x ⬝ᵥ Pr par 1 *ᵥ x -/ exact add_le_add ((C 0).bd _) ((C 1).bd _)
  --> a : ℕ;  ha : a ≤ 2 * p.k + 2;  y : J → ℝ;  c : ℝ;  hc : ∀ (i : Fin 2), |u i ⬝ᵥ y| ≤ c
  --> ⊢ (T * T) ^ a *ᵥ y ⬝ᵥ (T * T) ^ a *ᵥ y ≤ (p.θ ^ a) ^ 2 * y ⬝ᵥ y + 4 * c ^ 2
  · by_cases a0 : a = 0
    --> a0 : a = 0
    · simp [a0, sq_nonneg]
    --> a0 : ¬a = 0
    have := fun i => (C i).decay a ha (Pr par i *ᵥ y) c fun _ => by
      --> i : Fin 2;  x✝ : Unit  ⊢ |u i ⬝ᵥ Pr par i *ᵥ y| ≤ c
      obtain ⟨z, hz⟩ := hz i
      --> z : J → ℝ;  hz : u i = (Pr par i * (T * T)) *ᵥ z
      have := hc i
      --> this : |u i ⬝ᵥ y| ≤ c
      rw [hz, ← mulVec_mulVec] at this ⊢
      --> this : |Pr par i *ᵥ (T * T) *ᵥ z ⬝ᵥ y| ≤ c  ⊢ |Pr par i *ᵥ (T * T) *ᵥ z ⬝ᵥ Pr par i *ᵥ y| ≤ c
      rwa [sP]
    --> this : ∀ (i : Fin 2), (Pr par i * (T * T)) ^ a *ᵥ Pr par i *ᵥ y ⬝ᵥ (Pr par i * (T * T)) ^ a *ᵥ Pr par i *ᵥ y ≤ (p.θ ^ a) ^ 2 * Pr par i *ᵥ y ⬝ᵥ Pr par i *ᵥ y + 2 * c ^ 2
    have e : ∀ i, (Pr par i * (T * T)) ^ a *ᵥ Pr par i *ᵥ y = Pr par i *ᵥ (T * T) ^ a *ᵥ y := fun i => by
      --> i : Fin 2  ⊢ (Pr par i * (T * T)) ^ a *ᵥ Pr par i *ᵥ y = Pr par i *ᵥ (T * T) ^ a *ᵥ y
      rw [pw _ _ a0, mulVec_mulVec, Matrix.mul_assoc, ← ((comm i).pow_right a).eq, ← Matrix.mul_assoc, idem, mulVec_mulVec]
    simp only [e] at this
    --> this : ∀ (i : Fin 2), Pr par i *ᵥ (T * T) ^ a *ᵥ y ⬝ᵥ Pr par i *ᵥ (T * T) ^ a *ᵥ y ≤ …
    rw [pyth, pyth y]; /-> ⊢ Pr par 0 *ᵥ (T * T) ^ a *ᵥ y ⬝ᵥ Pr par 0 *ᵥ (T * T) ^ a *ᵥ y + Pr par 1 *ᵥ (T * T) ^ a *ᵥ y ⬝ᵥ Pr par 1 *ᵥ (T * T) ^ a *ᵥ y ≤ (p.θ ^ a) ^ 2 * (Pr par 0 *ᵥ y ⬝ᵥ Pr par 0 *ᵥ y + Pr par 1 *ᵥ y ⬝ᵥ Pr par 1 *ᵥ y) + 4 * c ^ 2 -/ linarith [this 0, this 1]
  --> q : ℕ;  hq : q ≥ p.k;  s : ℕ;  hs : s ≤ 2 * p.k + 2;  G : Matrix J J ℝ;  g g0 : ℝ;  hG : Bd G g
  --> h0 : ∀ (i : Fin 2), |u i ⬝ᵥ G *ᵥ u i| ≤ g0
  --> ⊢ |(G * (T * T) ^ q).trace| ≤ 1.01 * (g0 + p.ζ * g) * ((T * T) ^ (q + s)).trace
  · have := fun i => (C i).tr q hq s hs G g g0 hG fun _ => h0 i
    --> this : ∀ (i : Fin 2), |(G * (Pr par i * (T * T)) ^ q).trace| ≤ 1.01 * (g0 + p.ζ * g) * ((Pr par i * (T * T)) ^ (q + s)).trace
    rw [split q (by omega), split (q + s) (by omega), Matrix.mul_add, trace_add, trace_add, mul_add (1.01 * _)]
    --> ⊢ |(G * (Pr par 0 * (T * T)) ^ q).trace + (G * (Pr par 1 * (T * T)) ^ q).trace| ≤ 1.01 * (g0 + p.ζ * g) * ((Pr par 0 * (T * T)) ^ (q + s)).trace + 1.01 * (g0 + p.ζ * g) * ((Pr par 1 * (T * T)) ^ (q + s)).trace
    exact (abs_add_le _ _).trans (add_le_add (this 0) (this 1))

/-- Two defects hardly overlap, because one of the arcs between them is long. -/
lemma Ctl.cross {P : Type} [Inhabited P] {M E F : Matrix J J ℝ} {u : P → J → ℝ} {p : Mix} {card g X Y : ℝ} (h : Ctl M u p 4)
    (ok : p.OK card) (hE : Eᵀ = E ∧ Bd E g ∧ (∀ i, nv (E *ᵥ u i) ≤ X) ∧ ∀ i j, |u i ⬝ᵥ E *ᵥ u j| ≤ Y)
    (hF : Fᵀ = F ∧ Bd F g ∧ (∀ i, nv (F *ᵥ u i) ≤ X) ∧ ∀ i j, |u i ⬝ᵥ F *ᵥ u j| ≤ Y) {a b : ℕ} (hab : a + b = 2 * p.k) :
    (E * M ^ a * (F * M ^ b)).trace ≤
      1.01 * (X ^ 2 * (p.θ ^ a + p.θ ^ b) + (2 * X * Y + 1.01 * p.ζ * g ^ 2)) * (M ^ (2 * p.k + 2)).trace := by
  wlog hb : p.k ≤ b generalizing E F a b
  --> this : ∀ {E F : Matrix J J ℝ}, (Eᵀ = E ∧ Bd E g ∧ (∀ (i : P), nv (E *ᵥ u i) ≤ X) ∧ ∀ (i j : P), |u i ⬝ᵥ E *ᵥ u j| ≤ Y) → (Fᵀ = F ∧ Bd F g ∧ (∀ (i : P), nv (F *ᵥ u i) ≤ X) ∧ ∀ (i j : P), |u i ⬝ᵥ F *ᵥ u j| ≤ Y) → ∀ {a b : ℕ}, a + b = 2 * p.k → p.k ≤ b → (E * M ^ a * (F * M ^ b)).trace ≤ 1.01 * (X ^ 2 * (p.θ ^ a + p.θ ^ b) + (2 * X * Y + 1.01 * p.ζ * g ^ 2)) * (M ^ (2 * p.k + 2)).trace
  --> hb : ¬p.k ≤ b
  · rw [trace_mul_comm, add_comm (p.θ ^ a)]; /-> ⊢ (F * M ^ b * (E * M ^ a)).trace ≤ 1.01 * (X ^ 2 * (p.θ ^ b + p.θ ^ a) + (2 * X * Y + 1.01 * p.ζ * g ^ 2)) * (M ^ (2 * p.k + 2)).trace -/ exact this hF hE (by omega) (by omega)
  --> hb : p.k ≤ b
  have B : Bd (M ^ a) 1.01 := ((Bd.of_sq (by linarith [ok.1]) h.bd).pow a).mono (ok.grow (by omega))
  have θ0 : 0 ≤ p.θ := ok.2.2.2.2.2.1.trans ok.2.2.2.2.2.2.1
  have Y0 : 0 ≤ Y := (abs_nonneg _).trans (hE.2.2.2 default default)
  have := h.tr b hb (a + 2) (by omega) (E * M ^ a * F) _ (X * (p.θ ^ a * X + 2 * Y)) ((hE.2.1.mul B).mul hF.2.1) fun i => by
    --> i : P  ⊢ |u i ⬝ᵥ (E * M ^ a * F) *ᵥ u i| ≤ X * (p.θ ^ a * X + 2 * Y)
    rw [← mulVec_mulVec, ← mulVec_mulVec, dotProduct_mulVec, ← mulVec_transpose, hE.1]
    --> ⊢ |E *ᵥ u i ⬝ᵥ M ^ a *ᵥ F *ᵥ u i| ≤ X * (p.θ ^ a * X + 2 * Y)
    obtain ⟨X0, X1⟩ := nv_le.1 (hF.2.2.1 i)
    --> X0 : 0 ≤ X;  X1 : F *ᵥ u i ⬝ᵥ F *ᵥ u i ≤ X ^ 2
    refine dot_le (hE.2.2.1 i) (nv_le.2 ⟨by positivity, ?_⟩)
    --> ⊢ M ^ a *ᵥ F *ᵥ u i ⬝ᵥ M ^ a *ᵥ F *ᵥ u i ≤ (p.θ ^ a * X + 2 * Y) ^ 2
    grw [h.decay a (by omega) _ Y fun j => hF.2.2.2 j i, X1]
    --> ⊢ (p.θ ^ a) ^ 2 * X ^ 2 + 4 * Y ^ 2 ≤ (p.θ ^ a * X + 2 * Y) ^ 2
    linarith [show 0 ≤ p.θ ^ a * X * Y by positivity]
  --> this : |(E * M ^ a * F * M ^ b).trace| ≤ 1.01 * (X * (p.θ ^ a * X + 2 * Y) + p.ζ * (g * 1.01 * g)) * (M ^ (b + (a + 2))).trace
  rw [show b + (a + 2) = 2 * p.k + 2 by omega] at this
  --> this : |(E * M ^ a * F * M ^ b).trace| ≤ … * (M ^ (2 * p.k + 2)).trace
  rw [← Matrix.mul_assoc]
  --> ⊢ (E * M ^ a * F * M ^ b).trace ≤ …
  have pos := h.pos (2 * p.k + 2) (by omega)
  --> pos : 0 < (M ^ (2 * p.k + 2)).trace
  linarith [(abs_le.1 this).2, show 0 ≤ X ^ 2 * p.θ ^ b * (M ^ (2 * p.k + 2)).trace by positivity]
end Spectral

variable {Q ι : Type} [Fintype Q] [DecidableEq Q] [Inhabited Q] [Fintype ι] [DecidableEq ι]

abbrev Fam (Q ι : Type) := List Q → Q → Matrix ι ι ℝ
abbrev Ten (Q ι : Type) := Q → Q → Q → Matrix ι ι ℝ

/-- The matrix product along a word, and on to the height `z`. -/
def c1 (A : Q → Q → Matrix ι ι ℝ) : Fam Q ι
  | [], _ => 1
  | a :: w, z => A a (w.headD z) * c1 A w z

/-- The same, with the tensor `r` on the first two steps. -/
def c2 (A : Q → Q → Matrix ι ι ℝ) (r : Ten Q ι) : Fam Q ι
  | a :: c :: w, z => r a c (w.headD z) * c1 A w z
  | _, _ => 0

def AA (A : Q → Q → Matrix ι ι ℝ) : Ten Q ι := fun a c b => A a c * A c b
def close (F : Fam Q ι) (w : List Q) : ℝ := (F w (w.headD default)).trace

def TT (n : ℕ) (F G : Fam Q ι) : Matrix (Q × ι × ι) (Q × ι × ι) ℝ :=
  .of fun x y => ∑ w ∈ W Q n, if w.headD y.1 = x.1 then F w y.1 x.2.1 y.2.1 * G w y.1 x.2.2 y.2.2 else 0

def EE (F G : Ten Q ι) : Matrix (Q × ι × ι) (Q × ι × ι) ℝ :=
  .of fun x y => ∑ c, F x.1 c y.1 x.2.1 y.2.1 * G x.1 c y.1 x.2.2 y.2.2

lemma headD_append (u v : List Q) (z : Q) : (u ++ v).headD z = u.headD (v.headD z) := by cases u <;> rfl

lemma TT_mul {m n : ℕ} {F G F1 G1 F2 G2 : Fam Q ι}
    (hF : ∀ u v z, u.length = m → F (u ++ v) z = F1 u (v.headD z) * F2 v z)
    (hG : ∀ u v z, u.length = m → G (u ++ v) z = G1 u (v.headD z) * G2 v z) :
    TT (m + n) F G = TT m F1 G1 * TT n F2 G2 := by
  ext x y
  --> x y : Q × ι × ι  ⊢ TT (m + n) F G x y = (TT m F1 G1 * TT n F2 G2) x y
  simp only [TT, Matrix.mul_apply, of_apply, sum_W_add, sum_mul_sum]
  --> ⊢ (∑ u ∈ W Q m, ∑ v ∈ W Q n, if (u ++ v).headD y.1 = x.1 then F (u ++ v) y.1 x.2.1 y.2.1 * G (u ++ v) y.1 x.2.2 y.2.2 else 0) = ∑ j, ∑ i ∈ W Q m, ∑ j_1 ∈ W Q n, (if i.headD j.1 = x.1 then F1 i j.1 x.2.1 j.2.1 * G1 i j.1 x.2.2 j.2.2 else 0) * if j_1.headD y.1 = j.1 then F2 j_1 y.1 j.2.1 y.2.1 * G2 j_1 y.1 j.2.2 y.2.2 else 0
  rw [← sum_comm_cycle]
  --> ⊢ … = ∑ x_1 ∈ W Q m, ∑ y_1 ∈ W Q n, ∑ z, (if x_1.headD z.1 = x.1 then F1 x_1 z.1 x.2.1 z.2.1 * G1 x_1 z.1 x.2.2 z.2.2 else 0) * if y_1.headD y.1 = z.1 then F2 y_1 y.1 z.2.1 y.2.1 * G2 y_1 y.1 z.2.2 y.2.2 else 0
  refine sum_congr rfl fun u hu => sum_congr rfl fun v _ => ?_
  --> u : List Q;  hu : u ∈ W Q m;  v : List Q;  x✝ : v ∈ W Q n
  --> ⊢ (if (u ++ v).headD y.1 = x.1 then … else 0) = ∑ z, (if u.headD z.1 = x.1 then F1 u z.1 x.2.1 z.2.1 * G1 u z.1 x.2.2 z.2.2 else 0) * if v.headD y.1 = z.1 then F2 v y.1 z.2.1 y.2.1 * G2 v y.1 z.2.2 y.2.2 else 0
  rw [hF _ _ _ (mem_W.1 hu), hG _ _ _ (mem_W.1 hu), headD_append]
  --> ⊢ (if u.headD (v.headD y.1) = x.1 then (F1 u (v.headD y.1) * F2 v y.1) x.2.1 y.2.1 * (G1 u (v.headD y.1) * G2 v y.1) x.2.2 y.2.2 else 0) = …
  generalize v.headD y.1 = b
  --> b : Q
  --> ⊢ (if u.headD b = x.1 then (F1 u b * F2 v y.1) x.2.1 y.2.1 * (G1 u b * G2 v y.1) x.2.2 y.2.2 else 0) = ∑ z, … * if b = z.1 then … else 0
  simp only [Fintype.sum_prod_type, mul_ite, mul_zero, sum_ite_irrel, sum_const_zero, sum_ite_eq, mem_univ, if_true]
  --> ⊢ … = ∑ x_1, ∑ x_2, (if u.headD b = x.1 then F1 u b x.2.1 x_1 * G1 u b x.2.2 x_2 else 0) * (F2 v y.1 x_1 y.2.1 * G2 v y.1 x_2 y.2.2)
  split_ifs
  --> h✝ : u.headD b = x.1  ⊢ … = ∑ x_1, ∑ x_2, F1 u b x.2.1 x_1 * G1 u b x.2.2 x_2 * …
  · simp only [Matrix.mul_apply, sum_mul_sum]; congr! 2; /-> x✝¹ : ι;  a✝¹ : x✝¹ ∈ univ;  x✝ : ι;  a✝ : x✝ ∈ univ  ⊢ F1 u b x.2.1 x✝¹ * F2 v y.1 x✝¹ y.2.1 * (G1 u b x.2.2 x✝ * G2 v y.1 x✝ y.2.2) = F1 u b x.2.1 x✝¹ * G1 u b x.2.2 x✝ * (F2 v y.1 x✝¹ y.2.1 * G2 v y.1 x✝ y.2.2) -/ ring
  --> h✝ : ¬u.headD b = x.1  ⊢ 0 = ∑ x, ∑ x_1, 0 * (F2 v y.1 x y.2.1 * G2 v y.1 x_1 y.2.2)
  · simp

lemma TT_trace (n : ℕ) (F G : Fam Q ι) : (TT (n + 1) F G).trace = ip (n + 1) (close F) (close G) := by
  simp only [TT, trace, diag_apply, of_apply, ip, close, sum_mul_sum]
  --> ⊢ (∑ i, ∑ w ∈ W Q (n + 1), if w.headD i.1 = i.1 then F w i.1 i.2.1 i.2.1 * G w i.1 i.2.2 i.2.2 else 0) = ∑ w ∈ W Q (n + 1), ∑ i, ∑ j, F w (w.headD default) i i * G w (w.headD default) j j
  rw [sum_comm]; simp [sum_W_succ, Fintype.sum_prod_type]
  --> ⊢ (∑ a, ∑ w ∈ W Q n, ∑ x, if a = x then ∑ x_1, ∑ x_2, F (a :: w) x x_1 x_1 * G (a :: w) x x_2 x_2 else 0) = ∑ a, ∑ w ∈ W Q n, ∑ x, ∑ x_1, F (a :: w) a x x * G (a :: w) a x_1 x_1
  exact sum_congr rfl fun a _ => sum_congr rfl fun _ _ => Fintype.sum_ite_eq a _

variable (A : Q → Q → Matrix ι ι ℝ)

lemma c1_append (u v : List Q) (z : Q) : c1 A (u ++ v) z = c1 A u (v.headD z) * c1 A v z := by
  induction u with
  --> ⊢ c1 A ([] ++ v) z = c1 A [] (v.headD z) * c1 A v z
  | nil => simp [c1]
  --> a : Q;  ih : c1 A (u ++ v) z = c1 A u (v.headD z) * c1 A v z
  --> ⊢ c1 A (a :: u ++ v) z = c1 A (a :: u) (v.headD z) * c1 A v z
  | cons a u ih => simp only [List.cons_append, c1, ih, headD_append, Matrix.mul_assoc]

lemma TT_two {n : ℕ} {F G : Fam Q ι} {f g : Ten Q ι} (hF : ∀ a c w z, F (a :: c :: w) z = f a c (w.headD z) * c1 A w z)
    (hG : ∀ a c w z, G (a :: c :: w) z = g a c (w.headD z) * c1 A w z) :
    TT (2 * n + 2) F G = EE f g * EE (AA A) (AA A) ^ n := by
  have key : ∀ (n : ℕ) {F G : Fam Q ι} {f g : Ten Q ι}, (∀ a c w z, F (a :: c :: w) z = f a c (w.headD z) * c1 A w z) →
      (∀ a c w z, G (a :: c :: w) z = g a c (w.headD z) * c1 A w z) → TT (n + 2) F G = EE f g * TT n (c1 A) (c1 A) := by
    intro n F G f g hF hG
    --> hF✝ : ∀ (a c : Q) (w : List Q) (z : Q), F✝ (a :: c :: w) z = f✝ a c (w.headD z) * c1 A w z
    --> hG✝ : ∀ (a c : Q) (w : List Q) (z : Q), G✝ (a :: c :: w) z = g✝ a c (w.headD z) * c1 A w z
    rw [add_comm, TT_mul (F1 := F) (G1 := G) (F2 := c1 A) (G2 := c1 A)]
    --> ⊢ TT 2 F G * TT n (c1 A) (c1 A) = EE f g * TT n (c1 A) (c1 A)
    · congr 1; ext x y; /-> x y : Q × ι × ι  ⊢ TT 2 F G x y = EE f g x y -/ simp [TT, EE, sum_W_succ, sum_W_zero, hF, hG, c1]
    --> ⊢ ∀ (u v : List Q) (z : Q), u.length = 2 → F (u ++ v) z = F u (v.headD z) * c1 A v z
    all_goals intro u v z hu; obtain ⟨a, c, rfl⟩ := List.length_eq_two.1 hu; simp [hF, hG, c1]
  rw [key _ hF hG]; congr 1
  --> ⊢ TT (2 * n) (c1 A) (c1 A) = EE (AA A) (AA A) ^ n
  induction n with
  --> ⊢ TT (2 * 0) (c1 A) (c1 A) = EE (AA A) (AA A) ^ 0
  | zero => ext ⟨a, i, j⟩ ⟨b, k, l⟩; simp [TT, sum_W_zero, c1, Matrix.one_apply]; /-> a : Q;  i j : ι;  b : Q;  k l : ι  ⊢ (if b = a then if j = l then if i = k then 1 else 0 else 0 else 0) = if a = b ∧ i = k ∧ j = l then 1 else 0 -/ grind
  --> ih : TT (2 * n) (c1 A) (c1 A) = EE (AA A) (AA A) ^ n
  --> ⊢ TT (2 * (n + 1)) (c1 A) (c1 A) = EE (AA A) (AA A) ^ (n + 1)
  | succ n ih => rw [pow_succ', ← ih]; /-> ⊢ TT (2 * (n + 1)) (c1 A) (c1 A) = EE (AA A) (AA A) * TT (2 * n) (c1 A) (c1 A) -/ refine key (2 * n) ?_ ?_ <;> simp [c1, AA, Matrix.mul_assoc]

lemma close_two (F G : Fam Q ι) {u v : List Q} (hu : u ≠ []) (hv : v ≠ []) :
    (F u (v.headD ((u ++ v).headD default)) * G v ((u ++ v).headD default)).trace =
      (G v (u.headD ((v ++ u).headD default)) * F u ((v ++ u).headD default)).trace := by
  obtain ⟨a, u, rfl⟩ := List.exists_cons_of_ne_nil hu
  --> a : Q;  hu : a :: u ≠ []
  --> ⊢ (F (a :: u) (v.headD ((a :: u ++ v).headD default)) * G v ((a :: u ++ v).headD default)).trace = (G v ((a :: u).headD ((v ++ a :: u).headD default)) * F (a :: u) ((v ++ a :: u).headD default)).trace
  obtain ⟨b, v, rfl⟩ := List.exists_cons_of_ne_nil hv
  --> b : Q;  hv : b :: v ≠ []
  --> ⊢ (F (a :: u) ((b :: v).headD ((a :: u ++ b :: v).headD default)) * G (b :: v) ((a :: u ++ b :: v).headD default)).trace = (G (b :: v) ((a :: u).headD ((b :: v ++ a :: u).headD default)) * F (a :: u) ((b :: v ++ a :: u).headD default)).trace
  exact trace_mul_comm _ _

variable {A} {adj : Q → Q → Prop}

lemma good_c1 (hA : ∀ a b, ¬adj a b → A a b = 0) : Good adj (close (c1 A)) := by
  refine ⟨fun u v => ?_, fun a b w h => by simp [close, c1, hA a b h]⟩
  --> u v : List Q  ⊢ close (c1 A) (u ++ v) = close (c1 A) (v ++ u)
  by_cases hu : u = []; /-> hu : u = [] -/ · simp [hu]
  --> hu : ¬u = []
  by_cases hv : v = []; /-> hv : v = [] -/ · simp [hv]
  --> hv : ¬v = []
  simp only [close, c1_append]; /-> ⊢ (c1 A u (v.headD ((u ++ v).headD default)) * c1 A v ((u ++ v).headD default)).trace = (c1 A v (u.headD ((v ++ u).headD default)) * c1 A u ((v ++ u).headD default)).trace -/ exact close_two _ _ hu hv

lemma sum_rotate (n j : ℕ) (f : List Q → ℝ) : ∑ w ∈ W Q (n + 1), f (w.rotate j) = ∑ w ∈ W Q (n + 1), f w := by
  induction j with
  --> ⊢ ∑ w ∈ W Q (n + 1), f (w.rotate 0) = ∑ w ∈ W Q (n + 1), f w
  | zero => simp
  --> ih : ∑ w ∈ W Q (n + 1), f (w.rotate j) = ∑ w ∈ W Q (n + 1), f w
  --> ⊢ ∑ w ∈ W Q (n + 1), f (w.rotate (j + 1)) = ∑ w ∈ W Q (n + 1), f w
  | succ j ih => rw [← ih, sum_W_succ, sum_W_snoc]; /-> ⊢ ∑ a, ∑ w ∈ W Q n, f ((a :: w).rotate (j + 1)) = ∑ a, ∑ w ∈ W Q n, f ((w ++ [a]).rotate j) -/ simp

/-- On invariant states, the Hamiltonian acts on the matrix product as the residual `r` does. -/
lemma loc_c1 {K : Q → Q → ℝ} {B : Q → Q → Matrix ι ι ℝ} {r : Ten Q ι}
    (hr : ∀ a c b, adj a c → adj c b → r a c b = ∑ c', K c c' • AA A a c' b + B a c * A c b - A a c * B c b)
    {ψ : List Q → ℝ} (h : Good adj ψ) (n : ℕ) :
    loc K (n + 2) ψ (close (c1 A)) = ip (n + 2 + 1) ψ (close (c2 A r)) := by
  let β : List Q → ℝ := fun w => (B (w.headD default) (w.tail.headD default) * c1 A w.tail (w.headD default)).trace
  let κ : List Q → ℝ := fun w => ∑ c', K (w.headD default) c' * close (c1 A) (c' :: w.tail)
  have e : ip (n + 2 + 1) ψ (close (c2 A r)) =
      ∑ w ∈ W Q (n + 2 + 1), (ψ (w.rotate 1) * (κ (w.rotate 1) - β (w.rotate 1)) + ψ w * β w) := by
    simp only [ip, h.rotate, sum_W_succ]
    --> ⊢ ∑ x, ∑ x_1, ∑ a, ∑ w ∈ W Q n, ψ (x :: x_1 :: a :: w) * close (c2 A r) (x :: x_1 :: a :: w) = ∑ x, ∑ x_1, ∑ a, ∑ w ∈ W Q n, (ψ (x :: x_1 :: a :: w) * (κ ((x :: x_1 :: a :: w).rotate 1) - β ((x :: x_1 :: a :: w).rotate 1)) + ψ (x :: x_1 :: a :: w) * β (x :: x_1 :: a :: w))
    refine sum_congr rfl fun a _ => sum_congr rfl fun c _ => sum_congr rfl fun b _ => sum_congr rfl fun w _ => ?_
    --> a : Q;  x✝³ : a ∈ univ;  c : Q;  x✝² : c ∈ univ;  b : Q;  x✝¹ : b ∈ univ;  w : List Q;  x✝ : w ∈ W Q n
    --> ⊢ ψ (a :: c :: b :: w) * close (c2 A r) (a :: c :: b :: w) = ψ (a :: c :: b :: w) * (κ ((a :: c :: b :: w).rotate 1) - β ((a :: c :: b :: w).rotate 1)) + ψ (a :: c :: b :: w) * β (a :: c :: b :: w)
    by_cases h1 : adj a c; swap; /-> h1 : ¬adj a c -/ · simp [h.supp _ _ _ h1]
    --> h1 : adj a c
    by_cases h2 : adj c b; swap; /-> h2 : ¬adj c b -/ · simp [show ψ (a :: c :: b :: w) = 0 from (h.cyc [a] _).trans (h.supp _ _ _ h2)]
    --> h2 : adj c b
    have mv : ∀ (X : Matrix ι ι ℝ) c, (X * c1 A (b :: (w ++ [a])) c).trace = (A a c * X * c1 A (b :: w) a).trace := by
      intro X c
      --> x✝² : c✝ ∈ univ;  h1 : adj a c✝;  h2 : adj c✝ b;  X : Matrix ι ι ℝ
      rw [← List.cons_append, c1_append, ← Matrix.mul_assoc, trace_mul_cycle]; /-> ⊢ (c1 A [a] c * X * c1 A (b :: w) ([a].headD c)).trace = (A a c * X * c1 A (b :: w) a).trace -/ simp [c1]
    have cl : ∀ c, close (c1 A) (c :: b :: (w ++ [a])) = (A a c * A c b * c1 A (b :: w) a).trace := fun c => mv _ c
    simp [κ, β, cl, mv]
    --> ⊢ … = ψ (a :: c :: b :: w) * (∑ x, K c x * (A a x * A x b * c1 A (b :: w) a).trace - (A a c * B c b * c1 A (b :: w) a).trace) + ψ (a :: c :: b :: w) * (B a c * c1 A (c :: b :: w) a).trace
    simp [close, c2, hr a c b h1 h2, AA, Matrix.add_mul, Matrix.sub_mul, Matrix.sum_mul]
    --> ⊢ ψ (a :: c :: b :: w) * (… + (B a c * A c b * c1 A (b :: w) a).trace - …) = ψ (a :: c :: b :: w) * (∑ x, K c x * (A a x * A x b * c1 A (b :: w) a).trace - (A a c * B c b * c1 A (b :: w) a).trace) + …
    rw [c1.eq_2 _ _ c, ← Matrix.mul_assoc, List.headD_cons]; /-> ⊢ … = … + ψ (a :: c :: b :: w) * (B a c * A c b * c1 A (b :: w) a).trace -/ ring
  rw [e, sum_add_distrib, sum_rotate _ 1 fun w => ψ w * (κ w - β w), ← sum_add_distrib, sum_W_succ]
  --> ⊢ loc K (n + 2) ψ (close (c1 A)) = ∑ a, ∑ w ∈ W Q (n + 2), (ψ (a :: w) * (κ (a :: w) - β (a :: w)) + ψ (a :: w) * β (a :: w))
  refine sum_congr rfl fun c _ => ?_
  --> c : Q;  x✝ : c ∈ univ
  --> ⊢ ∑ b, K c b * ∑ w ∈ W Q (n + 2), ψ (c :: w) * close (c1 A) (b :: w) = ∑ w ∈ W Q (n + 2), (ψ (c :: w) * (κ (c :: w) - β (c :: w)) + ψ (c :: w) * β (c :: w))
  simp only [mul_sub, sub_add_cancel, κ, Finset.mul_sum, List.headD_cons, List.tail_cons]
  --> ⊢ ∑ x, ∑ i ∈ W Q (n + 2), K c x * (ψ (c :: i) * close (c1 A) (x :: i)) = ∑ x ∈ W Q (n + 2), ∑ i, ψ (c :: x) * (K c i * close (c1 A) (i :: x))
  rw [sum_comm]; congr! 2; /-> x✝¹ : List Q;  a✝¹ : x✝¹ ∈ W Q (n + 2);  a✝ : x✝ ∈ univ  ⊢ K c x✝ * (ψ (c :: x✝¹) * close (c1 A) (x✝ :: x✝¹)) = ψ (c :: x✝¹) * (K c x✝ * close (c1 A) (x✝ :: x✝¹)) -/ ring

lemma c1_two (a c : Q) (w : List Q) (z : Q) : c1 A (a :: c :: w) z = AA A a c (w.headD z) * c1 A w z := by
  simp [c1, AA, Matrix.mul_assoc]
lemma c2_two {r : Ten Q ι} (a c : Q) (w : List Q) (z : Q) : c2 A r (a :: c :: w) z = r a c (w.headD z) * c1 A w z := rfl

lemma ip_cross (r : Ten Q ι) (a b : ℕ) :
    ip (2 * a + 2 + (2 * b + 1) + 1) (close (c2 A r)) (fun w => close (c2 A r) (w.rotate (2 * a + 2))) =
      (EE r (AA A) * EE (AA A) (AA A) ^ a * (EE (AA A) r * EE (AA A) (AA A) ^ b)).trace := by
  have app : ∀ (n : ℕ) u v z, u.length = n + 2 → c2 A r (u ++ v) z = c2 A r u (v.headD z) * c1 A v z := by
    intro n u v z h
    --> n : ℕ;  u v : List Q;  z : Q;  h : u.length = n + 2
    match u, h with
    --> h : u✝.length = n + 2;  a c : Q;  x✝ : (a :: c :: u).length = n + 2
    --> ⊢ c2 A r (a :: c :: u ++ v) z = c2 A r (a :: c :: u) (v.headD z) * c1 A v z
    | a :: c :: u, _ => simp only [List.cons_append, c2, c1_append, headD_append, Matrix.mul_assoc]
  let G : Fam Q ι := fun w z => c1 A (w.take (2 * a + 2)) ((w.drop (2 * a + 2)).headD z) * c2 A r (w.drop (2 * a + 2)) z
  have hG : ∀ u v z, u.length = 2 * a + 2 → G (u ++ v) z = c1 A u (v.headD z) * c2 A r v z := fun u v z h => by
    --> u v : List Q;  z : Q;  h : u.length = 2 * a + 2  ⊢ G (u ++ v) z = c1 A u (v.headD z) * c2 A r v z
    simp only [G, List.take_left' h, List.drop_left' h]
  rw [← TT_two A c2_two c1_two, ← TT_two A c1_two c2_two, ← TT_mul (app _) hG]
  --> ⊢ … = (TT (2 * a + 2 + (2 * b + 2)) (c2 A r) G).trace
  refine Eq.trans ?_ (TT_trace (2 * a + 2 + (2 * b + 1)) _ _).symm
  --> ⊢ … = ip (2 * a + 2 + (2 * b + 1) + 1) (close (c2 A r)) (close G)
  unfold ip; rw [add_assoc, sum_W_add, sum_W_add (2 * a + 2)]
  --> ⊢ ∑ u ∈ W Q (2 * a + 2), ∑ v ∈ W Q (2 * b + 1 + 1), close (c2 A r) (u ++ v) * (fun w => …) (u ++ v) = ∑ u ∈ W Q (2 * a + 2), ∑ v ∈ W Q (2 * b + 1 + 1), close (c2 A r) (u ++ v) * close G (u ++ v)
  refine sum_congr rfl fun u hu => sum_congr rfl fun v hv => ?_
  --> u : List Q;  hu : u ∈ W Q (2 * a + 2);  v : List Q;  hv : v ∈ W Q (2 * b + 1 + 1)
  --> ⊢ close (c2 A r) (u ++ v) * (fun w => close (c2 A r) (w.rotate (2 * a + 2))) (u ++ v) = close (c2 A r) (u ++ v) * close G (u ++ v)
  rw [mem_W] at hu hv
  --> hu : u.length = 2 * a + 2;  hv : v.length = 2 * b + 1 + 1
  congr 1
  --> ⊢ (fun w => close (c2 A r) (w.rotate (2 * a + 2))) (u ++ v) = close G (u ++ v)
  simp only [← hu, List.rotate_append_length_eq, close, hG _ _ _ hu, app _ _ _ _ hv]
  --> ⊢ (c2 A r v (u.headD ((v ++ u).headD default)) * c1 A u ((v ++ u).headD default)).trace = (c1 A u (v.headD ((u ++ v).headD default)) * c2 A r v ((u ++ v).headD default)).trace
  exact close_two _ _ (by rintro rfl; simp at hv) (by rintro rfl; /-> hu : [].length = 2 * a + 2  ⊢ False -/ simp at hu)

/-- Averaging over the translations by two divides the square of the overlap by their number. -/
lemma average {ψ f : List Q → ℝ} (h : Good adj ψ) (n : ℕ) :
    (n + 1) * ip (2 * n + 1 + 1) ψ f ^ 2 ≤ ip (2 * n + 1 + 1) ψ ψ *
      (∑ a ∈ range n, ip (2 * n + 1 + 1) f (fun w => f (w.rotate (2 * a + 2))) + ip (2 * n + 1 + 1) f f) := by
  let S : List Q → ℝ := fun w => ∑ i ∈ range (n + 1), f (w.rotate (2 * i))
  have key : ∀ ψ : List Q → ℝ, (∀ i, ∀ w ∈ W Q (2 * n + 1 + 1), ψ (w.rotate (2 * i)) = ψ w) →
      ip (2 * n + 1 + 1) ψ S = (n + 1) * ip (2 * n + 1 + 1) ψ f := by
    intro ψ h
    --> h✝ : Good adj ψ✝;  h : ∀ (i : ℕ), ∀ w ∈ W Q (2 * n + 1 + 1), ψ (w.rotate (2 * i)) = ψ w
    have : ∀ i, ∑ w ∈ W Q (2 * n + 1 + 1), ψ w * f (w.rotate (2 * i)) = ip (2 * n + 1 + 1) ψ f := fun i =>
      (sum_congr rfl fun w hw => by rw [h i w hw]).trans (sum_rotate _ (2 * i) fun w => ψ w * f w)
    rw [ip]; simp only [S, Finset.mul_sum]; rw [sum_comm]; /-> ⊢ ∑ y ∈ range (n + 1), ∑ x ∈ W Q (2 * n + 1 + 1), ψ x * f (x.rotate (2 * y)) = (↑n + 1) * ip (2 * n + 1 + 1) ψ f -/ simp [this]
  have e1 := key ψ fun _ _ _ => h.rotate _ _
  --> e1 : ip (2 * n + 1 + 1) ψ S = (↑n + 1) * ip (2 * n + 1 + 1) ψ f
  have e2 := key S fun i => by
    --> i : ℕ  ⊢ ∀ w ∈ W Q (2 * n + 1 + 1), S (w.rotate (2 * i)) = S w
    induction i with
    --> ⊢ ∀ w ∈ W Q (2 * n + 1 + 1), S (w.rotate (2 * 0)) = S w
    | zero => simp
    | succ i ih =>
      --> ih : ∀ w ∈ W Q (2 * n + 1 + 1), S (w.rotate (2 * i)) = S w
      --> ⊢ ∀ w ∈ W Q (2 * n + 1 + 1), S (w.rotate (2 * (i + 1))) = S w
      intro w hw
      --> w : List Q;  hw : w ∈ W Q (2 * n + 1 + 1)
      rw [show 2 * (i + 1) = 2 + 2 * i by ring, ← List.rotate_rotate, ih _ (by simpa [mem_W] using hw)]
      --> ⊢ S (w.rotate 2) = S w
      have e := sum_range_succ' (fun j => f (w.rotate (2 * j))) (n + 1)
      --> e : ∑ k ∈ range (n + 1 + 1), f (w.rotate (2 * k)) = ∑ k ∈ range (n + 1), f (w.rotate (2 * (k + 1))) + f (w.rotate (2 * 0))
      rw [sum_range_succ _ (n + 1), show 2 * (n + 1) = w.length from (mem_W.1 hw).symm, List.rotate_length, mul_zero,
        List.rotate_zero] at e
      --> e : ∑ x ∈ range (n + 1), f (w.rotate (2 * x)) + f w = ∑ k ∈ range (n + 1), f (w.rotate (2 * (k + 1))) + f w
      simp only [S, List.rotate_rotate, add_right_cancel e]; congr! 3; /-> a✝ : x✝ ∈ range (n + 1)  ⊢ 2 + 2 * x✝ = 2 * (x✝ + 1) -/ ring
  --> e2 : ip (2 * n + 1 + 1) S S = (↑n + 1) * ip (2 * n + 1 + 1) S f
  have e3 : ip (2 * n + 1 + 1) S f =
      ∑ a ∈ range n, ip (2 * n + 1 + 1) f (fun w => f (w.rotate (2 * a + 2))) + ip (2 * n + 1 + 1) f f := by
    simp only [ip, mul_comm (S _)]; simp only [S, Finset.mul_sum]; rw [sum_comm, sum_range_succ']; /-> ⊢ ∑ k ∈ range n, ∑ x ∈ W Q (2 * n + 1 + 1), f x * f (x.rotate (2 * (k + 1))) + ∑ x ∈ W Q (2 * n + 1 + 1), f x * f (x.rotate (2 * 0)) = ∑ a ∈ range n, ∑ x ∈ W Q (2 * n + 1 + 1), f x * f (x.rotate (2 * a + 2)) + ∑ w ∈ W Q (2 * n + 1 + 1), f w * f w -/ simp [mul_add]
  have cs : ip (2 * n + 1 + 1) ψ S ^ 2 ≤ ip (2 * n + 1 + 1) ψ ψ * ip (2 * n + 1 + 1) S S := by
    simpa only [ip, sq] using sum_mul_sq_le_sq_mul_sq (W Q (2 * n + 1 + 1)) ψ S
  rw [e1, e2] at cs
  --> cs : ((↑n + 1) * ip (2 * n + 1 + 1) ψ f) ^ 2 ≤ ip (2 * n + 1 + 1) ψ ψ * ((↑n + 1) * ip (2 * n + 1 + 1) S f)
  rw [← e3]
  --> ⊢ (↑n + 1) * ip (2 * n + 1 + 1) ψ f ^ 2 ≤ ip (2 * n + 1 + 1) ψ ψ * ip (2 * n + 1 + 1) S f
  exact le_of_mul_le_mul_left (by linarith) (by positivity : (0 : ℝ) < n + 1)

/-- The sizes of the residual: gauge condition, norm, variance, and two more norms. -/
structure Res where
  (e1 g var f1 g2 : ℝ)

def Res.η (s : Res) (p : Mix) : ℝ := 1.01 * (2 * p.δ * s.e1 + p.δ ^ 2 * s.g + p.ζ * s.g)
def Res.ρ (s : Res) (p : Mix) : ℝ :=
  1.01 * (s.var + 2 * p.δ * s.f1 + p.δ ^ 2 * s.g2 + p.ζ * s.g2 + 2 * (s.e1 + s.g * p.δ) ^ 2 / (1 - p.θ) +
    (2 * p.k + 1) * (2 * (s.e1 + s.g * p.δ) * (2 * p.δ * s.e1 + p.δ ^ 2 * s.g) + 1.01 * p.ζ * s.g ^ 2)) / (2 * p.k + 2)

/-- `φ` has almost no energy on long rings, and is almost an eigenvector on the ring of `4 k + 4` sites. -/
def Trial (K : Q → Q → ℝ) (adj : Q → Q → Prop) (φ : List Q → ℝ) (k : ℕ) (η ρ : ℝ) : Prop :=
  (∀ q ≥ k, 0 < ip (2 * q + 1 + 1) φ φ ∧ |loc K (2 * q + 1) φ φ| ≤ η * ip (2 * q + 1 + 1) φ φ) ∧
    ∀ ψ, Good adj ψ → loc K (2 * (2 * k + 1) + 1) ψ φ ^ 2 ≤ ρ * ip (2 * (2 * k + 1) + 1 + 1) ψ ψ * ip (2 * (2 * k + 1) + 1 + 1) φ φ

theorem trial {P : Type} [Inhabited P] {K : Q → Q → ℝ} {B : Q → Q → Matrix ι ι ℝ} {r : Ten Q ι} {p : Mix} {s : Res} {card : ℕ}
    {u v : P → Q × ι × ι → ℝ} (hA : ∀ a b, ¬adj a b → A a b = 0) (sA : ∀ a b, (A a b)ᵀ = A b a) (sr : ∀ a c b, (r a c b)ᵀ = r b c a)
    (hr : ∀ a c b, adj a c → adj c b → r a c b = ∑ c', K c c' • AA A a c' b + B a c * A c b - A a c * B c b)
    (sv : ∀ p a i j, v p (a, i, j) = v p (a, j, i)) (ok : p.OK card)
    (hu : ∀ i, nv (v i - u i) ≤ p.δ) (hM : Ctl (EE (AA A) (AA A)) u p 4)
    (b1 : Bd (EE r (AA A)) s.g) (b2 : Bd (EE (AA A) r) s.g) (b3 : Bd (EE r r) s.g2)
    (e0 : ∀ i j, v i ⬝ᵥ EE r (AA A) *ᵥ v j = 0) (e1 : ∀ i, nv (EE r (AA A) *ᵥ v i) ≤ s.e1)
    (var : ∀ i, |v i ⬝ᵥ EE r r *ᵥ v i| ≤ s.var) (f1 : ∀ i, nv (EE r r *ᵥ v i) ≤ s.f1) :
    Trial K adj (close (c1 A)) p.k (s.η p) (s.ρ p) := by
  have k0 := ok.2.2.2.2.2.2.2.2.2.2
  --> k0 : 0 < p.k
  have sAA : ∀ a c b, (AA A a c b)ᵀ = AA A b c a := by simp [AA, sA]
  have sE : ∀ {F G : Ten Q ι}, (∀ a c b, (F a c b)ᵀ = F b c a) → (∀ a c b, (G a c b)ᵀ = G b c a) → (EE F G)ᵀ = EE F G := by
    intro F G hF hG; ext x y
    --> F G : Ten Q ι;  hF : ∀ (a c b : Q), (F a c b)ᵀ = F b c a;  hG : ∀ (a c b : Q), (G a c b)ᵀ = G b c a
    --> x y : Q × ι × ι  ⊢ (EE F G)ᵀ x y = EE F G x y
    simp only [EE, transpose_apply, of_apply, ← hF x.1 _ y.1, ← hG x.1 _ y.1]
  have norm : ∀ q, ip (2 * q + 1 + 1) (close (c1 A)) (close (c1 A)) = (EE (AA A) (AA A) ^ (q + 1)).trace := fun q => by
    --> q : ℕ  ⊢ ip (2 * q + 1 + 1) (close (c1 A)) (close (c1 A)) = (EE (AA A) (AA A) ^ (q + 1)).trace
    rw [← TT_trace, pow_succ']; /-> ⊢ (TT (2 * q + 1 + 1) (c1 A) (c1 A)).trace = (EE (AA A) (AA A) * EE (AA A) (AA A) ^ q).trace -/ exact congrArg _ (TT_two A c1_two c1_two)
  have hl : ∀ {ψ}, Good adj ψ → ∀ q, 0 < q → loc K (2 * q + 1) ψ (close (c1 A)) = ip (2 * q + 1 + 1) ψ (close (c2 A r)) := by
    intro ψ h q hq
    --> ψ : List Q → ℝ;  h : Good adj ψ;  q : ℕ;  hq : 0 < q
    rw [show 2 * q + 1 = (2 * q - 1) + 2 by omega]; /-> ⊢ loc K (2 * q - 1 + 2) ψ (close (c1 A)) = ip (2 * q - 1 + 2 + 1) ψ (close (c2 A r)) -/ exact loc_c1 hr h _
  have small : ∀ E : Matrix (Q × ι × ι) (Q × ι × ι) ℝ, Eᵀ = E → Bd E s.g → (∀ i, nv (E *ᵥ v i) ≤ s.e1) →
      (∀ i j, v i ⬝ᵥ E *ᵥ v j = 0) → Eᵀ = E ∧ Bd E s.g ∧ (∀ i, nv (E *ᵥ u i) ≤ s.e1 + s.g * p.δ) ∧
        ∀ i j, |u i ⬝ᵥ E *ᵥ u j| ≤ 2 * p.δ * s.e1 + p.δ ^ 2 * s.g := by
    refine fun E a b c d => ⟨a, b, fun i => ?_, fun i j => ?_⟩
    --> E : Matrix (Q × ι × ι) (Q × ι × ι) ℝ;  a : Eᵀ = E;  b : Bd E s.g;  c : ∀ (i : P), nv (E *ᵥ v i) ≤ s.e1
    --> d : ∀ (i j : P), v i ⬝ᵥ E *ᵥ v j = 0;  i : P  ⊢ nv (E *ᵥ u i) ≤ s.e1 + s.g * p.δ
    · simpa [mulVec_sub] using nv_sub (c i) (b.2 _ _ (hu i))
    --> E : Matrix (Q × ι × ι) (Q × ι × ι) ℝ;  a : Eᵀ = E;  b : Bd E s.g;  c : ∀ (i : P), nv (E *ᵥ v i) ≤ s.e1
    --> d : ∀ (i j : P), v i ⬝ᵥ E *ᵥ v j = 0;  i j : P
    · simpa using near_bound (g0 := 0) a b (hu i) (hu j) (c i) (c j) (by simp [d])
  have sm := small _ (sE sr sAA) b1 e1 e0
  --> sm : (EE r (AA A))ᵀ = EE r (AA A) ∧ Bd (EE r (AA A)) s.g ∧ (∀ (i : P), nv (EE r (AA A) *ᵥ u i) ≤ s.e1 + s.g * p.δ) ∧ ∀ (i j : P), |u i ⬝ᵥ EE r (AA A) *ᵥ u j| ≤ 2 * p.δ * s.e1 + p.δ ^ 2 * s.g
  refine ⟨fun q hq => ⟨norm q ▸ hM.pos _ (by omega), ?_⟩, fun ψ h => ?_⟩
  --> q : ℕ;  hq : q ≥ p.k
  --> ⊢ |loc K (2 * q + 1) (close (c1 A)) (close (c1 A))| ≤ s.η p * ip (2 * q + 1 + 1) (close (c1 A)) (close (c1 A))
  · have is : ∀ n (ψ φ : List Q → ℝ), ip n ψ φ = ip n φ ψ := fun n ψ φ => by simp [ip, mul_comm]
    rw [hl (good_c1 hA) q (by omega), norm, is, ← TT_trace, show TT (2 * q + 1 + 1) _ _ = _ from TT_two A c2_two c1_two]
    --> ⊢ |(EE r (AA A) * EE (AA A) (AA A) ^ q).trace| ≤ s.η p * (EE (AA A) (AA A) ^ (q + 1)).trace
    exact hM.tr q hq 1 (by omega) _ _ _ b1 fun i => sm.2.2.2 i i
  --> ψ : List Q → ℝ;  h : Good adj ψ
  --> ⊢ loc K (2 * (2 * p.k + 1) + 1) ψ (close (c1 A)) ^ 2 ≤ s.ρ p * ip (2 * (2 * p.k + 1) + 1 + 1) ψ ψ * ip (2 * (2 * p.k + 1) + 1 + 1) (close (c1 A)) (close (c1 A))
  · have pos := hM.pos (2 * p.k + 2) (by omega)
    --> pos : 0 < (EE (AA A) (AA A) ^ (2 * p.k + 2)).trace
    rw [hl h _ (by omega), norm]
    --> ⊢ ip (2 * (2 * p.k + 1) + 1 + 1) ψ (close (c2 A r)) ^ 2 ≤ … * (EE (AA A) (AA A) ^ (2 * p.k + 1 + 1)).trace
    let σ : Q × ι × ι ≃ Q × ι × ι := (Equiv.refl Q).prodCongr (Equiv.prodComm ι ι)
    have sw : ∀ i x, (EE (AA A) r *ᵥ v i) x = (EE r (AA A) *ᵥ v i) (σ x) := fun i x =>
      Fintype.sum_equiv σ _ _ fun y => congrArg₂ _ (sum_congr rfl fun _ _ => mul_comm _ _) (sv _ _ _ _)
    have sm' := small _ (sE sAA sr) b2
      (fun i => le_of_eq_of_le (congrArg Real.sqrt (Fintype.sum_equiv σ _ _ fun x => by rw [sw])) (e1 i))
      fun i j => (Fintype.sum_equiv σ _ _ fun x => congrArg₂ _ (sv _ _ _ _) (sw j x)).trans (e0 i j)
    --> sm' : (EE (AA A) r)ᵀ = EE (AA A) r ∧ Bd (EE (AA A) r) s.g ∧ (∀ (i : P), nv (EE (AA A) r *ᵥ u i) ≤ s.e1 + s.g * p.δ) ∧ ∀ (i j : P), |u i ⬝ᵥ EE (AA A) r *ᵥ u j| ≤ 2 * p.δ * s.e1 + p.δ ^ 2 * s.g
    have d := hM.tr (2 * p.k + 1) (by omega) 1 (by omega) _ _ _ b3 fun i =>
      near_bound (sE sr sr) b3 (hu i) (hu i) (f1 i) (f1 i) (var i)
    --> d : |(EE r r * EE (AA A) (AA A) ^ (2 * p.k + 1)).trace| ≤ 1.01 * (s.var + 2 * p.δ * s.f1 + p.δ ^ 2 * s.g2 + p.ζ * s.g2) * (EE (AA A) (AA A) ^ (2 * p.k + 1 + 1)).trace
    rw [← TT_two A c2_two c2_two, TT_trace] at d
    --> d : |ip (2 * (2 * p.k + 1) + 1 + 1) (close (c2 A r)) (close (c2 A r))| ≤ …
    have av := average (f := close (c2 A r)) h (2 * p.k + 1)
    --> av : (↑(2 * p.k + 1) + 1) * ip (2 * (2 * p.k + 1) + 1 + 1) ψ (close (c2 A r)) ^ 2 ≤ ip (2 * (2 * p.k + 1) + 1 + 1) ψ ψ * ((∑ a ∈ range (2 * p.k + 1), ip (2 * (2 * p.k + 1) + 1 + 1) (close (c2 A r)) fun w => close (c2 A r) (w.rotate (2 * a + 2))) + ip (2 * (2 * p.k + 1) + 1 + 1) (close (c2 A r)) (close (c2 A r)))
    have cr := sum_le_sum (s := range (2 * p.k + 1)) fun a ha => le_of_eq_of_le
      (a := ip (2 * (2 * p.k + 1) + 1 + 1) (close (c2 A r)) fun w => close (c2 A r) (w.rotate (2 * a + 2)))
      (by rw [← ip_cross]; congr 1; simp at ha; /-> a : ℕ;  ha : a ≤ 2 * p.k  ⊢ 2 * (2 * p.k + 1) + 1 + 1 = 2 * a + 2 + (2 * (2 * p.k + 1 - 1 - a) + 1) + 1 -/ omega)
      (hM.cross ok sm sm' (a := a) (b := 2 * p.k + 1 - 1 - a) (by simp at ha; /-> a : ℕ;  ha : a ≤ 2 * p.k  ⊢ a + (2 * p.k + 1 - 1 - a) = 2 * p.k -/ omega))
    --> cr : (∑ i ∈ range (2 * p.k + 1), ip (2 * (2 * p.k + 1) + 1 + 1) (close (c2 A r)) fun w => close (c2 A r) (w.rotate (2 * i + 2))) ≤ ∑ i ∈ range (2 * p.k + 1), 1.01 * ((s.e1 + s.g * p.δ) ^ 2 * (p.θ ^ i + p.θ ^ (2 * p.k + 1 - 1 - i)) + (2 * (s.e1 + s.g * p.δ) * (2 * p.δ * s.e1 + p.δ ^ 2 * s.g) + 1.01 * p.ζ * s.g ^ 2)) * (EE (AA A) (AA A) ^ (2 * p.k + 2)).trace
    have θ1 : p.θ < 1 := by linarith [ok.1, ok.2.2.2.2.2.2.2.1]
    have geo := geom_sum_Ico_le_of_lt_one (m := 0) (n := 2 * p.k + 1) (ok.2.2.2.2.2.1.trans ok.2.2.2.2.2.2.1) θ1
    --> geo : ∑ i ∈ Ico 0 (2 * p.k + 1), p.θ ^ i ≤ p.θ ^ 0 / (1 - p.θ)
    rw [← range_eq_Ico] at geo
    --> geo : ∑ i ∈ range (2 * p.k + 1), p.θ ^ i ≤ p.θ ^ 0 / (1 - p.θ)
    rw [← Finset.sum_mul, ← Finset.mul_sum, sum_add_distrib, ← Finset.mul_sum, sum_add_distrib,
      sum_range_reflect (p.θ ^ ·), sum_const, card_range, nsmul_eq_mul] at cr
    --> cr : … ≤ 1.01 * ((s.e1 + s.g * p.δ) ^ 2 * (∑ x ∈ range (2 * p.k + 1), p.θ ^ x + ∑ j ∈ range (2 * p.k + 1), p.θ ^ j) + ↑(2 * p.k + 1) * …) * …
    have m0 : 0 ≤ ip (2 * (2 * p.k + 1) + 1 + 1) ψ ψ := sum_nonneg fun _ _ => mul_self_nonneg _
    grw [cr, (abs_le.1 d).2, geo] at av
    --> av : … ≤ ip (2 * (2 * p.k + 1) + 1 + 1) ψ ψ * (1.01 * ((s.e1 + s.g * p.δ) ^ 2 * (p.θ ^ 0 / (1 - p.θ) + p.θ ^ 0 / (1 - p.θ)) + ↑(2 * p.k + 1) * (2 * (s.e1 + s.g * p.δ) * (2 * p.δ * s.e1 + p.δ ^ 2 * s.g) + 1.01 * p.ζ * s.g ^ 2)) * (EE (AA A) (AA A) ^ (2 * p.k + 2)).trace + 1.01 * (s.var + 2 * p.δ * s.f1 + p.δ ^ 2 * s.g2 + p.ζ * s.g2) * (EE (AA A) (AA A) ^ (2 * p.k + 1 + 1)).trace)
    refine le_of_mul_le_mul_left (av.trans_eq ?_) (by positivity)
    unfold Res.ρ; push_cast
    rw [show 2 * p.k + 1 + 1 = 2 * p.k + 2 from rfl]
    have : (2 * p.k + 2 : ℝ) ≠ 0 := by positivity
    have := (sub_pos.2 θ1).ne'
    --> this : 1 - p.θ ≠ 0  ⊢ (long)
    field_simp; ring

end Sch
end

/-! ## Blocks: the conditions on the matrix product state, height by height -/

noncomputable section
namespace Sch
open Finset Matrix
open scoped Matrix.Norms.Frobenius

variable {Q ι : Type} [CommRing Q] [Fintype Q] [DecidableEq Q] [Inhabited Q] [Fintype ι] [DecidableEq ι]

def ov (X Y : Matrix ι ι ℝ) : ℝ := ∑ i, ∑ j, X i j * Y i j
/-- The Frobenius norm. -/
def fn (X : Matrix ι ι ℝ) : ℝ := ‖X‖

lemma fn_eq (X : Matrix ι ι ℝ) : fn X = √(∑ i, ∑ j, X i j ^ 2) := by
  simp [fn, frobenius_norm_def, Real.sqrt_eq_rpow]
lemma fn_sq (X : Matrix ι ι ℝ) : fn X ^ 2 = ov X X := by
  rw [fn_eq, Real.sq_sqrt (by positivity)]; /-> ⊢ ∑ i, ∑ j, X i j ^ 2 = ov X X -/ simp only [ov, sq]
lemma fn_nonneg (X : Matrix ι ι ℝ) : 0 ≤ fn X := norm_nonneg X
lemma fn_tr (X : Matrix ι ι ℝ) : fn Xᵀ = fn X := frobenius_norm_transpose X
lemma fn_mul {X Y : Matrix ι ι ℝ} {a b : ℝ} (ha : fn X ≤ a) (hb : fn Y ≤ b) : fn (X * Y) ≤ a * b :=
  (frobenius_norm_mul X Y).trans (mul_le_mul ha hb (fn_nonneg _) ((fn_nonneg _).trans ha))
lemma fn_add {X Y : Matrix ι ι ℝ} {a b : ℝ} (ha : fn X ≤ a) (hb : fn Y ≤ b) : fn (X + Y) ≤ a + b := norm_add_le_of_le ha hb
lemma fn_sub {X Y : Matrix ι ι ℝ} {a b : ℝ} (ha : fn X ≤ a) (hb : fn Y ≤ b) : fn (X - Y) ≤ a + b := norm_sub_le_of_le ha hb
lemma fn_sum {α : Type} [Fintype α] {X : α → Matrix ι ι ℝ} {a : α → ℝ} (h : ∀ i, fn (X i) ≤ a i) : fn (∑ i, X i) ≤ ∑ i, a i :=
  norm_sum_le_of_le _ fun i _ => h i
lemma ov_le {X Y : Matrix ι ι ℝ} {a b : ℝ} (ha : fn X ≤ a) (hb : fn Y ≤ b) : |ov X Y| ≤ a * b := by
  have : ∀ X : Matrix ι ι ℝ, fn X = nv fun p : ι × ι => X p.1 p.2 := fun X => by
    --> ha : fn X✝ ≤ a  ⊢ fn X = nv fun p => X p.1 p.2
    simp [fn_eq, nv, dotProduct, Fintype.sum_prod_type, sq]
  rw [this] at ha hb
  --> ha : (nv fun p => X p.1 p.2) ≤ a;  hb : (nv fun p => Y p.1 p.2) ≤ b
  simpa [ov, dotProduct, Fintype.sum_prod_type] using dot_le ha hb

/-- The block of a vector at the height `a`. -/
def xm (x : Q × ι × ι → ℝ) (a : Q) : Matrix ι ι ℝ := .of fun i j => x (a, i, j)

lemma xm_ext {x y : Q × ι × ι → ℝ} (h : ∀ a, xm x a = xm y a) : x = y := funext fun z => congrFun₂ (h z.1) z.2.1 z.2.2
lemma dot_xm (x y : Q × ι × ι → ℝ) : x ⬝ᵥ y = ∑ a, ov (xm x a) (xm y a) := by
  simp [dotProduct, Fintype.sum_prod_type, ov, xm]
lemma xm_Pr (par : Q → ℕ) (p : Fin 2) (x : Q × ι × ι → ℝ) (a : Q) :
    xm (Pr (fun x => par x.1) p *ᵥ x) a = if par a % 2 = p then xm x a else 0 := by
  ext i j; /-> i j : ι  ⊢ xm (Pr (fun x => par x.1) p *ᵥ x) a i j = (if par a % 2 = ↑p then xm x a else 0) i j -/ by_cases h : par a % 2 = p <;> simp [xm, Pr, mulVec_diagonal, h]
lemma dot_Pr (par : Q → ℕ) (p q : Fin 2) (x y : Q × ι × ι → ℝ) : Pr (fun x => par x.1) p *ᵥ x ⬝ᵥ Pr (fun x => par x.1) q *ᵥ y =
    if p = q then ∑ a, (if par a % 2 = p then ov (xm x a) (xm y a) else 0) else 0 := by
  simp only [dot_xm, xm_Pr]
  --> ⊢ ∑ x_1, ov (if par x_1 % 2 = ↑p then xm x x_1 else 0) (if par x_1 % 2 = ↑q then xm y x_1 else 0) = …
  split_ifs with h
  --> h : p = q
  --> ⊢ ∑ x_1, ov (if par x_1 % 2 = ↑p then xm x x_1 else 0) (if par x_1 % 2 = ↑q then xm y x_1 else 0) = ∑ a, if par a % 2 = ↑p then ov (xm x a) (xm y a) else 0
  · subst h; congr! 1; /-> x✝ : Q;  a✝ : x✝ ∈ univ  ⊢ ov (if par x✝ % 2 = ↑p then xm x x✝ else 0) (if par x✝ % 2 = ↑p then xm y x✝ else 0) = if par x✝ % 2 = ↑p then ov (xm x x✝) (xm y x✝) else 0 -/ split_ifs <;> simp [ov]
  --> h : ¬p = q
  --> ⊢ ∑ x_1, ov (if par x_1 % 2 = ↑p then xm x x_1 else 0) (if par x_1 % 2 = ↑q then xm y x_1 else 0) = 0
  · refine sum_eq_zero fun a _ => ?_
    --> a : Q;  x✝ : a ∈ univ
    --> ⊢ ov (if par a % 2 = ↑p then xm x a else 0) (if par a % 2 = ↑q then xm y a else 0) = 0
    split_ifs <;> first | omega | simp [ov]

def lift1 {M : Type} [AddCommMonoid M] (f : Fin 2 → M) (a b : Q) : M := ∑ s, if b = a + st s then f s else 0
def lift2 (f : Q → Fin 2 → Fin 2 → Matrix ι ι ℝ) : Ten Q ι := fun a c b => lift1 (fun s => lift1 (f a s) c b) a c

section
variable {M : Type} [AddCommMonoid M]
lemma lift1_zero (f : Fin 2 → M) {a b : Q} (h : ¬Adj a b) : lift1 f a b = 0 :=
  sum_eq_zero fun s _ => if_neg fun e => h (adj_iff.2 ⟨s, e⟩)
lemma lift1_st (h2 : (2 : Q) ≠ 0) (f : Fin 2 → M) (a : Q) (s : Fin 2) : lift1 f a (a + st s) = f s := by
  simp only [lift1, add_right_inj, st_inj h2, sum_ite_eq, mem_univ, if_true]
lemma sum_adj (h2 : (2 : Q) ≠ 0) (a : Q) (f : Q → M) (h : ∀ b, ¬Adj a b → f b = 0) : ∑ b, f b = ∑ s, f (a + st s) := by
  refine (Fintype.sum_of_injective (fun s => a + st s) (fun s t e => by simpa [st_inj h2] using e) _ _
    (fun b hb => h b fun e => hb ?_) fun _ => rfl).symm
  --> b : Q;  hb : b ∉ Set.range fun s => a + st s;  e : Adj a b  ⊢ b ∈ Set.range fun s => a + st s
  obtain ⟨s, rfl⟩ := adj_iff.1 e
  --> s : Fin 2;  hb : a + st s ∉ Set.range fun s => a + st s;  e : Adj a (a + st s)
  --> ⊢ a + st s ∈ Set.range fun s => a + st s
  exact ⟨s, rfl⟩
lemma sum_range_mul (a b : ℕ) (f : ℕ → M) : ∑ w ∈ range (a * b), f w = ∑ p ∈ range a, ∑ q ∈ range b, f (p * b + q) := by
  induction a with
  | zero => simp
  | succ a ih => rw [Nat.succ_mul, sum_range_add, ih, sum_range_succ]
end

lemma back (a : Q) (s : Fin 2) : a + st s + st s.rev = a := by fin_cases s <;> simp [st]

lemma lift2_st (h2 : (2 : Q) ≠ 0) (f : Q → Fin 2 → Fin 2 → Matrix ι ι ℝ) (a : Q) (s t : Fin 2) :
    lift2 f a (a + st s) (a + st s + st t) = f a s t := by simp only [lift2, lift1_st h2]
lemma lift2_zero (f : Q → Fin 2 → Fin 2 → Matrix ι ι ℝ) {a c b : Q} (h : ¬Adj a c ∨ ¬Adj c b) : lift2 f a c b = 0 := by
  rcases h with h | h <;> simp only [lift2, lift1_zero _ h]; /-> h : ¬Adj c b  ⊢ lift1 (fun s => 0) a c = 0 -/ simp [lift1]

lemma xm_EE (h2 : (2 : Q) ≠ 0) (f g : Q → Fin 2 → Fin 2 → Matrix ι ι ℝ) (x : Q × ι × ι → ℝ) (a : Q) :
    xm (EE (lift2 f) (lift2 g) *ᵥ x) a = ∑ s, ∑ t, f a s t * xm x (a + st s + st t) * (g a s t)ᵀ := by
  have : xm (EE (lift2 f) (lift2 g) *ᵥ x) a = ∑ c, ∑ b, lift2 f a c b * xm x b * (lift2 g a c b)ᵀ := by
    ext i j
    --> i j : ι
    --> ⊢ xm (EE (lift2 f) (lift2 g) *ᵥ x) a i j = (∑ c, ∑ b, lift2 f a c b * xm x b * (lift2 g a c b)ᵀ) i j
    simp only [xm, EE, mulVec, dotProduct, of_apply, Matrix.sum_apply, Matrix.mul_apply, transpose_apply, Finset.sum_mul]
    --> ⊢ ∑ x_1, ∑ i_1, lift2 f a i_1 x_1.1 i x_1.2.1 * lift2 g a i_1 x_1.1 j x_1.2.2 * x x_1 = ∑ x_1, ∑ c, ∑ j_1, ∑ i_1, lift2 f a x_1 c i i_1 * x (c, i_1, j_1) * lift2 g a x_1 c j j_1
    rw [sum_comm]; simp only [Fintype.sum_prod_type]
    --> ⊢ ∑ x_1, ∑ x_2, ∑ x_3, ∑ x_4, lift2 f a x_1 x_2 i x_3 * lift2 g a x_1 x_2 j x_4 * x (x_2, x_3, x_4) = …
    refine sum_congr rfl fun c _ => sum_congr rfl fun b _ => ?_
    --> c : Q;  x✝¹ : c ∈ univ;  b : Q;  x✝ : b ∈ univ
    --> ⊢ ∑ x_1, ∑ x_2, lift2 f a c b i x_1 * lift2 g a c b j x_2 * x (b, x_1, x_2) = ∑ j_1, ∑ i_1, lift2 f a c b i i_1 * x (b, i_1, j_1) * lift2 g a c b j j_1
    rw [sum_comm]; congr! 2; /-> a✝¹ : x✝¹ ∈ univ;  a✝ : x✝ ∈ univ  ⊢ lift2 f a c b i x✝ * lift2 g a c b j x✝¹ * x (b, x✝, x✝¹) = lift2 f a c b i x✝ * x (b, x✝, x✝¹) * lift2 g a c b j x✝¹ -/ ring
  rw [this, sum_adj h2 a _ fun c h => by simp [lift2_zero _ (Or.inl h)]]
  --> ⊢ ∑ s, ∑ b, lift2 f a (a + st s) b * xm x b * (lift2 g a (a + st s) b)ᵀ = …
  refine sum_congr rfl fun s _ => ?_
  --> s : Fin 2;  x✝ : s ∈ univ
  --> ⊢ ∑ b, lift2 f a (a + st s) b * xm x b * (lift2 g a (a + st s) b)ᵀ = ∑ t, f a s t * xm x (a + st s + st t) * (g a s t)ᵀ
  rw [sum_adj h2 (a + st s) _ fun c h => by simp [lift2_zero _ (Or.inr h)]]
  --> ⊢ ∑ s_1, lift2 f a (a + st s) (a + st s + st s_1) * xm x (a + st s + st s_1) * (lift2 g a (a + st s) (a + st s + st s_1))ᵀ = …
  simp only [lift2_st h2]

/-- Reversing two steps transposes their matrix. -/
def Sym2 (f : Q → Fin 2 → Fin 2 → Matrix ι ι ℝ) : Prop := ∀ a s t, f (a + st s + st t) t.rev s.rev = (f a s t)ᵀ

lemma Sym2.lift (h2 : (2 : Q) ≠ 0) {f : Q → Fin 2 → Fin 2 → Matrix ι ι ℝ} (h : Sym2 f) (a c b : Q) :
    (lift2 f a c b)ᵀ = lift2 f b c a := by
  by_cases h1 : Adj a c; swap
  --> h1 : ¬Adj a c
  · rw [lift2_zero _ (.inl h1), lift2_zero _ (.inr fun e => h1 e.symm)]; /-> ⊢ 0ᵀ = 0 -/ rfl
  --> h1 : Adj a c
  by_cases h3 : Adj c b; swap
  --> h3 : ¬Adj c b
  · rw [lift2_zero _ (.inr h3), lift2_zero _ (.inl fun e => h3 e.symm)]; rfl
  --> h3 : Adj c b
  obtain ⟨s, rfl⟩ := adj_iff.1 h1
  --> s : Fin 2;  h1 : Adj a (a + st s);  h3 : Adj (a + st s) b
  --> ⊢ (lift2 f a (a + st s) b)ᵀ = lift2 f b (a + st s) a
  obtain ⟨t, rfl⟩ := adj_iff.1 h3
  --> t : Fin 2;  h3 : Adj (a + st s) (a + st s + st t)
  --> ⊢ (lift2 f a (a + st s) (a + st s + st t))ᵀ = lift2 f (a + st s + st t) (a + st s) a
  rw [lift2_st h2, ← h, ← lift2_st h2 f, back, back]

/-- Schur's test, on blocks. -/
lemma schur (h2 : (2 : Q) ≠ 0) {f g : Q → Fin 2 → Fin 2 → Matrix ι ι ℝ} (sf : Sym2 f) (sg : Sym2 g) {c : ℝ}
    (h : ∀ a, ∑ s, ∑ t, fn (f a s t) * fn (g a s t) ≤ c) : Bd (EE (lift2 f) (lift2 g)) c := by
  let w : Q → Fin 2 × Fin 2 → ℝ := fun a p => fn (f a p.1 p.2) * fn (g a p.1 p.2)
  have w0 : ∀ a p, 0 ≤ w a p := fun _ _ => mul_nonneg (fn_nonneg _) (fn_nonneg _)
  have hw : ∀ a, ∑ p, w a p ≤ c := fun a => by rw [Fintype.sum_prod_type]; /-> a : Q  ⊢ ∑ x, ∑ y, w a (x, y) ≤ c -/ exact h a
  have c0 : 0 ≤ c := (sum_nonneg fun p _ => w0 0 p).trans (hw 0)
  refine Bd.of_sq c0 fun x => ?_
  --> x : Q × ι × ι → ℝ  ⊢ EE (lift2 f) (lift2 g) *ᵥ x ⬝ᵥ EE (lift2 f) (lift2 g) *ᵥ x ≤ c ^ 2 * x ⬝ᵥ x
  simp only [dot_xm, ← fn_sq]
  --> ⊢ ∑ x_1, fn (xm (EE (lift2 f) (lift2 g) *ᵥ x) x_1) ^ 2 ≤ c ^ 2 * ∑ x_1, fn (xm x x_1) ^ 2
  calc _ ≤ ∑ a, c * ∑ p, w a p * fn (xm x (a + st p.1 + st p.2)) ^ 2 := by
        refine sum_le_sum fun a _ => ?_
        --> a : Q;  x✝ : a ∈ univ
        --> ⊢ fn (xm (EE (lift2 f) (lift2 g) *ᵥ x) a) ^ 2 ≤ c * ∑ p, w a p * fn (xm x (a + st p.1 + st p.2)) ^ 2
        have : fn (xm (EE (lift2 f) (lift2 g) *ᵥ x) a) ≤ ∑ p, w a p * fn (xm x (a + st p.1 + st p.2)) := by
          rw [xm_EE h2, Fintype.sum_prod_type]
          --> ⊢ fn (∑ s, ∑ t, f a s t * xm x (a + st s + st t) * (g a s t)ᵀ) ≤ ∑ x_1, ∑ y, w a (x_1, y) * fn (xm x (a + st (x_1, y).1 + st (x_1, y).2))
          exact fn_sum fun s => fn_sum fun t => (fn_mul (fn_mul le_rfl le_rfl) (fn_tr _).le).trans_eq (by simp only [w]; /-> s t : Fin 2  ⊢ fn (f a s t) * fn (xm x (a + st s + st t)) * fn (g a s t) = fn (f a s t) * fn (g a s t) * fn (xm x (a + st s + st t)) -/ ring)
        refine (pow_le_pow_left₀ (fn_nonneg _) this 2).trans ?_
        --> ⊢ (∑ p, w a p * fn (xm x (a + st p.1 + st p.2))) ^ 2 ≤ c * ∑ p, w a p * fn (xm x (a + st p.1 + st p.2)) ^ 2
        refine le_trans ?_ (mul_le_mul_of_nonneg_right (hw a) (sum_nonneg fun p _ => mul_nonneg (w0 a p) (sq_nonneg _)))
        --> ⊢ … ≤ (∑ p, w a p) * …
        exact sum_sq_le_sum_mul_sum_of_sq_le_mul _ (fun p _ => w0 a p) (fun p _ => mul_nonneg (w0 a p) (sq_nonneg _))
          fun p _ => le_of_eq (by ring)
    _ = c * ∑ a, ∑ p, w a p * fn (xm x a) ^ 2 := by
        rw [← Finset.mul_sum, ← Fintype.sum_prod_type', ← Fintype.sum_prod_type']; congr 1
        --> ⊢ ∑ x_1, w x_1.1 x_1.2 * fn (xm x (x_1.1 + st x_1.2.1 + st x_1.2.2)) ^ 2 = ∑ x_1, w x_1.1 x_1.2 * fn (xm x x_1.1) ^ 2
        refine Fintype.sum_bijective (fun y : Q × Fin 2 × Fin 2 => (y.1 + st y.2.1 + st y.2.2, y.2.2.rev, y.2.1.rev))
          (Function.Involutive.bijective fun y => by simp only [back, Fin.rev_rev]) _ _ fun y => ?_
        --> y : Q × Fin 2 × Fin 2
        --> ⊢ w y.1 y.2 * fn (xm x (y.1 + st y.2.1 + st y.2.2)) ^ 2 = w (y.1 + st y.2.1 + st y.2.2, y.2.2.rev, y.2.1.rev).1 (y.1 + st y.2.1 + st y.2.2, y.2.2.rev, y.2.1.rev).2 * fn (xm x (y.1 + st y.2.1 + st y.2.2, y.2.2.rev, y.2.1.rev).1) ^ 2
        simp only [w, sf _ _ _, sg _ _ _, fn_tr]
    _ ≤ c * ∑ a, c * fn (xm x a) ^ 2 := by gcongr with a; rw [← Finset.sum_mul]; gcongr; /-> a : Q;  a✝ : a ∈ univ  ⊢ ∑ i, w a i ≤ c -/ exact hw a
    _ = _ := by rw [← Finset.mul_sum]; /-> ⊢ c * (c * ∑ i, fn (xm x i) ^ 2) = c ^ 2 * ∑ x_1, fn (xm x x_1) ^ 2 -/ ring

variable (Am : Q → Fin 2 → Matrix ι ι ℝ)

def Pm (a : Q) (s t : Fin 2) : Matrix ι ι ℝ := Am a s * Am (a + st s) t
def bit (w : ℕ) : Fin 2 := ⟨w % 2, by omega⟩

/-- The end of the path of `2 m` steps whose binary digits are `w`. -/
def enq : ℕ → Q → ℕ → Q
  | 0, a, _ => a
  | m + 1, a, w => enq m a (w / 4) + st (bit (w / 2)) + st (bit w)

def Wd : ℕ → Q → ℕ → Matrix ι ι ℝ
  | 0, _, _ => 1
  | m + 1, a, w => Wd m a (w / 4) * Pm Am (enq m a (w / 4)) (bit (w / 2)) (bit w)

lemma xm_pow (h2 : (2 : Q) ≠ 0) (m : ℕ) (x : Q × ι × ι → ℝ) (a : Q) :
    xm (EE (lift2 (Pm Am)) (lift2 (Pm Am)) ^ m *ᵥ x) a = ∑ w ∈ range (4 ^ m), Wd Am m a w * xm x (enq m a w) * (Wd Am m a w)ᵀ := by
  induction m generalizing x with
  --> ⊢ xm (EE (lift2 (Pm Am)) (lift2 (Pm Am)) ^ 0 *ᵥ x) a = ∑ w ∈ range (4 ^ 0), Wd Am 0 a w * xm x (enq 0 a w) * (Wd Am 0 a w)ᵀ
  | zero => simp [Wd, enq]
  | succ m ih =>
    --> ih : ∀ (x : Q × ι × ι → ℝ), xm (EE (lift2 (Pm Am)) (lift2 (Pm Am)) ^ m *ᵥ x) a = ∑ w ∈ range (4 ^ m), Wd Am m a w * xm x (enq m a w) * (Wd Am m a w)ᵀ
    --> ⊢ xm (EE (lift2 (Pm Am)) (lift2 (Pm Am)) ^ (m + 1) *ᵥ x) a = ∑ w ∈ range (4 ^ (m + 1)), Wd Am (m + 1) a w * xm x (enq (m + 1) a w) * (Wd Am (m + 1) a w)ᵀ
    rw [pow_succ, ← mulVec_mulVec, ih, pow_succ, sum_range_mul]
    --> ⊢ ∑ w ∈ range (4 ^ m), Wd Am m a w * xm (EE (lift2 (Pm Am)) (lift2 (Pm Am)) *ᵥ x) (enq m a w) * (Wd Am m a w)ᵀ = ∑ p ∈ range (4 ^ m), ∑ q ∈ range 4, Wd Am (m + 1) a (p * 4 + q) * xm x (enq (m + 1) a (p * 4 + q)) * (Wd Am (m + 1) a (p * 4 + q))ᵀ
    refine sum_congr rfl fun w _ => ?_
    --> w : ℕ;  x✝ : w ∈ range (4 ^ m)
    --> ⊢ … = ∑ q ∈ range 4, Wd Am (m + 1) a (w * 4 + q) * xm x (enq (m + 1) a (w * 4 + q)) * (Wd Am (m + 1) a (w * 4 + q))ᵀ
    rw [xm_EE h2, sum_range_mul 2 2]
    --> ⊢ (Wd Am m a w * ∑ s, ∑ t, Pm Am (enq m a w) s t * xm x (enq m a w + st s + st t) * (Pm Am (enq m a w) s t)ᵀ) * (Wd Am m a w)ᵀ = ∑ p ∈ range 2, ∑ q ∈ range 2, Wd Am (m + 1) a (w * 4 + (p * 2 + q)) * xm x (enq (m + 1) a (w * 4 + (p * 2 + q))) * (Wd Am (m + 1) a (w * 4 + (p * 2 + q)))ᵀ
    simp only [sum_range, Matrix.mul_sum, Matrix.sum_mul]
    --> ⊢ ∑ x_1, ∑ a_1, Wd Am m a w * (Pm Am (enq m a w) x_1 a_1 * xm x (enq m a w + st x_1 + st a_1) * (Pm Am (enq m a w) x_1 a_1)ᵀ) * (Wd Am m a w)ᵀ = ∑ i, ∑ i_1, Wd Am (m + 1) a (w * 4 + (↑i * 2 + ↑i_1)) * xm x (enq (m + 1) a (w * 4 + (↑i * 2 + ↑i_1))) * (Wd Am (m + 1) a (w * 4 + (↑i * 2 + ↑i_1)))ᵀ
    refine sum_congr rfl fun s _ => sum_congr rfl fun t _ => ?_
    --> s : Fin 2;  x✝¹ : s ∈ univ;  t : Fin 2;  x✝ : t ∈ univ
    --> ⊢ Wd Am m a w * (Pm Am (enq m a w) s t * xm x (enq m a w + st s + st t) * (Pm Am (enq m a w) s t)ᵀ) * (Wd Am m a w)ᵀ = Wd Am (m + 1) a (w * 4 + (↑s * 2 + ↑t)) * xm x (enq (m + 1) a (w * 4 + (↑s * 2 + ↑t))) * (Wd Am (m + 1) a (w * 4 + (↑s * 2 + ↑t)))ᵀ
    have a1 : (w * 4 + (s.val * 2 + t.val)) / 4 = w := by omega
    have a2 : bit ((w * 4 + (s.val * 2 + t.val)) / 2) = s := Fin.ext (by simp only [bit]; /-> ⊢ (w * 4 + (↑s * 2 + ↑t)) / 2 % 2 = ↑s -/ omega)
    have a3 : bit (w * 4 + (s.val * 2 + t.val)) = t := Fin.ext (by simp only [bit]; /-> ⊢ (w * 4 + (↑s * 2 + ↑t)) % 2 = ↑t -/ omega)
    simp only [Wd, enq, a1, a2, a3, transpose_mul, Matrix.mul_assoc]

/-- The part of a trace of the transfer matrix that starts at the height `a`, and ends no lower. -/
def tau (par : Q → ℕ) (m m' : ℕ) (a : Q) : ℝ := ∑ w ∈ range (4 ^ m), ∑ w' ∈ range (4 ^ m'),
  if enq m a w = enq m' a w' ∧ par a ≤ par (enq m a w) then
    (if par a = par (enq m a w) then 1 else 2) * ov (Wd Am m a w) (Wd Am m' a w') ^ 2 else 0

lemma trace_tau (h2 : (2 : Q) ≠ 0) (par : Q → ℕ) (hp : ∀ a s, (par a + par (a + st s)) % 2 = 1)
    (sM : (EE (lift2 (Pm Am)) (lift2 (Pm Am)))ᵀ = EE (lift2 (Pm Am)) (lift2 (Pm Am))) (m m' : ℕ) :
    (Pr (fun x : Q × ι × ι => par x.1) 0 * EE (lift2 (Pm Am)) (lift2 (Pm Am)) ^ (m + m')).trace =
      ∑ a, if par a % 2 = 0 then tau Am par m m' a else 0 := by
  have ent : ∀ (m : ℕ) a b (p q : ι × ι), (EE (lift2 (Pm Am)) (lift2 (Pm Am)) ^ m) (a, p) (b, q) =
      ∑ w ∈ range (4 ^ m), if enq m a w = b then Wd Am m a w p.1 q.1 * Wd Am m a w p.2 q.2 else 0 := by
    rintro m a b ⟨i, i'⟩ ⟨j, j'⟩
    --> a b : Q;  i i' j j' : ι
    --> ⊢ … (a, i, i') (b, j, j') = ∑ w ∈ range (4 ^ m), if enq m a w = b then Wd Am m a w (i, i').1 (j, j').1 * Wd Am m a w (i, i').2 (j, j').2 else 0
    have := congrFun₂ (xm_pow Am h2 m (Pi.single (b, j, j') 1) a) i i'
    --> this : xm (EE (lift2 (Pm Am)) (lift2 (Pm Am)) ^ m *ᵥ Pi.single (b, j, j') 1) a i i' = (∑ w ∈ range (4 ^ m), Wd Am m a w * xm (Pi.single (b, j, j') 1) (enq m a w) * (Wd Am m a w)ᵀ) i i'
    simpa [xm, Matrix.sum_apply, Matrix.mul_apply, Pi.single_apply, ite_and] using this
  generalize EE (lift2 (Pm Am)) (lift2 (Pm Am)) = M at *
  --> M : Matrix (Q × ι × ι) (Q × ι × ι) ℝ;  sM : Mᵀ = M
  --> ent : ∀ (m : ℕ) (a b : Q) (p q : ι × ι), (M ^ m) (a, p) (b, q) = …
  --> ⊢ (Pr (fun x => par x.1) 0 * M ^ (m + m')).trace = ∑ a, if par a % 2 = 0 then tau Am par m m' a else 0
  let F : Q → Q → ℝ := fun a b => ∑ z : (ι × ι) × ι × ι, (M ^ m) (a, z.1) (b, z.2) * (M ^ m') (a, z.1) (b, z.2)
  have sy : ∀ (m : ℕ) x y, (M ^ m) x y = (M ^ m) y x := fun m x y => by
    --> x y : Q × ι × ι  ⊢ (M ^ m) x y = (M ^ m) y x
    rw [← transpose_apply (M ^ m), transpose_pow, sM]
  have hF : ∀ a b, F a b = ∑ w ∈ range (4 ^ m), ∑ w' ∈ range (4 ^ m'),
      if enq m a w = b then (if enq m a w = enq m' a w' then ov (Wd Am m a w) (Wd Am m' a w') ^ 2 else 0) else 0 := by
    intro a b
    --> a b : Q
    simp only [F, ent, sum_mul_sum]; rw [← sum_comm_cycle]
    --> ⊢ (∑ x ∈ range (4 ^ m), ∑ y ∈ range (4 ^ m'), ∑ z, (if enq m a x = b then Wd Am m a x z.1.1 z.2.1 * Wd Am m a x z.1.2 z.2.2 else 0) * if enq m' a y = b then Wd Am m' a y z.1.1 z.2.1 * Wd Am m' a y z.1.2 z.2.2 else 0) = …
    refine sum_congr rfl fun w _ => sum_congr rfl fun w' _ => ?_
    --> w : ℕ;  x✝¹ : w ∈ range (4 ^ m);  w' : ℕ;  x✝ : w' ∈ range (4 ^ m')
    --> ⊢ (∑ z, (if enq m a w = b then Wd Am m a w z.1.1 z.2.1 * Wd Am m a w z.1.2 z.2.2 else 0) * if enq m' a w' = b then Wd Am m' a w' z.1.1 z.2.1 * Wd Am m' a w' z.1.2 z.2.2 else 0) = …
    by_cases e : enq m a w = b; swap; /-> e : ¬enq m a w = b -/ · simp [e]
    --> e : enq m a w = b
    by_cases e' : enq m' a w' = b; swap; /-> e' : ¬enq m' a w' = b -/ · simp [e, e', Ne.symm e']
    --> e' : enq m' a w' = b
    simp only [e, e', if_true, ov, sq, sum_mul_sum, Fintype.sum_prod_type]; congr! 4; /-> x✝³ : ι;  a✝³ : x✝³ ∈ univ;  x✝² : ι;  a✝² : x✝² ∈ univ;  x✝¹ : ι;  a✝¹ : x✝¹ ∈ univ;  x✝ : ι;  a✝ : x✝ ∈ univ  ⊢ Wd Am m a w x✝³ x✝¹ * Wd Am m a w x✝² x✝ * (Wd Am m' a w' x✝³ x✝¹ * Wd Am m' a w' x✝² x✝) = Wd Am m a w x✝³ x✝¹ * Wd Am m' a w' x✝³ x✝¹ * (Wd Am m a w x✝² x✝ * Wd Am m' a w' x✝² x✝) -/ ring
  have pe : ∀ m (a : Q) w, par (enq m a w) % 2 = par a % 2 := by
    intro m; induction m with
    --> ⊢ ∀ (a : Q) (w : ℕ), par (enq 0 a w) % 2 = par a % 2
    | zero => simp [enq]
    | succ m ih =>
      --> hF : ∀ (a b : Q), F a b = ∑ w ∈ range (4 ^ m✝), ∑ w' ∈ range (4 ^ m'), if enq m✝ a w = b then if enq m✝ a w = enq m' a w' then ov (Wd Am m✝ a w) (Wd Am m' a w') ^ 2 else 0 else 0
      --> ih : ∀ (a : Q) (w : ℕ), par (enq m a w) % 2 = par a % 2
      --> ⊢ ∀ (a : Q) (w : ℕ), par (enq (m + 1) a w) % 2 = par a % 2
      intro a w
      --> a : Q;  w : ℕ
      have := ih a (w / 4)
      --> this : par (enq m a (w / 4)) % 2 = par a % 2
      have := hp (enq m a (w / 4)) (bit (w / 2))
      --> this : (par (enq m a (w / 4)) + par (enq m a (w / 4) + st (bit (w / 2)))) % 2 = 1
      have := hp (enq m a (w / 4) + st (bit (w / 2))) (bit w)
      --> this : (par (enq m a (w / 4) + st (bit (w / 2))) + par (enq m a (w / 4) + st (bit (w / 2)) + st (bit w))) % 2 = 1
      rw [enq]; /-> ⊢ par (enq m a (w / 4) + st (bit (w / 2)) + st (bit w)) % 2 = par a % 2 -/ omega
  let G : Q → Q → ℝ := fun a b => if par a % 2 = 0 then F a b else 0
  have sG : ∀ a b, G a b = G b a := by
    intro a b
    --> a b : Q
    have : F b a = F a b := Fintype.sum_equiv (Equiv.prodComm _ _) _ _ fun z => congrArg₂ _ (sy _ _ _) (sy _ _ _)
    by_cases e : par b % 2 = par a % 2
    --> e : par b % 2 = par a % 2
    · simp only [G, this, e]
    --> e : ¬par b % 2 = par a % 2
    · have z : F a b = 0 := by
        rw [hF]; /-> ⊢ (∑ w ∈ range (4 ^ m), ∑ w' ∈ range (4 ^ m'), if enq m a w = b then if enq m a w = enq m' a w' then ov (Wd Am m a w) (Wd Am m' a w') ^ 2 else 0 else 0) = 0 -/ exact sum_eq_zero fun w _ => sum_eq_zero fun _ _ => if_neg fun (h : enq m a w = b) => e (h ▸ pe _ _ _)
      simp [G, this, z]
  let ω : Q → Q → ℝ := fun a b => if par a ≤ par b then (if par a = par b then 1 else 2) else 0
  calc _ = ∑ a, ∑ b, G a b := by
        rw [trace, Fintype.sum_prod_type]
        --> ⊢ ∑ x, ∑ y, (Pr (fun x => par x.1) 0 * M ^ (m + m')).diag (x, y) = ∑ a, ∑ b, G a b
        simp only [diag_apply, Pr, diagonal_mul, pow_add]
        --> ⊢ ∑ x, ∑ x_1, (if par x % 2 = ↑0 then 1 else 0) * (M ^ m * M ^ m') (x, x_1) (x, x_1) = ∑ a, ∑ b, G a b
        refine sum_congr rfl fun a _ => ?_
        --> a : Q;  x✝ : a ∈ univ
        --> ⊢ ∑ x, (if par a % 2 = ↑0 then 1 else 0) * (M ^ m * M ^ m') (a, x) (a, x) = ∑ b, G a b
        by_cases e : par a % 2 = 0 <;> simp only [G, e, Fin.val_zero, if_true, if_false, zero_mul, one_mul, sum_const_zero]
        --> e : par a % 2 = 0  ⊢ ∑ x, (M ^ m * M ^ m') (a, x) (a, x) = ∑ x, F a x
        simp only [Matrix.mul_apply, F, Fintype.sum_prod_type (α₁ := Q), Fintype.sum_prod_type (α₁ := ι × ι), sy m' _ (a, _)]
        --> ⊢ ∑ x, ∑ x_1, ∑ y, (M ^ m) (a, x) (x_1, y) * (M ^ m') (a, x) (x_1, y) = ∑ x, ∑ x_1, ∑ x_2, (M ^ m) (a, x_1) (x, x_2) * (M ^ m') (a, x_1) (x, x_2)
        exact sum_comm
    _ = ∑ a, ∑ b, ω a b * G a b := by
        have e1 : ∑ a, ∑ b, ω a b * G a b = ∑ a, ∑ b, ω b a * G b a := sum_comm
        have e2 : ∑ a, ∑ b, (ω a b * G a b + ω b a * G b a) = ∑ a, ∑ b, 2 * G a b := by
          congr! 2 with a _ b; rw [sG b a]; simp only [ω]; /-> a : Q;  a✝¹ : a ∈ univ;  b : Q;  a✝ : b ∈ univ  ⊢ (if par a ≤ par b then if par a = par b then 1 else 2 else 0) * G a b + (if par b ≤ par a then if par b = par a then 1 else 2 else 0) * G a b = 2 * G a b -/ split_ifs <;> first | omega | ring
        simp only [sum_add_distrib, ← Finset.mul_sum] at e2; /-> e2 : ∑ x, ∑ x_1, ω x x_1 * G x x_1 + ∑ x, ∑ x_1, ω x_1 x * G x_1 x = 2 * ∑ i, ∑ i_1, G i i_1 -/ linarith
    _ = _ := by
        refine sum_congr rfl fun a _ => ?_
        --> a : Q;  x✝ : a ∈ univ  ⊢ ∑ b, ω a b * G a b = if par a % 2 = 0 then tau Am par m m' a else 0
        by_cases e : par a % 2 = 0 <;> simp only [G, e, if_true, if_false, mul_zero, sum_const_zero]
        --> e : par a % 2 = 0  ⊢ ∑ x, ω a x * F a x = tau Am par m m' a
        simp only [hF, Finset.mul_sum, tau]; rw [← sum_comm_cycle]
        --> ⊢ (∑ x ∈ range (4 ^ m), ∑ y ∈ range (4 ^ m'), ∑ z, ω a z * if enq m a x = z then if enq m a x = enq m' a y then ov (Wd Am m a x) (Wd Am m' a y) ^ 2 else 0 else 0) = ∑ w ∈ range (4 ^ m), ∑ w' ∈ range (4 ^ m'), if enq m a w = enq m' a w' ∧ par a ≤ par (enq m a w) then (if par a = par (enq m a w) then 1 else 2) * ov (Wd Am m a w) (Wd Am m' a w') ^ 2 else 0
        refine sum_congr rfl fun w _ => sum_congr rfl fun w' _ => ?_
        --> w : ℕ;  x✝¹ : w ∈ range (4 ^ m);  w' : ℕ;  x✝ : w' ∈ range (4 ^ m')
        --> ⊢ (∑ z, ω a z * if enq m a w = z then if enq m a w = enq m' a w' then … else 0 else 0) = if enq m a w = enq m' a w' ∧ par a ≤ par (enq m a w) then (if par a = par (enq m a w) then 1 else 2) * ov (Wd Am m a w) (Wd Am m' a w') ^ 2 else 0
        simp only [mul_ite, mul_zero, sum_ite_eq, mem_univ, if_true, ite_and, ω, ite_mul, zero_mul]

variable {Am}

/-- The residual of the eigenvalue equation on two steps. -/
def rm (Am Bm : Q → Fin 2 → Matrix ι ι ℝ) (V : Q → ℝ) (x : ℝ) (e : Q → ℝ) (a : Q) (s t : Fin 2) : Matrix ι ι ℝ :=
  (V (a + st s) - e a) • Pm Am a s t - (if s = t then 0 else x • Pm Am a t s) + (Bm a s * Am (a + st s) t - Am a s * Bm (a + st s) t)

theorem trial_blocks (h4 : (4 : Q) ≠ 0) (par : Q → ℕ) (hp : ∀ a s, (par a + par (a + st s)) % 2 = 1)
    {Bm : Q → Fin 2 → Matrix ι ι ℝ} (sA : ∀ a s, Am (a + st s) s.rev = (Am a s)ᵀ) (sB : ∀ a s, Bm (a + st s) s.rev = -(Bm a s)ᵀ)
    (V : Q → ℝ) (x : ℝ) (ep : ℕ → ℝ) (C : Q → ι → ℝ) {p : Mix} {S : Res} {t0 : ℝ} (t00 : 0 ≤ t0) (t1 : 2.1 * t0 ≤ p.t)
    (e10 : 0 ≤ S.e1) (f10 : 0 ≤ S.f1) (ok : p.OK (Fintype.card (Q × ι × ι)))
    {r : Q → Fin 2 → Fin 2 → Matrix ι ι ℝ} (hr : r = rm Am Bm V x fun a => ep (par a % 2))
    (hv : ∀ i : Fin 2, 0.9999 ≤ ∑ a, if par a % 2 = i then ∑ j, C a j ^ 2 else 0)
    (ht : ∀ i : Fin 2, ∑ a, (if par a % 2 = i then
      fn (∑ s, Am a s * diagonal (C (a + st s)) * (Am a s)ᵀ - diagonal (C a)) ^ 2 else 0) ≤ t0 ^ 2)
    (hτ : ∑ a, (if par a % 2 = 0 then tau Am par (p.m + 2) (p.m + 2) a + -(2 * p.c) * tau Am par (p.m + 2) (p.m + 1) a +
      p.c ^ 2 * tau Am par (p.m + 1) (p.m + 1) a else 0) ≤ p.τ)
    (hg : ∀ a, ∑ s, ∑ t, fn (r a s t) * fn (Pm Am a s t) ≤ S.g) (hg2 : ∀ a, ∑ s, ∑ t, fn (r a s t) * fn (r a s t) ≤ S.g2)
    (e0 : ∀ i : Fin 2, ∑ a, (if par a % 2 = i then
      ∑ j, ∑ s, ∑ t, C a j * ∑ l, r a s t j l * C (a + st s + st t) l * Pm Am a s t j l else 0) = 0)
    (var : ∀ i : Fin 2, |∑ a, (if par a % 2 = i then
      ∑ j, ∑ s, ∑ t, C a j * ∑ l, r a s t j l ^ 2 * C (a + st s + st t) l else 0)| ≤ S.var)
    (e1 : ∀ i : Fin 2, ∑ a, (if par a % 2 = i then
      fn (∑ s, ∑ t, r a s t * diagonal (C (a + st s + st t)) * (Pm Am a s t)ᵀ) ^ 2 else 0) ≤ S.e1 ^ 2)
    (f1 : ∀ i : Fin 2, ∑ a, (if par a % 2 = i then
      (∑ s, ∑ t, fn (r a s t * diagonal (C (a + st s + st t))) * fn (r a s t)) ^ 2 else 0) ≤ S.f1 ^ 2) :
    ∃ φ, Good Adj φ ∧ (∀ a w, (∀ s, Am a s = 0) → φ (a :: w) = 0) ∧
      Trial (Kf (fun a => V a - (ep 0 + ep 1) / 2) x) Adj φ p.k (S.η p) (S.ρ p) := by
  have h2 : (2 : Q) ≠ 0 := fun h => h4 (by linear_combination 2 * h)
  let A : Q → Q → Matrix ι ι ℝ := fun a => lift1 (Am a) a
  have A0 : ∀ a b, ¬Adj a b → A a b = 0 := fun a b h => lift1_zero _ h
  have A1 : ∀ a s, A a (a + st s) = Am a s := fun a s => lift1_st h2 _ _ _
  have sA' : ∀ a b, (A a b)ᵀ = A b a := fun a b => by
    --> a b : Q  ⊢ (A a b)ᵀ = A b a
    by_cases h : Adj a b
    --> h : Adj a b
    · obtain ⟨s, rfl⟩ := adj_iff.1 h
      --> s : Fin 2;  h : Adj a (a + st s)  ⊢ (A a (a + st s))ᵀ = A (a + st s) a
      rw [A1, ← sA, ← A1, back]
    --> h : ¬Adj a b
    · rw [A0 _ _ h, A0 _ _ fun e => h e.symm]; rfl
  have hAA : AA A = lift2 (Pm Am) := by
    funext a c b
    --> a c b : Q  ⊢ AA A a c b = lift2 (Pm Am) a c b
    by_cases h : Adj a c; swap; /-> h : ¬Adj a c -/ · simp [AA, A0 _ _ h, lift2_zero _ (.inl h)]
    --> h : Adj a c
    by_cases h' : Adj c b; swap; /-> h' : ¬Adj c b -/ · simp [AA, A0 _ _ h', lift2_zero _ (.inr h')]
    --> h' : Adj c b
    obtain ⟨s, rfl⟩ := adj_iff.1 h
    --> s : Fin 2;  h : Adj a (a + st s);  h' : Adj (a + st s) b
    --> ⊢ AA A a (a + st s) b = lift2 (Pm Am) a (a + st s) b
    obtain ⟨t, rfl⟩ := adj_iff.1 h'
    --> t : Fin 2;  h' : Adj (a + st s) (a + st s + st t)
    --> ⊢ AA A a (a + st s) (a + st s + st t) = lift2 (Pm Am) a (a + st s) (a + st s + st t)
    simp only [AA, A1, lift2_st h2, Pm]
  have p2 : ∀ (a : Q) s t, par (a + st s + st t) % 2 = par a % 2 := fun a s t => by
    --> a : Q;  s t : Fin 2  ⊢ par (a + st s + st t) % 2 = par a % 2
    have := hp a s; have := hp (a + st s) t; /-> this✝ : (par a + par (a + st s)) % 2 = 1;  this : (par (a + st s) + par (a + st s + st t)) % 2 = 1 -/ omega
  have sP : Sym2 (Pm Am) := fun a s t => by simp only [Pm, back, sA, transpose_mul]
  have sr : Sym2 r := fun a s t => by
    --> a : Q;  s t : Fin 2  ⊢ r (a + st s + st t) t.rev s.rev = (r a s t)ᵀ
    have : Pm Am (a + st s + st t) s.rev t.rev = (Pm Am a t s)ᵀ := by rw [add_right_comm, sP]
    simp only [hr, rm, back, sA, sB, sP a s t, this, p2, Fin.rev_inj, eq_comm (a := t)]
    --> ⊢ ((V (a + st s) - ep (par a % 2)) • (Pm Am a s t)ᵀ - if s = t then 0 else x • (Pm Am a t s)ᵀ) + (-(Bm (a + st s) t)ᵀ * (Am a s)ᵀ - (Am (a + st s) t)ᵀ * -(Bm a s)ᵀ) = (((V (a + st s) - ep (par a % 2)) • Pm Am a s t - if s = t then 0 else x • Pm Am a t s) + (Bm a s * Am (a + st s) t - Am a s * Bm (a + st s) t))ᵀ
    split_ifs <;> simp <;> abel
  let T : Matrix (Q × ι × ι) (Q × ι × ι) ℝ := .of fun x y => A x.1 y.1 x.2.1 y.2.1 * A x.1 y.1 x.2.2 y.2.2
  have sT : Tᵀ = T := by ext x y; /-> hr : r = rm Am Bm V x✝ fun a => ep (par a % 2);  x y : Q × ι × ι  ⊢ Tᵀ x y = T x y -/ simp only [T, transpose_apply, of_apply, ← sA' x.1 y.1]
  have xT : ∀ y a, xm (T *ᵥ y) a = ∑ s, Am a s * xm y (a + st s) * (Am a s)ᵀ := fun y a => by
    --> y : Q × ι × ι → ℝ;  a : Q  ⊢ xm (T *ᵥ y) a = ∑ s, Am a s * xm y (a + st s) * (Am a s)ᵀ
    have : xm (T *ᵥ y) a = ∑ b, A a b * xm y b * (A a b)ᵀ := by
      ext i j
      --> i j : ι  ⊢ xm (T *ᵥ y) a i j = (∑ b, A a b * xm y b * (A a b)ᵀ) i j
      simp only [xm, T, mulVec, dotProduct, of_apply, Matrix.sum_apply, Matrix.mul_apply, transpose_apply, Finset.sum_mul,
        Fintype.sum_prod_type]
      --> ⊢ ∑ x, ∑ x_1, ∑ x_2, A a x i x_1 * A a x j x_2 * y (x, x_1, x_2) = ∑ c, ∑ j_1, ∑ i_1, A a c i i_1 * y (c, i_1, j_1) * A a c j j_1
      refine sum_congr rfl fun b _ => ?_
      --> b : Q;  x✝ : b ∈ univ
      --> ⊢ ∑ x, ∑ x_1, A a b i x * A a b j x_1 * y (b, x, x_1) = ∑ j_1, ∑ i_1, A a b i i_1 * y (b, i_1, j_1) * A a b j j_1
      rw [sum_comm]; congr! 2; /-> a✝¹ : x✝¹ ∈ univ;  a✝ : x✝ ∈ univ  ⊢ A a b i x✝ * A a b j x✝¹ * y (b, x✝, x✝¹) = A a b i x✝ * y (b, x✝, x✝¹) * A a b j x✝¹ -/ ring
    rw [this, sum_adj h2 a _ fun c h => by simp [A0 _ _ h]]; /-> ⊢ ∑ s, A a (a + st s) * xm y (a + st s) * (A a (a + st s))ᵀ = ∑ s, Am a s * xm y (a + st s) * (Am a s)ᵀ -/ simp only [A1]
  have TT : T * T = EE (lift2 (Pm Am)) (lift2 (Pm Am)) := by
    refine ext_iff_mulVec.2 fun y => xm_ext fun a => ?_
    --> y : Q × ι × ι → ℝ;  a : Q  ⊢ xm ((T * T) *ᵥ y) a = xm (EE (lift2 (Pm Am)) (lift2 (Pm Am)) *ᵥ y) a
    simp only [← mulVec_mulVec, xT, xm_EE h2, Pm, Matrix.mul_sum, Matrix.sum_mul, transpose_mul, Matrix.mul_assoc]
  let v : Q × ι × ι → ℝ := fun y => diagonal (C y.1) y.2.1 y.2.2
  have xv : ∀ a, xm v a = diagonal (C a) := fun _ => rfl
  obtain ⟨u, hu, ctl⟩ := dominant_two (v := v) sT (fun y => par y.1) (fun y z h => by
      --> y z : Q × ι × ι;  h : T y z ≠ 0  ⊢ (par y.1 + par z.1) % 2 = 1
      obtain ⟨s, e⟩ := adj_iff.1 (show Adj y.1 z.1 from by_contra fun n => h (by simp [T, A0 y.1 z.1 n]))
      --> s : Fin 2;  e : z.1 = y.1 + st s
      simpa only [e] using hp y.1 s) ok
    (fun i => (hv i).trans_eq (by simp [dot_Pr, xv, ov, diagonal_apply, sq])) t1
    (fun i => nv_le.2 ⟨t00, le_of_eq_of_le (by
      --> i : Fin 2
      --> ⊢ Pr (fun y => par y.1) i *ᵥ (T *ᵥ v - v) ⬝ᵥ Pr (fun y => par y.1) i *ᵥ (T *ᵥ v - v) = ∑ a, if par a % 2 = ↑i then fn (∑ s, Am a s * diagonal (C (a + st s)) * (Am a s)ᵀ - diagonal (C a)) ^ 2 else 0
      simp only [dot_Pr, if_true, show ∀ a, xm (T *ᵥ v - v) a = xm (T *ᵥ v) a - xm v a from fun _ => rfl, xT, xv, fn_sq]) (ht i)⟩)
    (le_of_eq_of_le (by
      --> ⊢ (Pr (fun y => par y.1) 0 * (T * T) ^ (p.m + 2 + (p.m + 2))).trace - 2 * p.c * (Pr (fun y => par y.1) 0 * (T * T) ^ (p.m + 2 + (p.m + 1))).trace + p.c ^ 2 * (Pr (fun y => par y.1) 0 * (T * T) ^ (p.m + 1 + (p.m + 1))).trace = ∑ a, if par a % 2 = 0 then tau Am par (p.m + 2) (p.m + 2) a + -(2 * p.c) * tau Am par (p.m + 2) (p.m + 1) a + p.c ^ 2 * tau Am par (p.m + 1) (p.m + 1) a else 0
      have sM : (T * T)ᵀ = T * T := by rw [transpose_mul, sT]
      rw [TT] at sM ⊢
      --> sM : (EE (lift2 (Pm Am)) (lift2 (Pm Am)))ᵀ = EE (lift2 (Pm Am)) (lift2 (Pm Am))
      --> ⊢ (Pr (fun y => par y.1) 0 * EE (lift2 (Pm Am)) (lift2 (Pm Am)) ^ (p.m + 2 + (p.m + 2))).trace - 2 * p.c * (Pr (fun y => par y.1) 0 * EE (lift2 (Pm Am)) (lift2 (Pm Am)) ^ (p.m + 2 + (p.m + 1))).trace + p.c ^ 2 * (Pr (fun y => par y.1) 0 * EE (lift2 (Pm Am)) (lift2 (Pm Am)) ^ (p.m + 1 + (p.m + 1))).trace = …
      rw [trace_tau Am h2 par hp sM, trace_tau Am h2 par hp sM, trace_tau Am h2 par hp sM]
      --> ⊢ (((∑ a, if par a % 2 = 0 then tau Am par (p.m + 2) (p.m + 2) a else 0) - 2 * p.c * ∑ a, if par a % 2 = 0 then tau Am par (p.m + 2) (p.m + 1) a else 0) + p.c ^ 2 * ∑ a, if par a % 2 = 0 then tau Am par (p.m + 1) (p.m + 1) a else 0) = …
      simp only [Finset.mul_sum, ← sum_sub_distrib, ← sum_add_distrib]
      --> ⊢ ∑ x, (((if par x % 2 = 0 then tau Am par (p.m + 2) (p.m + 2) x else 0) - 2 * p.c * if par x % 2 = 0 then tau Am par (p.m + 2) (p.m + 1) x else 0) + p.c ^ 2 * if par x % 2 = 0 then tau Am par (p.m + 1) (p.m + 1) x else 0) = …
      congr! 1; split_ifs <;> ring) hτ)
  --> u : Fin 2 → Q × ι × ι → ℝ;  hu : ∀ (i : Fin 2), nv (Pr (fun y => par y.1) i *ᵥ v - u i) ≤ p.δ
  --> ctl : Ctl (T * T) u p 4
  have cm : ∀ (f g : Q → Fin 2 → Fin 2 → Matrix ι ι ℝ) i, EE (lift2 f) (lift2 g) *ᵥ Pr (fun y => par y.1) i *ᵥ v =
      Pr (fun y => par y.1) i *ᵥ EE (lift2 f) (lift2 g) *ᵥ v := fun f g i => by
    --> f g : Q → Fin 2 → Fin 2 → Matrix ι ι ℝ;  i : Fin 2
    --> ⊢ EE (lift2 f) (lift2 g) *ᵥ Pr (fun y => par y.1) i *ᵥ v = Pr (fun y => par y.1) i *ᵥ EE (lift2 f) (lift2 g) *ᵥ v
    refine xm_ext fun a => ?_
    --> a : Q
    --> ⊢ xm (EE (lift2 f) (lift2 g) *ᵥ Pr (fun y => par y.1) i *ᵥ v) a = xm (Pr (fun y => par y.1) i *ᵥ EE (lift2 f) (lift2 g) *ᵥ v) a
    simp only [xm_Pr, xm_EE h2, p2]; /-> ⊢ ∑ x, ∑ x_1, (f a x x_1 * if par a % 2 = ↑i then xm v (a + st x + st x_1) else 0) * (g a x x_1)ᵀ = if par a % 2 = ↑i then ∑ s, ∑ t, f a s t * xm v (a + st s + st t) * (g a s t)ᵀ else 0 -/ split_ifs <;> simp
  have dg : ∀ (f g : Q → Fin 2 → Fin 2 → Matrix ι ι ℝ) a, ov (xm v a) (xm (EE (lift2 f) (lift2 g) *ᵥ v) a) =
      ∑ j, ∑ s, ∑ t, C a j * ∑ l, f a s t j l * C (a + st s + st t) l * g a s t j l := fun f g a => by
    --> f g : Q → Fin 2 → Fin 2 → Matrix ι ι ℝ;  a : Q
    --> ⊢ ov (xm v a) (xm (EE (lift2 f) (lift2 g) *ᵥ v) a) = ∑ j, ∑ s, ∑ t, C a j * ∑ l, f a s t j l * C (a + st s + st t) l * g a s t j l
    simp only [xm_EE h2, xv, ov, diagonal_apply, ite_mul, zero_mul, sum_ite_eq, mem_univ, if_true, Matrix.sum_apply]
    --> ⊢ ∑ x, C a x * ∑ x_1, ∑ c, (f a x_1 c * diagonal (C (a + st x_1 + st c)) * (g a x_1 c)ᵀ) x x = …
    simp only [Matrix.mul_apply (N := _ᵀ), mul_diagonal, Finset.mul_sum, transpose_apply]
  refine ⟨close (c1 A), good_c1 A0, fun a w h => by simp [close, c1, A, lift1, h], ?_⟩
  --> ⊢ Trial (Kf (fun a => V a - (ep 0 + ep 1) / 2) x) Adj (close (c1 A)) p.k (S.η p) (S.ρ p)
  rw [TT] at ctl
  --> ctl : Ctl (EE (lift2 (Pm Am)) (lift2 (Pm Am))) u p 4
  refine trial (B := fun a => lift1 (fun s => Bm a s - (ep (par a % 2) / 2) • Am a s) a) (r := lift2 r)
    (v := fun i => Pr (fun y => par y.1) i *ᵥ v) A0 sA' (sr.lift h2) ?_ ?_ ok hu (hAA ▸ ctl) (hAA ▸ schur h2 sr sP hg)
    (hAA ▸ schur h2 sP sr (by simpa only [mul_comm] using hg)) (schur h2 sr sr hg2) ?_ ?_ ?_ ?_
  --> ⊢ ∀ (a c b : Q), Adj a c → Adj c b → lift2 r a c b = ∑ c', Kf (fun a => V a - (ep 0 + ep 1) / 2) x c c' • AA A a c' b + lift1 (fun s => Bm a s - (ep (par a % 2) / 2) • Am a s) a c * A c b - A a c * lift1 (fun s => Bm c s - (ep (par c % 2) / 2) • Am c s) c b
  · intro a c b h h'
    --> a c b : Q;  h : Adj a c;  h' : Adj c b
    obtain ⟨s, rfl⟩ := adj_iff.1 h
    --> s : Fin 2;  h : Adj a (a + st s);  h' : Adj (a + st s) b
    --> ⊢ lift2 r a (a + st s) b = ∑ c', Kf (fun a => V a - (ep 0 + ep 1) / 2) x (a + st s) c' • AA A a c' b + lift1 … a (a + st s) * A (a + st s) b - A a (a + st s) * lift1 (fun s_1 => Bm (a + st s) s_1 - (ep (par (a + st s) % 2) / 2) • Am (a + st s) s_1) (a + st s) b
    obtain ⟨t, rfl⟩ := adj_iff.1 h'
    --> t : Fin 2;  h' : Adj (a + st s) (a + st s + st t)
    --> ⊢ lift2 r a (a + st s) (a + st s + st t) = ∑ c', … • AA A a c' (a + st s + st t) + … * A (a + st s) (a + st s + st t) - A a (a + st s) * lift1 … (a + st s) (a + st s + st t)
    have e : ep 0 + ep 1 = ep (par a % 2) + ep (par (a + st s) % 2) := by
      have := hp a s
      --> this : (par a + par (a + st s)) % 2 = 1
      obtain ⟨h, h'⟩ | ⟨h, h'⟩ : par a % 2 = 0 ∧ par (a + st s) % 2 = 1 ∨ par a % 2 = 1 ∧ par (a + st s) % 2 = 0 := by omega
      all_goals simp only [h, h', add_comm (ep 1)]
    have kk : ∀ (V : Q → ℝ) k, Kf V x k k = V k := fun V k => by simp [Kf, dl, h2]
    have ne : s ≠ s.rev := by fin_cases s <;> decide
    have other : AA A a (a + st s.rev) (a + st s + st t) = if s = t then 0 else Pm Am a t s := by
      rw [hAA]; split_ifs with h
      --> h : s = t  ⊢ lift2 (Pm Am) a (a + st s.rev) (a + st s + st t) = 0
      · subst h; refine lift2_zero _ (.inr fun h => ?_)
        --> h' : Adj (a + st s) (a + st s + st s);  h : Adj (a + st s.rev) (a + st s + st s)  ⊢ False
        obtain ⟨t, h⟩ := adj_iff.1 h
        --> h : a + st s + st s = a + st s.rev + st t
        have : st s + st s - st s.rev - st t = (0 : Q) := by linear_combination h
        fin_cases s <;> fin_cases t <;> norm_num [st, h2, h4, Fin.rev] at this
      --> h : ¬s = t  ⊢ lift2 (Pm Am) a (a + st s.rev) (a + st s + st t) = Pm Am a t s
      · rw [show s.rev = t by revert h; fin_cases s <;> fin_cases t <;> decide, add_right_comm, lift2_st h2]
    rw [sum_adj h2 a _ fun c h => by simp [AA, A0 _ _ h], Fintype.sum_eq_add s s.rev ne (by
      --> ⊢ ∀ (x_1 : Fin 2), x_1 ≠ s ∧ x_1 ≠ s.rev → Kf (fun a => V a - (ep 0 + ep 1) / 2) x (a + st s) (a + st x_1) • AA A a (a + st x_1) (a + st s + st t) = 0
      intro t; fin_cases s <;> fin_cases t <;> simp), other, Kf_st h4 _ _ _ ne]
    --> ⊢ … = (Kf (fun a => V a - (ep 0 + ep 1) / 2) x (a + st s) (a + st s) • AA A a (a + st s) (a + st s + st t) + -x • if s = t then 0 else Pm Am a t s) + … - …
    simp only [hAA, lift2_st h2, lift1_st h2, A1, hr, rm, kk, e, Matrix.sub_mul, Matrix.mul_sub, Matrix.smul_mul, Matrix.mul_smul, Pm]
    split_ifs <;> module
  --> ⊢ ∀ (p : Fin 2) (a : Q) (i j : ι), (Pr (fun y => par y.1) p *ᵥ v) (a, i, j) = (Pr (fun y => par y.1) p *ᵥ v) (a, j, i)
  · intro i a j l
    --> i : Fin 2;  a : Q;  j l : ι
    --> ⊢ (Pr (fun y => par y.1) i *ᵥ v) (a, j, l) = (Pr (fun y => par y.1) i *ᵥ v) (a, l, j)
    by_cases h : j = l <;> simp [Pr, mulVec_diagonal, v, h, eq_comm (a := l)]
  --> ⊢ ∀ (i j : Fin 2), Pr (fun y => par y.1) i *ᵥ v ⬝ᵥ EE (lift2 r) (AA A) *ᵥ Pr (fun y => par y.1) j *ᵥ v = 0
  · intro i j; /-> i j : Fin 2 -/ simp only [hAA, cm, dot_Pr, dg, e0, ite_self]
  --> ⊢ ∀ (i : Fin 2), nv (EE (lift2 r) (AA A) *ᵥ Pr (fun y => par y.1) i *ᵥ v) ≤ S.e1
  · refine fun i => nv_le.2 ⟨e10, le_of_eq_of_le ?_ (e1 i)⟩
    --> i : Fin 2
    --> ⊢ EE (lift2 r) (AA A) *ᵥ Pr (fun y => par y.1) i *ᵥ v ⬝ᵥ EE (lift2 r) (AA A) *ᵥ Pr (fun y => par y.1) i *ᵥ v = ∑ a, if par a % 2 = ↑i then fn (∑ s, ∑ t, r a s t * diagonal (C (a + st s + st t)) * (Pm Am a s t)ᵀ) ^ 2 else 0
    simp only [hAA, cm, dot_Pr, if_true, xm_EE h2, xv, fn_sq]
  --> ⊢ ∀ (i : Fin 2), |Pr (fun y => par y.1) i *ᵥ v ⬝ᵥ EE (lift2 r) (lift2 r) *ᵥ Pr (fun y => par y.1) i *ᵥ v| ≤ S.var
  · refine fun i => le_of_eq_of_le ?_ (var i)
    --> i : Fin 2
    --> ⊢ … = |∑ a, if par a % 2 = ↑i then ∑ j, ∑ s, ∑ t, C a j * ∑ l, r a s t j l ^ 2 * C (a + st s + st t) l else 0|
    simp only [cm, dot_Pr, dg, if_true, sq, mul_right_comm _ (C _ _)]
  --> ⊢ ∀ (i : Fin 2), nv (EE (lift2 r) (lift2 r) *ᵥ Pr (fun y => par y.1) i *ᵥ v) ≤ S.f1
  · refine fun i => nv_le.2 ⟨f10, le_trans ?_ (f1 i)⟩
    --> i : Fin 2
    --> ⊢ EE (lift2 r) (lift2 r) *ᵥ Pr (fun y => par y.1) i *ᵥ v ⬝ᵥ EE (lift2 r) (lift2 r) *ᵥ Pr (fun y => par y.1) i *ᵥ v ≤ ∑ a, if par a % 2 = ↑i then (∑ s, ∑ t, fn (r a s t * diagonal (C (a + st s + st t))) * fn (r a s t)) ^ 2 else 0
    simp only [cm, dot_Pr, if_true, xm_EE h2, xv, ← fn_sq]
    --> ⊢ (∑ x, if par x % 2 = ↑i then fn (∑ x_1, ∑ x_2, r x x_1 x_2 * diagonal (C (x + st x_1 + st x_2)) * (r x x_1 x_2)ᵀ) ^ 2 else 0) ≤ …
    refine sum_le_sum fun a _ => ?_
    --> a : Q;  x✝ : a ∈ univ
    --> ⊢ (if par a % 2 = ↑i then fn (∑ x, ∑ x_1, r a x x_1 * diagonal (C (a + st x + st x_1)) * (r a x x_1)ᵀ) ^ 2 else 0) ≤ …
    split_ifs
    --> h✝ : par a % 2 = ↑i
    --> ⊢ fn (∑ x, ∑ x_1, r a x x_1 * diagonal (C (a + st x + st x_1)) * (r a x x_1)ᵀ) ^ 2 ≤ (∑ s, ∑ t, fn (r a s t * diagonal (C (a + st s + st t))) * fn (r a s t)) ^ 2
    · exact pow_le_pow_left₀ (fn_nonneg _) (fn_sum fun s => fn_sum fun t => fn_mul le_rfl (fn_tr _).le) 2
    --> h✝ : ¬par a % 2 = ↑i  ⊢ 0 ≤ 0
    · rfl

lemma loc_Kf (V : Q → ℝ) (x e : ℝ) (n : ℕ) (ψ φ : List Q → ℝ) :
    loc (Kf (fun a => V a - e) x) n ψ φ = loc (Kf V x) n ψ φ - e * ip (n + 1) ψ φ := by
  rw [← loc_shift]; congr 1; funext a b; simp only [Kf]; /-> a b : Q  ⊢ (V a - e) * dl a b - x * (dl b (a + 2) + dl a (b + 2)) = V a * dl a b - x * (dl b (a + 2) + dl a (b + 2)) - e * dl a b -/ ring

theorem ring_direct {V : Q → ℝ} {x g : ℝ} {n : ℕ} {tr : Prop} (h : Gap (Kf V x) Adj n g tr) (t : tr) :
    RingPos (Kf (fun a => V a - g) x) Adj n := by
  obtain ⟨χ, _, z, gap⟩ := h
  --> χ : (List Q → ℝ) → ℝ
  --> left✝ : ∀ (s t : ℝ) (ψ φ : List Q → ℝ), (χ fun w => s * ψ w + t * φ w) = s * χ ψ + t * χ φ
  --> z : tr → ∀ (ψ : List Q → ℝ), χ ψ = 0
  --> gap : ∀ (ψ : List Q → ℝ), Good Adj ψ → χ ψ = 0 → g * ip (n + 1) ψ ψ ≤ loc (Kf V x) n ψ ψ
  intro ψ hψ
  --> ψ : List Q → ℝ;  hψ : Good Adj ψ  ⊢ 0 ≤ loc (Kf (fun a => V a - g) x) n ψ ψ
  rw [loc_Kf]; /-> ⊢ 0 ≤ loc (Kf V x) n ψ ψ - g * ip (n + 1) ψ ψ -/ exact sub_nonneg.2 (gap ψ hψ (z t ψ))

theorem ring_temple {V : Q → ℝ} {x g e η ρ low : ℝ} {k : ℕ} {tr : Prop} {φ : List Q → ℝ} (h : Gap (Kf V x) Adj (4 * k + 3) g tr)
    (hφ : Good Adj φ) (T : Trial (Kf (fun a => V a - e) x) Adj φ k η ρ)
    (c : e < g ∧ η ≤ 0.5 * (g - e) ∧ ρ ≤ 0.005 * (g - e) ^ 2 ∧ η < e - low ∧ ρ ≤ (e - low - η) * (0.99 * (g - e))) :
    RingPos (Kf (fun a => V a - low) x) Adj (4 * k + 3) := by
  rw [show 4 * k + 3 = 2 * (2 * k + 1) + 1 by ring] at h ⊢
  --> h : Gap (Kf V x) Adj (2 * (2 * k + 1) + 1) g tr
  --> ⊢ RingPos (Kf (fun a => V a - low) x) Adj (2 * (2 * k + 1) + 1)
  obtain ⟨χ, lin, z, gap⟩ := h
  --> χ : (List Q → ℝ) → ℝ
  --> lin : ∀ (s t : ℝ) (ψ φ : List Q → ℝ), (χ fun w => s * ψ w + t * φ w) = s * χ ψ + t * χ φ
  --> z : tr → ∀ (ψ : List Q → ℝ), χ ψ = 0
  --> gap : ∀ (ψ : List Q → ℝ), Good Adj ψ → χ ψ = 0 → g * ip (2 * (2 * k + 1) + 1 + 1) ψ ψ ≤ loc (Kf V x) (2 * (2 * k + 1) + 1) ψ ψ
  intro ψ hψ
  --> ψ : List Q → ℝ;  hψ : Good Adj ψ  ⊢ 0 ≤ loc (Kf (fun a => V a - low) x) (2 * (2 * k + 1) + 1) ψ ψ
  have := temple (K := Kf (fun a => V a - e) x) (fun a b => by by_cases h : a = b <;> simp [Kf, dl_eq, h, eq_comm (a := b) (b := a), add_comm])
    ⟨χ, lin, z, fun ψ a b => by rw [loc_Kf]; linarith [gap ψ a b]⟩ hφ (T.1 (2 * k + 1) (by omega)).1 (T.1 _ (by omega)).2 T.2
    (sub_pos.2 c.1) c.2.1 c.2.2.1 c.2.2.2.1 c.2.2.2.2 ψ hψ
  --> this : 0 ≤ loc (Kf (fun a => V a - e) x) (2 * (2 * k + 1) + 1) ψ ψ + (e - low) * ip (2 * (2 * k + 1) + 1 + 1) ψ ψ
  rw [loc_Kf] at this ⊢; /-> this : 0 ≤ loc (Kf V x) (2 * (2 * k + 1) + 1) ψ ψ - e * ip (2 * (2 * k + 1) + 1 + 1) ψ ψ + …  ⊢ 0 ≤ loc (Kf V x) (2 * (2 * k + 1) + 1) ψ ψ - low * ip (2 * (2 * k + 1) + 1 + 1) ψ ψ -/ linarith

lemma Trial.neg {V : Q → ℝ} {x e η ρ up : ℝ} {k : ℕ} {φ : List Q → ℝ} (T : Trial (Kf (fun a => V a - e) x) Adj φ k η ρ)
    (h : e + η < up) : ∀ᶠ n in Filter.atTop, loc (Kf (fun a => V a - up) x) (2 * n + 1) φ φ < 0 := by
  refine Filter.eventually_atTop.2 ⟨k, fun q hq => ?_⟩
  --> q : ℕ;  hq : k ≤ q  ⊢ loc (Kf (fun a => V a - up) x) (2 * q + 1) φ φ < 0
  obtain ⟨a, b⟩ := T.1 q hq
  --> a : 0 < ip (2 * q + 1 + 1) φ φ
  --> b : |loc (Kf (fun a => V a - e) x) (2 * q + 1) φ φ| ≤ η * ip (2 * q + 1 + 1) φ φ
  have := (abs_le.1 b).2
  --> this : loc (Kf (fun a => V a - e) x) (2 * q + 1) φ φ ≤ η * ip (2 * q + 1 + 1) φ φ
  rw [loc_Kf] at this ⊢; /-> this : loc (Kf V x) (2 * q + 1) φ φ - e * ip (2 * q + 1 + 1) φ φ ≤ η * ip (2 * q + 1 + 1) φ φ  ⊢ loc (Kf V x) (2 * q + 1) φ φ - up * ip (2 * q + 1 + 1) φ φ < 0 -/ nlinarith

end Sch
end

/-! ## Tools for reading the numerical facts -/

noncomputable section
namespace Sch
open Finset Matrix

/-- A matrix stored in `P` digits. The digit `a` of the row `r` is present in the words from `lo r a` to `hi r a`. -/
structure Limb where
  P : ℕ
  (lo hi base : ℕ → ℕ → ℕ)
  word : ℕ → ℕ
  w : ℝ

def Limb.val (X : Limb) (r l : ℕ) : ℝ := X.w * ∑ a ∈ range X.P, if X.lo r a ≤ l / 2 ∧ l / 2 < X.hi r a then
  Numerics.diff (Numerics.digit (X.word (X.base r a + l / 2)) l) 33554432 * Numerics.unit a else 0
def Limb.count (X Y : Limb) (half r q a b : ℕ) : ℕ := min (min (X.hi r a) (Y.hi q b)) half - max (X.lo r a) (Y.lo q b)
def Limb.pair (X Y : Limb) (half r q a b : ℕ) : ℕ := ∑ k ∈ range (X.count Y half r q a b),
  Numerics.kern (X.word (X.base r a + max (X.lo r a) (Y.lo q b) + k)) (Y.word (Y.base q b + max (X.lo r a) (Y.lo q b) + k))
def Limb.order (X Y : Limb) (half r q s : ℕ) : ℝ :=
  if (∑ a ∈ range X.P, if a ≤ s ∧ s - a < Y.P then X.count Y half r q a (s - a) else 0) = 0 then 0 else
  if (∑ a ∈ range X.P, if a ≤ s ∧ s - a < Y.P then X.count Y half r q a (s - a) else 0) ≤ 2000 then
    Numerics.diff (∑ a ∈ range X.P, if a ≤ s ∧ s - a < Y.P then X.pair Y half r q a (s - a) else 0)
      (6755399441055744 * ∑ a ∈ range X.P, if a ≤ s ∧ s - a < Y.P then X.count Y half r q a (s - a) else 0) * Numerics.unit s
  else ∑ a ∈ range X.P, if a ≤ s ∧ s - a < Y.P then
    Numerics.diff (X.pair Y half r q a (s - a)) (6755399441055744 * X.count Y half r q a (s - a)) * Numerics.unit s else 0

lemma diff_eq (a b : ℕ) : Numerics.diff a b = a - b := by
  unfold Numerics.diff; split_ifs with h
  · exact Nat.cast_sub h
  · rw [Nat.cast_sub (by omega)]; ring

lemma kern_eq (x y : ℕ) : (Numerics.kern x y : ℝ) - 6755399441055744 =
    ∑ l ∈ range 2, ((Numerics.digit x l : ℝ) - 33554432) * (Numerics.digit y l - 33554432) := by
  have b : ∀ p q : ℕ, p < 134217728 → q < 134217728 → 33554432 * (p + q) ≤ p * q + 4503599627370496 := by
    intro p q hp hq
    --> p q : ℕ;  hp : p < 134217728;  hq : q < 134217728
    rcases le_total 33554432 p with h | h
    --> h : 33554432 ≤ p
    · have := Nat.mul_le_mul_right q h; /-> this : 33554432 * q ≤ p * q -/ omega
    --> h : p ≤ 33554432
    rcases le_total 33554432 q with h' | h'
    --> h' : 33554432 ≤ q
    · have := Nat.mul_le_mul_left p h'; /-> this : p * 33554432 ≤ p * q -/ omega
    --> h' : q ≤ 33554432
    · omega
  have m : ∀ x : ℕ, x % 134217728 < 134217728 := fun x => Nat.mod_lt _ (by norm_num)
  have h1 := b _ _ (m x) (m y)
  --> h1 : 33554432 * (x % 134217728 + y % 134217728) ≤ x % 134217728 * (y % 134217728) + 4503599627370496
  have h2 := b _ _ (m (x / 137438953472)) (m (y / 137438953472))
  --> h2 : 33554432 * (x / 137438953472 % 134217728 + y / 137438953472 % 134217728) ≤ x / 137438953472 % 134217728 * (y / 137438953472 % 134217728) + 4503599627370496
  simp only [Numerics.kern, Numerics.digit, sum_range_succ, sum_range_zero, Nat.zero_mod, Nat.one_mod, one_ne_zero, if_true, if_false]
  --> ⊢ ↑(x % 134217728 * (y % 134217728) + x / 137438953472 % 134217728 * (y / 137438953472 % 134217728) + 9007199254740992 - 33554432 * (x % 134217728 + y % 134217728 + x / 137438953472 % 134217728 + y / 137438953472 % 134217728)) - 6755399441055744 = 0 + (↑(x % 134217728) - 33554432) * (↑(y % 134217728) - 33554432) + (↑(x / 137438953472 % 134217728) - 33554432) * (↑(y / 137438953472 % 134217728) - 33554432)
  generalize x % 134217728 = p, y % 134217728 = q, x / 137438953472 % 134217728 = r, y / 137438953472 % 134217728 = s at *
  --> p q r s : ℕ;  h1 : 33554432 * (p + q) ≤ p * q + 4503599627370496
  --> h2 : 33554432 * (r + s) ≤ r * s + 4503599627370496
  --> ⊢ ↑(p * q + r * s + 9007199254740992 - 33554432 * (p + q + r + s)) - 6755399441055744 = 0 + (↑p - 33554432) * (↑q - 33554432) + (↑r - 33554432) * (↑s - 33554432)
  rw [Nat.cast_sub (by omega)]; push_cast; /-> ⊢ ↑p * ↑q + ↑r * ↑s + 9007199254740992 - 33554432 * (↑p + ↑q + ↑r + ↑s) - 6755399441055744 = … -/ ring

lemma Limb.pair_eq (X Y : Limb) (half r q a b : ℕ) :
    ((X.pair Y half r q a b : ℝ) - 6755399441055744 * X.count Y half r q a b) * Numerics.unit (a + b) = ∑ l ∈ range (2 * half),
      (if X.lo r a ≤ l / 2 ∧ l / 2 < X.hi r a then
        Numerics.diff (Numerics.digit (X.word (X.base r a + l / 2)) l) 33554432 * Numerics.unit a else 0) *
      if Y.lo q b ≤ l / 2 ∧ l / 2 < Y.hi q b then
        Numerics.diff (Numerics.digit (Y.word (Y.base q b + l / 2)) l) 33554432 * Numerics.unit b else 0 := by
  trans ∑ k ∈ Ico (max (X.lo r a) (Y.lo q b)) (min (min (X.hi r a) (Y.hi q b)) half),
    ((Numerics.kern (X.word (X.base r a + k)) (Y.word (Y.base q b + k)) : ℝ) - 6755399441055744) * Numerics.unit (a + b)
  --> ⊢ … = ∑ k ∈ Ico (max (X.lo r a) (Y.lo q b)) (min (min (X.hi r a) (Y.hi q b)) half), (↑(Numerics.kern (X.word (X.base r a + k)) (Y.word (Y.base q b + k))) - 6755399441055744) * Numerics.unit (a + b)
  · rw [sum_Ico_eq_sum_range, ← Finset.sum_mul, sum_sub_distrib, sum_const, card_range, nsmul_eq_mul', Limb.pair, Nat.cast_sum]
    simp only [Limb.count, add_assoc]
  --> ⊢ ∑ k ∈ Ico (max (X.lo r a) (Y.lo q b)) (min (min (X.hi r a) (Y.hi q b)) half), (↑(Numerics.kern (X.word (X.base r a + k)) (Y.word (Y.base q b + k))) - 6755399441055744) * Numerics.unit (a + b) = …
  have : Ico (max (X.lo r a) (Y.lo q b)) (min (min (X.hi r a) (Y.hi q b)) half) =
      (range half).filter fun k => (X.lo r a ≤ k ∧ k < X.hi r a) ∧ Y.lo q b ≤ k ∧ k < Y.hi q b := by
    ext k; simp only [mem_Ico, mem_filter, mem_range]; /-> k : ℕ  ⊢ max (X.lo r a) (Y.lo q b) ≤ k ∧ k < min (min (X.hi r a) (Y.hi q b)) half ↔ k < half ∧ … -/ omega
  rw [this, sum_filter, mul_comm 2, sum_range_mul]
  refine sum_congr rfl fun k _ => ?_
  --> k : ℕ;  x✝ : k ∈ range half  ⊢ (long)
  rw [kern_eq, Finset.sum_mul, ite_sum_zero]
  refine sum_congr rfl fun l hl => ?_
  --> l : ℕ;  hl : l ∈ range 2  ⊢ (long)
  have h1 : (k * 2 + l) / 2 = k := by rw [mem_range] at hl; /-> hl : l < 2 -/ omega
  have h2 : ∀ x, Numerics.digit x (k * 2 + l) = Numerics.digit x l := fun x => by
    --> x : ℕ  ⊢ Numerics.digit x (k * 2 + l) = Numerics.digit x l
    rw [Numerics.digit, Numerics.digit, show (k * 2 + l) % 2 = l % 2 by omega]
  rw [ite_zero_mul_ite_zero, h1, h2, h2, diff_eq, diff_eq]
  simp only [Numerics.unit, pow_add]; push_cast; congr 1; /-> ⊢ (↑(Numerics.digit (X.word (X.base r a + k)) l) - 33554432) * (↑(Numerics.digit (Y.word (Y.base q b + k)) l) - 33554432) * ((1 / 67108864) ^ a * (1 / 67108864) ^ b) = (↑(Numerics.digit (X.word (X.base r a + k)) l) - 33554432) * (1 / 67108864) ^ a * ((↑(Numerics.digit (Y.word (Y.base q b + k)) l) - 33554432) * (1 / 67108864) ^ b) -/ ring

/-- The digit-by-digit scalar product is exact. -/
theorem Limb.dot_eq (X Y : Limb) (half r q : ℕ) :
    X.w * Y.w * ∑ s ∈ range (X.P + Y.P - 1), X.order Y half r q s = ∑ l ∈ range (2 * half), X.val r l * Y.val q l := by
  have h1 : ∀ s, X.order Y half r q s = ∑ a ∈ range X.P, ∑ b ∈ range Y.P, if a + b = s then
      ((X.pair Y half r q a b : ℝ) - 6755399441055744 * X.count Y half r q a b) * Numerics.unit s else 0 := by
    intro s
    --> s : ℕ
    trans ∑ a ∈ range X.P, if a ≤ s ∧ s - a < Y.P then
      ((X.pair Y half r q a (s - a) : ℝ) - 6755399441055744 * X.count Y half r q a (s - a)) * Numerics.unit s else 0
    --> ⊢ X.order Y half r q s = ∑ a ∈ range X.P, if a ≤ s ∧ s - a < Y.P then (↑(X.pair Y half r q a (s - a)) - 6755399441055744 * ↑(X.count Y half r q a (s - a))) * Numerics.unit s else 0
    · unfold Limb.order; split_ifs with h
      --> h : (∑ a ∈ range X.P, if a ≤ s ∧ s - a < Y.P then X.count Y half r q a (s - a) else 0) = 0
      --> ⊢ 0 = ∑ a ∈ range X.P, if a ≤ s ∧ s - a < Y.P then (↑(X.pair Y half r q a (s - a)) - 6755399441055744 * ↑(X.count Y half r q a (s - a))) * Numerics.unit s else 0
      · refine (sum_eq_zero fun a ha => ?_).symm
        --> a : ℕ;  ha : a ∈ range X.P  ⊢ (if a ≤ s ∧ s - a < Y.P then … else 0) = 0
        have := sum_eq_zero_iff.1 h a ha
        --> this : (if a ≤ s ∧ s - a < Y.P then X.count Y half r q a (s - a) else 0) = 0
        split_ifs at this ⊢ <;> simp [Limb.pair, this]
      --> h : ¬(∑ a ∈ range X.P, if a ≤ s ∧ s - a < Y.P then X.count Y half r q a (s - a) else 0) = 0
      --> h✝ : (∑ a ∈ range X.P, if a ≤ s ∧ s - a < Y.P then X.count Y half r q a (s - a) else 0) ≤ 2000
      --> ⊢ Numerics.diff (∑ a ∈ range X.P, if a ≤ s ∧ s - a < Y.P then X.pair Y half r q a (s - a) else 0) (6755399441055744 * ∑ a ∈ range X.P, if a ≤ s ∧ s - a < Y.P then X.count Y half r q a (s - a) else 0) * Numerics.unit s = …
      · rw [diff_eq]; push_cast
        --> ⊢ ((∑ x ∈ range X.P, if x ≤ s ∧ s - x < Y.P then ↑(X.pair Y half r q x (s - x)) else 0) - 6755399441055744 * ∑ x ∈ range X.P, if x ≤ s ∧ s - x < Y.P then ↑(X.count Y half r q x (s - x)) else 0) * Numerics.unit s = …
        rw [Finset.mul_sum, ← sum_sub_distrib, Finset.sum_mul]
        --> ⊢ ∑ i ∈ range X.P, ((if i ≤ s ∧ s - i < Y.P then ↑(X.pair Y half r q i (s - i)) else 0) - 6755399441055744 * if i ≤ s ∧ s - i < Y.P then ↑(X.count Y half r q i (s - i)) else 0) * Numerics.unit s = …
        refine sum_congr rfl fun a _ => ?_
        --> a : ℕ;  x✝ : a ∈ range X.P
        --> ⊢ ((if a ≤ s ∧ s - a < Y.P then ↑(X.pair Y half r q a (s - a)) else 0) - 6755399441055744 * if a ≤ s ∧ s - a < Y.P then ↑(X.count Y half r q a (s - a)) else 0) * Numerics.unit s = …
        split_ifs <;> ring
      --> h : ¬(∑ a ∈ range X.P, if a ≤ s ∧ s - a < Y.P then X.count Y half r q a (s - a) else 0) = 0
      --> h✝ : ¬(∑ a ∈ range X.P, if a ≤ s ∧ s - a < Y.P then X.count Y half r q a (s - a) else 0) ≤ 2000
      --> ⊢ (∑ a ∈ range X.P, if a ≤ s ∧ s - a < Y.P then Numerics.diff (X.pair Y half r q a (s - a)) (6755399441055744 * X.count Y half r q a (s - a)) * Numerics.unit s else 0) = …
      · simp only [diff_eq, Nat.cast_mul, Nat.cast_ofNat]
    --> ⊢ (∑ a ∈ range X.P, if a ≤ s ∧ s - a < Y.P then (↑(X.pair Y half r q a (s - a)) - 6755399441055744 * ↑(X.count Y half r q a (s - a))) * Numerics.unit s else 0) = …
    · refine sum_congr rfl fun a _ => ?_
      --> a : ℕ;  x✝ : a ∈ range X.P  ⊢ (if a ≤ s ∧ s - a < Y.P then … else 0) = …
      by_cases h : a ≤ s
      --> h : a ≤ s
      · simp only [show ∀ b, a + b = s ↔ b = s - a by omega, sum_ite_eq', mem_range, h, true_and]
      --> h : ¬a ≤ s
      · simp only [show ∀ b, a + b ≠ s by omega, h, false_and, if_false, sum_const_zero]
  simp only [h1, Limb.val, mul_mul_mul_comm X.w _ Y.w, ← Finset.mul_sum]
  congr 1
  simp only [sum_mul_sum]
  rw [← sum_comm_cycle]; conv_rhs => rw [← sum_comm_cycle]
  refine sum_congr rfl fun a ha => sum_congr rfl fun b hb => ?_
  --> a : ℕ;  ha : a ∈ range X.P;  b : ℕ;  hb : b ∈ range Y.P  ⊢ (long)
  rw [sum_ite_eq, if_pos (by rw [mem_range] at *; omega), Limb.pair_eq]

/-- The matrix whose first `d` rows are given by `f`, and whose other rows vanish. -/
def mat (n d : ℕ) (f : ℕ → ℕ → ℝ) : Matrix (Fin n) (Fin n) ℝ := .of fun i j => if i.val < d then f i j else 0

section
variable {n d d' : ℕ} {f g : ℕ → ℕ → ℝ}

lemma sum_cut (h : d ≤ n) (f : ℕ → ℝ) : ∑ i ∈ range n, (if i < d then f i else 0) = ∑ i ∈ range d, f i := by
  rw [← sum_filter]; congr 1; ext i; simp; omega
lemma mat_congr (h : ∀ i < d, ∀ j, f i j = g i j) : mat n d f = mat n d g := by
  ext i j; /-> i j : Fin n  ⊢ mat n d f i j = mat n d g i j -/ simp +contextual [mat, h]
lemma mat_mul : mat n d f * (mat n d' g)ᵀ = mat n d fun i j => if j < d' then ∑ l ∈ range n, f i l * g j l else 0 := by
  ext i j; /-> i j : Fin n  ⊢ (mat n d f * (mat n d' g)ᵀ) i j = mat n d (fun i j => if j < d' then ∑ l ∈ range n, f i l * g j l else 0) i j -/ by_cases a : i.val < d <;> by_cases b : j.val < d' <;> simp [mat, Matrix.mul_apply, a, b, sum_range]
lemma mat_sub : mat n d f - mat n d g = mat n d fun i j => f i j - g i j := by
  ext i j; /-> i j : Fin n  ⊢ (mat n d f - mat n d g) i j = mat n d (fun i j => f i j - g i j) i j -/ by_cases a : i.val < d <;> simp [mat, a]
lemma mat_add : mat n d f + mat n d g = mat n d fun i j => f i j + g i j := by
  ext i j; /-> i j : Fin n  ⊢ (mat n d f + mat n d g) i j = mat n d (fun i j => f i j + g i j) i j -/ by_cases a : i.val < d <;> simp [mat, a]
lemma mat_diag (c : ℕ → ℝ) : mat n d f * diagonal (fun j : Fin n => c j) = mat n d fun i j => f i j * c j := by
  ext i j; /-> i j : Fin n  ⊢ (mat n d f * diagonal fun j => c ↑j) i j = mat n d (fun i j => f i j * c j) i j -/ simp [mat]
lemma mat_sum {α : Type} [Fintype α] (f : α → ℕ → ℕ → ℝ) : ∑ s, mat n d (f s) = mat n d fun i j => ∑ s, f s i j := by
  ext i j; /-> i j : Fin n  ⊢ (∑ s, mat n d (f s)) i j = mat n d (fun i j => ∑ s, f s i j) i j -/ simp [mat, Matrix.sum_apply]
lemma ov_mat (h : d ≤ n) : ov (mat n d f) (mat n d g) = ∑ i ∈ range d, ∑ j ∈ range n, f i j * g i j := by
  rw [← sum_cut h]; /-> ⊢ ov (mat n d f) (mat n d g) = ∑ i ∈ range n, if i < d then ∑ j ∈ range n, f i j * g i j else 0 -/ simp +contextual [ov, mat, sum_range]
lemma fn_mat (h : d ≤ n) : fn (mat n d f) = √(∑ i ∈ range d, ∑ j ∈ range n, f i j ^ 2) := by
  simp only [sq]; /-> ⊢ fn (mat n d f) = √(∑ x ∈ range d, ∑ x_1 ∈ range n, f x x_1 * f x x_1) -/ rw [← ov_mat h, ← fn_sq, Real.sqrt_sq (fn_nonneg _)]
lemma fn_cut (h : d ≤ n) (h' : d' ≤ n) :
    fn (mat n d fun i j => if j < d' then f i j else 0) = √(∑ i ∈ range d, ∑ j ∈ range d', f i j ^ 2) := by
  simp [fn_mat h, sum_cut h']
lemma sum_guard (h : d ≤ n) (h' : d' ≤ n) (c : ℕ → ℝ) {G : Fin n → Fin n → ℝ}
    (e : ∀ i j, G i j = if i.val < d then (if j.val < d' then f i j else 0) else 0) :
    ∑ i : Fin n, c i * ∑ j, G i j = ∑ i ∈ range d, c i * ∑ j ∈ range d', f i j := by
  rw [← sum_cut h, sum_range]; refine sum_congr rfl fun i _ => ?_
  --> i : Fin n;  x✝ : i ∈ univ
  --> ⊢ c ↑i * ∑ j, G i j = if ↑i < d then c ↑i * ∑ j ∈ range d', f (↑i) j else 0
  rw [← sum_cut h', sum_range]; /-> ⊢ c ↑i * ∑ j, G i j = if ↑i < d then c ↑i * ∑ i_1, if ↑i_1 < d' then f ↑i ↑i_1 else 0 else 0 -/ split_ifs with a <;> simp [e, a]

/-- A symmetric matrix is bounded by its lower triangle. -/
lemma fn_half (h : d ≤ n) {S : Matrix (Fin n) (Fin n) ℝ} (sy : Sᵀ = S) {e : ℝ} (he : fn (S - mat n d f) ≤ e) :
    fn S ^ 2 ≤ 2 * (√(∑ i ∈ range d, ∑ j ∈ range (i + 1), f i j ^ 2) + e) ^ 2 := by
  let L : Matrix (Fin n) (Fin n) ℝ → Matrix (Fin n) (Fin n) ℝ := fun S => .of fun i j => if j.val < i.val + 1 then S i j else 0
  have h1 : fn S ^ 2 ≤ fn (L S) ^ 2 + fn (L S)ᵀ ^ 2 := by
    simp only [fn_sq, ov, ← sum_add_distrib]
    --> ⊢ ∑ i, ∑ j, S i j * S i j ≤ ∑ x, ∑ x_1, (L S x x_1 * L S x x_1 + (L S)ᵀ x x_1 * (L S)ᵀ x x_1)
    refine sum_le_sum fun i _ => sum_le_sum fun j _ => ?_
    --> i : Fin n;  x✝¹ : i ∈ univ;  j : Fin n;  x✝ : j ∈ univ
    --> ⊢ S i j * S i j ≤ L S i j * L S i j + (L S)ᵀ i j * (L S)ᵀ i j
    simp only [L, transpose_apply, of_apply, show S j i = S i j from congrFun₂ sy i j]
    --> ⊢ S i j * S i j ≤ ((if ↑j < ↑i + 1 then S i j else 0) * if ↑j < ↑i + 1 then S i j else 0) + (if ↑i < ↑j + 1 then S i j else 0) * if ↑i < ↑j + 1 then S i j else 0
    split_ifs <;> first | omega | linarith [mul_self_nonneg (S i j)]
  have h2 : ∀ S, fn (L S) ≤ fn S := fun S => by
    --> sy : S✝ᵀ = S✝;  he : fn (S✝ - mat n d f) ≤ e;  h1 : fn S✝ ^ 2 ≤ fn (L S✝) ^ 2 + fn (L S✝)ᵀ ^ 2
    --> ⊢ fn (L S) ≤ fn S
    simp only [fn_eq]; refine Real.sqrt_le_sqrt (sum_le_sum fun i _ => sum_le_sum fun j _ => ?_)
    --> i : Fin n;  x✝¹ : i ∈ univ;  j : Fin n;  x✝ : j ∈ univ  ⊢ L S i j ^ 2 ≤ S i j ^ 2
    simp only [L, of_apply]; /-> ⊢ (if ↑j < ↑i + 1 then S i j else 0) ^ 2 ≤ S i j ^ 2 -/ split_ifs <;> simp [sq_nonneg]
  have h3 : L S = (mat n d fun i j => if j < i + 1 then f i j else 0) + L (S - mat n d f) := by
    ext i j; simp only [L, mat, of_apply, Matrix.add_apply, Matrix.sub_apply]; /-> i j : Fin n  ⊢ (if ↑j < ↑i + 1 then S i j else 0) = (if ↑i < d then if ↑j < ↑i + 1 then f ↑i ↑j else 0 else 0) + if ↑j < ↑i + 1 then S i j - if ↑i < d then f ↑i ↑j else 0 else 0 -/ split_ifs <;> ring
  have h4 : fn (L S) ≤ √(∑ i ∈ range d, ∑ j ∈ range (i + 1), f i j ^ 2) + e := by
    rw [h3]; refine fn_add (le_of_eq ?_) ((h2 _).trans he)
    --> ⊢ fn (mat n d fun i j => if j < i + 1 then f i j else 0) = √(∑ i ∈ range d, ∑ j ∈ range (i + 1), f i j ^ 2)
    rw [fn_mat h]; congr 1; refine sum_congr rfl fun i hi => ?_
    --> i : ℕ;  hi : i ∈ range d
    --> ⊢ ∑ j ∈ range n, (if j < i + 1 then f i j else 0) ^ 2 = ∑ j ∈ range (i + 1), f i j ^ 2
    rw [← sum_cut (n := n) (d := i + 1) (by rw [mem_range] at hi; omega)]; /-> ⊢ ∑ j ∈ range n, (if j < i + 1 then f i j else 0) ^ 2 = ∑ i_1 ∈ range n, if i_1 < i + 1 then f i i_1 ^ 2 else 0 -/ simp
  rw [fn_tr] at h1
  --> h1 : fn S ^ 2 ≤ fn (L S) ^ 2 + fn (L S) ^ 2
  linarith [pow_le_pow_left₀ (fn_nonneg _) h4 2]

lemma mul_near {X X' Y Y' : Matrix (Fin n) (Fin n) ℝ} {a b c e : ℝ} (h1 : fn (X - X') ≤ a) (h2 : fn Y ≤ b) (h3 : fn X' ≤ c)
    (h4 : fn (Y - Y') ≤ e) : fn (X * Yᵀ - X' * Y'ᵀ) ≤ a * b + c * e := by
  refine le_of_eq_of_le ?_ (fn_add (fn_mul h1 ((fn_tr _).trans_le h2)) (fn_mul h3 ((fn_tr _).trans_le h4)))
  --> ⊢ fn (X * Yᵀ - X' * Y'ᵀ) = fn ((X - X') * Yᵀ + X' * (Y - Y')ᵀ)
  simp [Matrix.sub_mul, Matrix.mul_sub]

lemma worst_ge {X X' Y Y' : Matrix (Fin n) (Fin n) ℝ} {e b e' b' : ℝ} (h : fn X ≤ b ∧ fn (X - X') ≤ e)
    (h' : fn Y ≤ b' ∧ fn (Y - Y') ≤ e') (c : ℝ) : c * ov X Y ^ 2 ≤ Numerics.worst c (ov X' Y') (e * (b' + e') + b * e') := by
  have h1 : |ov X Y - ov X' Y'| ≤ e * (b' + e') + b * e' := by
    refine le_of_eq_of_le ?_ ((abs_add_le _ _).trans (add_le_add (ov_le h.2 (fn_sub h'.1 h'.2)) (ov_le h.1 h'.2)))
    --> ⊢ |ov X Y - ov X' Y'| = |ov (X - X') (Y - (Y - Y')) + ov X (Y - Y')|
    simp [ov, sub_mul, mul_sub]
  generalize e * (b' + e') + b * e' = δ at *
  --> δ : ℝ;  h1 : |ov X Y - ov X' Y'| ≤ δ  ⊢ c * ov X Y ^ 2 ≤ Numerics.worst c (ov X' Y') δ
  generalize ov X Y = x, ov X' Y' = y at *
  --> x y : ℝ;  h1 : |x - y| ≤ δ  ⊢ c * x ^ 2 ≤ Numerics.worst c y δ
  have h2 : |c * ((x - y) * (2 * y + (x - y)))| ≤ |c| * (δ * (2 * |y| + δ)) := by
    have := (abs_nonneg _).trans h1
    --> this : 0 ≤ δ
    rw [abs_mul, abs_mul]; gcongr
    --> ⊢ |2 * y + (x - y)| ≤ 2 * |y| + δ
    grw [abs_add_le, h1, abs_mul, abs_two]
  unfold Numerics.worst; /-> ⊢ c * x ^ 2 ≤ c * y ^ 2 + |c| * (δ * (2 * |y| + δ)) -/ linarith [(abs_le.1 h2).2]
end

lemma PD.of_psd {α : Type} {k : α → α → ℝ} {S : α → Prop} {P : ℕ} {m : ℕ → ℕ → ℝ} (h : Numerics.psd P m) (pos : α → ℕ)
    (hS : ∀ x, S x → pos x < P) (hk : ∀ x y, S x → S y → k x y = m (pos x) (pos y)) : PD k S :=
  (PD.of_finset (S := (· < P)) (k := m) (range P) id (fun x hx => ⟨x, mem_range.2 hx, rfl⟩) fun f _ => h f).pull pos hS hk

lemma PD.smul {α : Type} {k : α → α → ℝ} {S : α → Prop} (h : PD k S) {c : ℝ} (hc : 0 ≤ c) : PD (fun x y => c * k x y) S := by
  intro ι s e f hf
  --> ι : Type;  s : Finset ι;  e : ι → α;  f : ι → ℝ;  hf : ∀ i ∈ s, f i ≠ 0 → S (e i)
  --> ⊢ 0 ≤ ∑ i ∈ s, ∑ j ∈ s, f i * (fun x y => c * k x y) (e i) (e j) * f j
  refine (mul_nonneg hc (h ι s e f hf)).trans_eq ?_
  --> ⊢ c * ∑ i ∈ s, ∑ j ∈ s, f i * k (e i) (e j) * f j = …
  simp only [Finset.mul_sum]; congr! 2; /-> x✝¹ : ι;  a✝¹ : x✝¹ ∈ s;  x✝ : ι;  a✝ : x✝ ∈ s  ⊢ c * (f x✝¹ * k (e x✝¹) (e x✝) * f x✝) = f x✝¹ * (c * k (e x✝¹) (e x✝)) * f x✝ -/ ring

lemma kLevel_mix {Q ι : Type} [Fintype Q] [DecidableEq Q] [Fintype ι] [DecidableEq ι] (ht : ι → Q) (a : ι → ι → ℝ)
    (X : ℕ → Q → ι → ι → ι → ι → ℝ) {m lo hi : ℕ} {u w : ℝ}
    (h : ∀ e ≤ 1, ∀ k i j p q, X (m + e) k i j p q = u * X (lo + e) k i j p q + w * X (hi + e) k i j p q) (g k : Q) (p q : ι × ι) :
    kLevel ht a X m g k p q = u * kLevel ht a X lo g k p q + w * kLevel ht a X hi g k p q := by
  have h1 : ∀ k p q, kX ht X m k p q = u * kX ht X lo k p q + w * kX ht X hi k p q := fun k p q => by
    --> ⊢ kX ht X m k p q = u * kX ht X lo k p q + w * kX ht X hi k p q
    unfold kX; split_ifs; /-> h✝ : ht p.1 = ht q.1  ⊢ X m k p.1 p.2 q.1 q.2 = u * X lo k p.1 p.2 q.1 q.2 + w * X hi k p.1 p.2 q.1 q.2 -/ exacts [h 0 zero_le_one _ _ _ _ _, by simp]
  have h2 : ∀ g k p q, kY ht a X (m + 1) g k p q = u * kY ht a X (lo + 1) g k p q + w * kY ht a X (hi + 1) g k p q := fun g k p q => by
    --> ⊢ kY ht a X (m + 1) g k p q = u * kY ht a X (lo + 1) g k p q + w * kY ht a X (hi + 1) g k p q
    simp only [kY, ite_sum_zero, Finset.mul_sum, ← sum_add_distrib, h 1 le_rfl]
    --> ⊢ (∑ x, ∑ x_1, if ht x = g then if ht x_1 = g then a x p.1 * a x_1 q.1 * (u * X (lo + 1) k x p.2 x_1 q.2 + w * X (hi + 1) k x p.2 x_1 q.2) else 0 else 0) = ∑ x, ∑ x_1, ((u * if ht x = g then if ht x_1 = g then a x p.1 * a x_1 q.1 * X (lo + 1) k x p.2 x_1 q.2 else 0 else 0) + w * if ht x = g then if ht x_1 = g then a x p.1 * a x_1 q.1 * X (hi + 1) k x p.2 x_1 q.2 else 0 else 0)
    refine sum_congr rfl fun _ _ => sum_congr rfl fun _ _ => ?_
    --> x✝³ : ι;  x✝² : x✝³ ∈ univ;  x✝¹ : ι;  x✝ : x✝¹ ∈ univ
    --> ⊢ (if ht x✝³ = g then if ht x✝¹ = g then a x✝³ p.1 * a x✝¹ q.1 * (u * X (lo + 1) k x✝³ p.2 x✝¹ q.2 + w * X (hi + 1) k x✝³ p.2 x✝¹ q.2) else 0 else 0) = (u * if ht x✝³ = g then if ht x✝¹ = g then a x✝³ p.1 * a x✝¹ q.1 * X (lo + 1) k x✝³ p.2 x✝¹ q.2 else 0 else 0) + w * if ht x✝³ = g then if ht x✝¹ = g then a x✝³ p.1 * a x✝¹ q.1 * X (hi + 1) k x✝³ p.2 x✝¹ q.2 else 0 else 0
    split_ifs <;> ring
  simp only [kLevel, h1, h2]; ring

lemma Vt_nat (μ ℓ : ℝ) (g : ℕ) (y : ℤ) : Vt μ ℓ (g + 2 * y) =
    (ℓ + (((g + 1) / 2 : ℕ) + y)) ^ 2 - 2 * μ * (((g + 1) / 2 : ℕ) + y) * if g % 2 = 0 then 1 else -1 := by
  rw [Vt, fld, sgn, show ((g : ℤ) + 2 * y + 1) / 2 = ((g + 1) / 2 : ℕ) + y by omega, Int.cast_add, Int.cast_natCast]
  --> ⊢ ((ℓ + (↑((g + 1) / 2) + ↑y)) ^ 2 - 2 * μ * (↑((g + 1) / 2) + ↑y) * if (↑g + 2 * y) % 2 = 0 then 1 else -1) = …
  congr 3; ext; /-> ⊢ (↑g + 2 * y) % 2 = 0 ↔ g % 2 = 0 -/ omega

lemma hop_eq : Numerics.hop = hopping := by unfold Numerics.hop hopping; /-> ⊢ 4 = 4 -/ norm_num
lemma mu_eq : Numerics.mu = mass := by unfold Numerics.mu mass; norm_num
lemma hop_nonneg : 0 ≤ hopping := by unfold hopping; /-> ⊢ 0 ≤ 4 -/ norm_num
lemma rev_val (s : Fin 2) : s.rev.val = 1 - s.val := by fin_cases s <;> rfl
lemma sum2 (f : ℕ → ℝ) : ∑ t ∈ range 2, f t = ∑ s : Fin 2, f s := sum_range f

end Sch
end

/-! ## The bounds on the energy in the field `ell_v` -/

noncomputable section
namespace Sch.Sys_v
open Finset Matrix Numerics

def f_size (F : Facts) := F.1
def f_dims (F : Facts) := F.2.1
def f_rows (F : Facts) := F.2.2.1
def f_symA (F : Facts) := F.2.2.2.1
def f_symB (F : Facts) := F.2.2.2.2.1
def f_norm (F : Facts) := F.2.2.2.2.2.1
def f_weight (F : Facts) := F.2.2.2.2.2.2.1
def f_small (F : Facts) := F.2.2.2.2.2.2.2.1
def f_schur (F : Facts) := F.2.2.2.2.2.2.2.2.1
def f_ht (F : Facts) := F.2.2.2.2.2.2.2.2.2.1
def f_place (F : Facts) := F.2.2.2.2.2.2.2.2.2.2.1
def f_lastPlace (F : Facts) := F.2.2.2.2.2.2.2.2.2.2.2.1
def f_first (F : Facts) := F.2.2.2.2.2.2.2.2.2.2.2.2.1
def f_levels (F : Facts) := F.2.2.2.2.2.2.2.2.2.2.2.2.2.1
def f_last (F : Facts) := F.2.2.2.2.2.2.2.2.2.2.2.2.2.2.1
def f_mix (F : Facts) := F.2.2.2.2.2.2.2.2.2.2.2.2.2.2.2.1
def f_up (F : Facts) := F.2.2.2.2.2.2.2.2.2.2.2.2.2.2.2.2.1
def f_temple (F : Facts) := F.2.2.2.2.2.2.2.2.2.2.2.2.2.2.2.2.2.1

instance : NeZero H_v := ⟨by simp [H_v, R_v]⟩
attribute [local irreducible] R_v half_v k_v d_v m0_v m1_v direct_v lastSize_v

lemma n_eq : 2 * half_v = n_v := rfl

def limbA : Limb := ⟨5, A_vlo, A_vhi, A_vbase, A_vword, A_vw⟩
def limbAC : Limb := ⟨5, AC_vlo, AC_vhi, AC_vbase, AC_vword, AC_vw⟩
def limbB : Limb := ⟨5, B_vlo, B_vhi, B_vbase, B_vword, B_vw⟩
def limbRC : Limb := ⟨1, RC_vlo, RC_vhi, RC_vbase, RC_vword, RC_vw⟩
def limbY1 : Limb := ⟨1, Y1_vlo, Y1_vhi, Y1_vbase, Y1_vword, Y1_vw⟩
lemma dot_AA (r q : ℕ) : AA_vdot r q = ∑ l ∈ range n_v, A_vval r l * A_vval q l :=
  limbA.dot_eq limbA half_v r q
lemma dot_BA (r q : ℕ) : BA_vdot r q = ∑ l ∈ range n_v, B_vval r l * A_vval q l :=
  limbB.dot_eq limbA half_v r q
lemma dot_ACA (r q : ℕ) : ACA_vdot r q = ∑ l ∈ range n_v, AC_vval r l * A_vval q l :=
  limbAC.dot_eq limbA half_v r q
lemma dot_RCRC (r q : ℕ) : RCRC_vdot r q = ∑ l ∈ range n_v, RC_vval r l * RC_vval q l :=
  limbRC.dot_eq limbRC half_v r q
lemma dot_RCY (r q : ℕ) : RCY_vdot r q = ∑ l ∈ range n_v, RC_vval r l * Y1_vval q l :=
  limbRC.dot_eq limbY1 half_v r q
lemma dot_YY1 (r q : ℕ) : YY1_vdot r q = ∑ l ∈ range n_v, Y1_vval r l * Y1_vval q l :=
  limbY1.dot_eq limbY1 half_v r q
attribute [local irreducible] A_vval AC_vval B_vval RC_vval Y1_vval AA_vdot BA_vdot ACA_vdot RCRC_vdot RCY_vdot YY1_vdot

abbrev Q := ZMod H_v

lemma eq_val {a b : Q} : a = b ↔ a.val = b.val := (ZMod.val_injective _).eq_iff.symm
lemma sumQ (f : ℕ → ℝ) : ∑ g ∈ range H_v, f g = ∑ a : Q, f a.val :=
  (sum_bij (fun (a : Q) _ => a.val) (fun a _ => mem_range.2 a.val_lt) (fun _ _ _ _ => eq_val.2)
    (fun g h => ⟨g, mem_univ _, ZMod.val_cast_of_lt (mem_range.1 h)⟩) fun _ _ => rfl).symm
lemma nb_val (a : Q) (s : Fin 2) : (a + st s).val = nb_v a.val s := by
  have : ((H_v - 1 : ℕ) : Q) = -1 := by rw [Nat.cast_sub NeZero.one_le]; /-> ⊢ ↑H_v - ↑1 = -1 -/ simp
  unfold nb_v st
  --> ⊢ ZMod.val (a + if s = 0 then 1 else -1) = if ↑s = 0 then (ZMod.val a + 1) % H_v else (ZMod.val a + (H_v - 1)) % H_v
  by_cases h : s = 0
  --> h : s = 0
  · rw [if_pos h, if_pos (by simp [h]), ← ZMod.val_natCast]; /-> ⊢ ZMod.val (a + 1) = (↑(ZMod.val a + 1)).val -/ simp
  --> h : ¬s = 0
  · rw [if_neg h, if_neg (by simpa using h), ← ZMod.val_natCast, Nat.cast_add, this]; /-> ⊢ ZMod.val (a + -1) = (↑(ZMod.val a) + -1).val -/ simp
lemma nn_fold (g t u : ℕ) : nb_v (nb_v g t) u = nn_v g t u := rfl
lemma nn_val (a : Q) (s t : Fin 2) : (a + st s + st t).val = nn_v a.val s t := by rw [nb_val, nb_val, nn_fold]
lemma parity (a : Q) (s : Fin 2) : (a.val + (a + st s).val) % 2 = 1 := by
  have h : H_v = 4 * R_v := rfl
  have := NeZero.pos H_v
  --> this : 0 < H_v
  have e := fun x => Nat.mod_mod_of_dvd x (show 2 ∣ H_v by omega)
  --> e : ∀ (x : ℕ), x % H_v % 2 = x % 2
  rw [nb_val, nb_v]; split_ifs
  --> h✝ : ↑s = 0  ⊢ (ZMod.val a + (ZMod.val a + 1) % H_v) % 2 = 1
  · have := e (a.val + 1); /-> this : (ZMod.val a + 1) % H_v % 2 = (ZMod.val a + 1) % 2 -/ omega
  --> h✝ : ¬↑s = 0  ⊢ (ZMod.val a + (ZMod.val a + (H_v - 1)) % H_v) % 2 = 1
  · have := e (a.val + (H_v - 1)); /-> this : (ZMod.val a + (H_v - 1)) % H_v % 2 = (ZMod.val a + (H_v - 1)) % 2 -/ omega

def Am (a : Q) (s : Fin 2) := mat n_v (D_v a.val) fun i j => A_vval (row1_v a.val s i) j
def Bm (a : Q) (s : Fin 2) := mat n_v (D_v a.val) fun i j => B_vval (row1_v a.val s i) j
def Ym (a : Q) (s t : Fin 2) := mat n_v (D_v a.val) fun i j => Y1_vval (row2_v a.val s t i) j
def Rm := rm Am Bm (fun a : Q => V_v a.val) hopping fun a => ep_v (a.val % 2)

/-- `Y` is within `e` of the products of `2 m` tensors, whose norms are at most `b`. -/
def Appr (m : ℕ) (Y : ℕ → ℕ → ℕ → ℕ → ℝ) (e b : ℝ) : Prop := ∀ a : Q, a.val % 2 = 0 → ∀ w < 4 ^ m,
  fn (Wd Am m a w) ≤ b ∧ fn (Wd Am m a w - mat n_v (D_v a.val) (Y a.val w)) ≤ e

lemma en_val (m : ℕ) (a : Q) (w : ℕ) : (enq m a w).val = en_v m a.val w := by
  induction m generalizing w with
  --> ⊢ ZMod.val (enq 0 a w) = en_v 0 (ZMod.val a) w
  | zero => rw [en_v]; /-> ⊢ ZMod.val (enq 0 a w) = if 0 = 0 then ZMod.val a else nn_v (en_v (0 - 1) (ZMod.val a) (w / 4)) (w / 2 % 2) (w % 2) -/ simp [enq]
  --> ih : ∀ (w : ℕ), ZMod.val (enq m a w) = en_v m (ZMod.val a) w
  --> ⊢ ZMod.val (enq (m + 1) a w) = en_v (m + 1) (ZMod.val a) w
  | succ m ih => rw [en_v, enq, nn_val, ih]; /-> ⊢ nn_v (en_v m (ZMod.val a) (w / 4)) ↑(bit (w / 2)) ↑(bit w) = if m + 1 = 0 then ZMod.val a else nn_v (en_v (m + 1 - 1) (ZMod.val a) (w / 4)) (w / 2 % 2) (w % 2) -/ simp [bit]

variable (F : Facts)
include F

lemma four : (4 : Q) ≠ 0 := fun h => by
  --> ⊢ False
  have := Nat.le_of_dvd (by norm_num) ((ZMod.natCast_eq_zero_iff 4 H_v).1 (by simpa using h))
  --> this : H_v ≤ 4
  have := (f_size F).1
  --> this : 2 ≤ R_v
  unfold H_v at *; /-> this✝ : 4 * R_v ≤ 4 -/ omega

lemma D_le (a : Q) : D_v a.val ≤ n_v := (f_dims F _ a.val_lt).1
lemma D_nn (a : Q) (s t : Fin 2) : D_v (nn_v a.val s t) ≤ n_v := by rw [← nn_val]; /-> ⊢ D_v (ZMod.val (a + st s + st t)) ≤ n_v -/ exact D_le F _

lemma sA (a : Q) (s : Fin 2) : Am (a + st s) s.rev = (Am a s)ᵀ := by
  have key : ∀ (a : Q) (s : Fin 2) (i j : Fin n_v), i.val < D_v a.val → Am (a + st s) s.rev j i = Am a s i j := fun a s i j h => by
    --> i j : Fin n_v;  h : ↑i < D_v (ZMod.val a)  ⊢ Am (a + st s) s.rev j i = Am a s i j
    simpa only [Am, mat, of_apply, nb_val, rev_val, if_pos h] using
      (f_symA F i i.2 _ a.val_lt).resolve_left (by omega) s s.2 j j.2
  ext j i
  --> j i : Fin n_v  ⊢ Am (a + st s) s.rev j i = (Am a s)ᵀ j i
  by_cases h : i.val < D_v a.val; /-> h : ↑i < D_v (ZMod.val a) -/ · exact key a s i j h
  --> h : ¬↑i < D_v (ZMod.val a)
  by_cases h' : j.val < D_v (a + st s).val
  --> h' : ↑j < D_v (ZMod.val (a + st s))
  · rw [← key _ _ _ _ h', back, Fin.rev_rev, transpose_apply]
  --> h' : ¬↑j < D_v (ZMod.val (a + st s))
  · simp only [Am, mat, transpose_apply, of_apply, if_neg h, if_neg h']

lemma sB (a : Q) (s : Fin 2) : Bm (a + st s) s.rev = -(Bm a s)ᵀ := by
  have key : ∀ (a : Q) (s : Fin 2) (i j : Fin n_v), i.val < D_v a.val → Bm (a + st s) s.rev j i = -Bm a s i j := fun a s i j h => by
    --> i j : Fin n_v;  h : ↑i < D_v (ZMod.val a)  ⊢ Bm (a + st s) s.rev j i = -Bm a s i j
    simpa only [Bm, mat, of_apply, nb_val, rev_val, if_pos h] using
      (f_symB F i i.2 _ a.val_lt).resolve_left (by omega) s s.2 j j.2
  ext j i
  --> j i : Fin n_v  ⊢ Bm (a + st s) s.rev j i = (-(Bm a s)ᵀ) j i
  rw [Matrix.neg_apply, transpose_apply]
  --> ⊢ Bm (a + st s) s.rev j i = -Bm a s i j
  by_cases h : i.val < D_v a.val; · exact key a s i j h
  --> h : ¬↑i < D_v (ZMod.val a)
  by_cases h' : j.val < D_v (a + st s).val
  --> h' : ↑j < D_v (ZMod.val (a + st s))
  · rw [← neg_eq_iff_eq_neg, ← key _ _ _ _ h', back, Fin.rev_rev]
  --> h' : ¬↑j < D_v (ZMod.val (a + st s))
  · simp only [Bm, mat, of_apply, if_neg h, if_neg h', neg_zero]

lemma half_table (f : ℕ → ℕ → ℕ → ℕ → ℕ → ℝ) (T : ℕ → ℕ → ℕ → ℝ) (dot : ℕ → ℕ → ℝ) (sy : ∀ r q, dot r q = dot q r)
    (hf : ∀ g t u i j, f g t u i j = dot (row1_v g t i) (row1_v (nn_v g t u) (1 - u) j))
    (hT : ∀ r b j, T r b j = if b = 0 then (if j < D_v (nn_v (gh_v r) 0 0) then f (gh_v r) 0 0 (r - ro_v (gh_v r)) j else 0) else
      if j ≤ r - ro_v (gh_v r) then f (gh_v r) 0 1 (r - ro_v (gh_v r)) j else
        if j ≤ D_v (gh_v r) then f (gh_v r) 1 0 (r - ro_v (gh_v r)) (j - 1) else 0)
    (a : Q) {t u i j : ℕ} (ht : t < 2) (hu : u < 2) (hi : i < D_v a.val) (hj : j < D_v (nn_v a.val t u)) :
    (if t = 0 then (if u = 0 then T (ro_v a.val + i) 0 j else T (ro_v a.val + max i j) 1 (min i j)) else
      if u = 0 then T (ro_v a.val + min i j) 1 (max i j + 1) else T (ro_v (nn_v a.val t u) + j) 0 i) = f a.val t u i j := by
  have R := f_rows F _ a.val_lt
  --> R : ∀ i < D_v (ZMod.val a), gh_v (ro_v (ZMod.val a) + i) = ZMod.val a
  have n01 : nn_v a.val 0 1 = a.val := by simpa [st] using (nn_val a 0 1).symm
  have n10 : nn_v a.val 1 0 = a.val := by simpa [st] using (nn_val a 1 0).symm
  have n11 : nn_v a.val 1 1 = (a + st 1 + st 1).val := (nn_val a 1 1).symm
  have n00 : nn_v (a + st 1 + st 1).val 0 0 = a.val := by simpa [st] using (nn_val (a + st 1 + st 1) 0 0).symm
  interval_cases t <;> interval_cases u
  --> ht hu : 0 < 2;  hj : j < D_v (nn_v (ZMod.val a) 0 0)
  --> ⊢ (if 0 = 0 then if 0 = 0 then T (ro_v (ZMod.val a) + i) 0 j else … else if 0 = 0 then … else T (ro_v (nn_v (ZMod.val a) 0 0) + j) 0 i) = f (ZMod.val a) 0 0 i j
  · simp [hT, R i hi, hj]
  --> ht : 0 < 2;  hu : 1 < 2;  hj : j < D_v (nn_v (ZMod.val a) 0 1)
  --> ⊢ (if 0 = 0 then if 1 = 0 then T (ro_v (ZMod.val a) + i) 0 j else … else if 1 = 0 then … else T (ro_v (nn_v (ZMod.val a) 0 1) + j) 0 i) = f (ZMod.val a) 0 1 i j
  · rw [n01] at hj
    --> hj : j < D_v (ZMod.val a)
    rcases le_total i j with h | h <;> simp [hT, R i hi, R j hj, h]
    --> h : i ≤ j  ⊢ f (ZMod.val a) 0 1 j i = f (ZMod.val a) 0 1 i j
    simp only [hf, n01]; /-> ⊢ dot (row1_v (ZMod.val a) 0 j) (row1_v (ZMod.val a) (1 - 1) i) = dot (row1_v (ZMod.val a) 0 i) (row1_v (ZMod.val a) (1 - 1) j) -/ exact sy _ _
  --> ht : 1 < 2;  hu : 0 < 2;  hj : j < D_v (nn_v (ZMod.val a) 1 0)
  --> ⊢ (if 1 = 0 then if 0 = 0 then T (ro_v (ZMod.val a) + i) 0 j else … else if 0 = 0 then … else T (ro_v (nn_v (ZMod.val a) 1 0) + j) 0 i) = f (ZMod.val a) 1 0 i j
  · rw [n10] at hj
    --> hj : j < D_v (ZMod.val a)
    rcases le_total i j with h | h <;> simp [hT, R i hi, R j hj, h, hi, hj, not_lt.2 h]
    --> h : j ≤ i  ⊢ f (ZMod.val a) 1 0 j i = f (ZMod.val a) 1 0 i j
    simp only [hf, n10]; /-> ⊢ dot (row1_v (ZMod.val a) 1 j) (row1_v (ZMod.val a) (1 - 0) i) = dot (row1_v (ZMod.val a) 1 i) (row1_v (ZMod.val a) (1 - 0) j) -/ exact sy _ _
  --> ht hu : 1 < 2;  hj : j < D_v (nn_v (ZMod.val a) 1 1)
  --> ⊢ (if 1 = 0 then if 1 = 0 then T (ro_v (ZMod.val a) + i) 0 j else … else if 1 = 0 then … else T (ro_v (nn_v (ZMod.val a) 1 1) + j) 0 i) = f (ZMod.val a) 1 1 i j
  · rw [n11] at hj
    --> hj : j < D_v (ZMod.val (a + st 1 + st 1))
    simp [hT, n11, f_rows F _ (ZMod.val_lt _) j hj, n00, hi, hf]; /-> ⊢ dot (row1_v (ZMod.val (a + st 1 + st 1)) 0 j) (row1_v (ZMod.val a) 1 i) = dot (row1_v (ZMod.val a) 1 i) (row1_v (ZMod.val (a + st 1 + st 1)) 0 j) -/ exact sy _ _

lemma hP (a : Q) (s t : Fin 2) : Pm Am a s t = mat n_v (D_v a.val) fun i j => if j < D_v (nn_v a.val s t) then P_v a.val s t i j else 0 := by
  rw [Pm, ← transpose_transpose (Am (a + st s) t), ← sA F, Am, Am, mat_mul, nn_val, rev_val]
  --> ⊢ (mat n_v (D_v (ZMod.val a)) fun i j => if j < D_v (nn_v (ZMod.val a) ↑s ↑t) then ∑ l ∈ range n_v, A_vval (row1_v (ZMod.val a) (↑s) i) l * A_vval (row1_v (nn_v (ZMod.val a) ↑s ↑t) (1 - ↑t) j) l else 0) = …
  refine mat_congr fun i hi j => ite_congr rfl (fun hj => ?_) fun _ => rfl
  --> i : ℕ;  hi : i < D_v (ZMod.val a);  j : ℕ;  hj : j < D_v (nn_v (ZMod.val a) ↑s ↑t)
  --> ⊢ … = P_v (ZMod.val a) (↑s) (↑t) i j
  rw [P_v, half_table F Pd_v Pt_v AA_vdot (fun r q => by simp only [dot_AA, mul_comm]) (fun _ _ _ _ _ => by rw [Pd_v])
    (fun _ _ _ => by rw [Pt_v]) a s.2 t.2 hi hj, Pd_v, dot_AA]

lemma hQ (a : Q) (s t : Fin 2) : Bm a s * Am (a + st s) t - Am a s * Bm (a + st s) t =
    mat n_v (D_v a.val) fun i j => if j < D_v (nn_v a.val s t) then Q_v a.val s t i j else 0 := by
  rw [sub_eq_add_neg, ← Matrix.mul_neg, ← transpose_transpose (Am (a + st s) t), ← transpose_transpose (-Bm _ t), transpose_neg,
    ← sA F, ← sB F]
  --> ⊢ Bm a s * (Am (a + st s + st t) t.rev)ᵀ + Am a s * (Bm (a + st s + st t) t.rev)ᵀ = …
  simp only [Am, Bm, mat_mul, mat_add, nn_val, rev_val, ite_add_ite, add_zero]
  --> ⊢ (mat n_v (D_v (ZMod.val a)) fun i j => if j < D_v (nn_v (ZMod.val a) ↑s ↑t) then ∑ l ∈ range n_v, B_vval (row1_v (ZMod.val a) (↑s) i) l * A_vval (row1_v (nn_v (ZMod.val a) ↑s ↑t) (1 - ↑t) j) l + ∑ l ∈ range n_v, A_vval (row1_v (ZMod.val a) (↑s) i) l * B_vval (row1_v (nn_v (ZMod.val a) ↑s ↑t) (1 - ↑t) j) l else 0) = …
  refine mat_congr fun i hi j => ite_congr rfl (fun hj => ?_) fun _ => rfl
  --> i : ℕ;  hi : i < D_v (ZMod.val a);  j : ℕ;  hj : j < D_v (nn_v (ZMod.val a) ↑s ↑t)
  --> ⊢ … = Q_v (ZMod.val a) (↑s) (↑t) i j
  rw [Q_v, half_table F Qd_v Qt_v (fun r q => BA_vdot r q + BA_vdot q r) (fun r q => add_comm _ _) (fun _ _ _ _ _ => by rw [Qd_v])
    (fun _ _ _ => by rw [Qt_v]) a s.2 t.2 hi hj, Qd_v, dot_BA, dot_BA]
  --> ⊢ … = ∑ l ∈ range n_v, B_vval (row1_v (ZMod.val a) (↑s) i) l * A_vval (row1_v (nn_v (ZMod.val a) ↑s ↑t) (1 - ↑t) j) l + ∑ l ∈ range n_v, B_vval (row1_v (nn_v (ZMod.val a) ↑s ↑t) (1 - ↑t) j) l * A_vval (row1_v (ZMod.val a) (↑s) i) l
  simp only [mul_comm]

lemma hR (a : Q) (s t : Fin 2) :
    Rm a s t = mat n_v (D_v a.val) fun i j => if j < D_v (nn_v a.val s t) then res_v (ep_v (a.val % 2)) a.val s t i j else 0 := by
  have : nn_v a.val t s = nn_v a.val s t := by rw [← nn_val, ← nn_val, add_right_comm]
  rw [Rm, rm, hQ F, hP F, hP F, this]
  ext i j
  --> i j : Fin n_v  ⊢ (long)
  simp only [Matrix.add_apply, Matrix.sub_apply, Matrix.smul_apply, apply_ite (fun M : Matrix (Fin n_v) (Fin n_v) ℝ => M i j),
    Matrix.zero_apply, mat, of_apply, res_v, Fin.val_inj, hop_eq, smul_eq_mul, nb_val]
  split_ifs <;> ring

lemma nP (a : Q) (s t : Fin 2) : fn (Pm Am a s t) = normP_v a.val s t := by rw [hP F, fn_cut (D_le F a) (D_nn F a s t), normP_v]
lemma nR (a : Q) (s t : Fin 2) : fn (Rm a s t) = normR_v a.val s t := by rw [hR F, fn_cut (D_le F a) (D_nn F a s t), normR_v]
lemma eP (a : Q) (s t : Fin 2) : fn (Pm Am a s t - Ym a s t) = errorP_v a.val s t := by
  rw [hP F, Ym, mat_sub, fn_mat (D_le F a)]; /-> ⊢ √(∑ i ∈ range (D_v (ZMod.val a)), ∑ j ∈ range n_v, ((if j < D_v (nn_v (ZMod.val a) ↑s ↑t) then P_v (ZMod.val a) (↑s) (↑t) i j else 0) - Y1_vval (row2_v (ZMod.val a) (↑s) (↑t) i) j) ^ 2) = errorP_v (ZMod.val a) ↑s ↑t -/ simp only [errorP_v, Pfull_v]

lemma appr_one : Appr 1 (fun g w i j => Y1_vval (wrow_v g w i) j) error1_v size1_v := by
  intro a _ w hw
  --> a : Q;  a✝ : ZMod.val a % 2 = 0;  w : ℕ;  hw : w < 4 ^ 1
  --> ⊢ fn (Wd Am 1 a w) ≤ size1_v ∧ fn (Wd Am 1 a w - mat n_v (D_v (ZMod.val a)) (… (ZMod.val a) w)) ≤ error1_v
  have := (f_schur F _ a.val_lt).2.2 _ (bit (w / 2)).2 _ (bit w).2
  --> this : normP_v (ZMod.val a) ↑(bit (w / 2)) ↑(bit w) ≤ size1_v ∧ errorP_v (ZMod.val a) ↑(bit (w / 2)) ↑(bit w) ≤ error1_v
  rw [← nP F, ← eP F] at this
  --> this : fn (Pm Am a (bit (w / 2)) (bit w)) ≤ size1_v ∧ fn (Pm Am a (bit (w / 2)) (bit w) - Ym a (bit (w / 2)) (bit w)) ≤ error1_v
  have e : 2 * (bit (w / 2)).val + (bit w).val = w := by simp only [bit]; /-> ⊢ 2 * (w / 2 % 2) + w % 2 = w -/ omega
  simpa only [Wd, enq, Matrix.one_mul, Ym, row2_v, wrow_v, e] using this

lemma appr_step {m : ℕ} {Y Z : ℕ → ℕ → ℕ → ℕ → ℝ} {e b : ℝ} (h : Appr m Y e b)
    (hZ : ∀ g w i j, Z g w i j = if j < D_v (en_v (m + 1) g w) then
      ∑ l ∈ range n_v, Y g (w / 4) i l * Y1_vval (row2_v (en_v (m + 1) g w) (1 - w % 2) (1 - w / 2 % 2) j) l else 0) :
    Appr (m + 1) Z (e * size1_v + (b + e) * error1_v) (b * size1_v) := by
  intro a ha w hw
  --> a : Q;  ha : ZMod.val a % 2 = 0;  w : ℕ;  hw : w < 4 ^ (m + 1)
  --> ⊢ fn (Wd Am (m + 1) a w) ≤ b * size1_v ∧ fn (Wd Am (m + 1) a w - mat n_v (D_v (ZMod.val a)) (Z (ZMod.val a) w)) ≤ e * size1_v + (b + e) * error1_v
  obtain ⟨h1, h2⟩ := h a ha (w / 4) (by omega)
  --> h1 : fn (Wd Am m a (w / 4)) ≤ b
  --> h2 : fn (Wd Am m a (w / 4) - mat n_v (D_v (ZMod.val a)) (Y (ZMod.val a) (w / 4))) ≤ e
  have := (f_schur F _ (enq (m + 1) a w).val_lt).2.2 _ (bit w).rev.2 _ (bit (w / 2)).rev.2
  --> this : normP_v (ZMod.val (enq (m + 1) a w)) ↑(bit w).rev ↑(bit (w / 2)).rev ≤ size1_v ∧ errorP_v (ZMod.val (enq (m + 1) a w)) ↑(bit w).rev ↑(bit (w / 2)).rev ≤ error1_v
  rw [← nP F, ← eP F] at this
  --> this : fn (Pm Am (enq (m + 1) a w) (bit w).rev (bit (w / 2)).rev) ≤ size1_v ∧ fn (Pm Am (enq (m + 1) a w) (bit w).rev (bit (w / 2)).rev - Ym (enq (m + 1) a w) (bit w).rev (bit (w / 2)).rev) ≤ error1_v
  have e1 : Wd Am (m + 1) a w = Wd Am m a (w / 4) * (Pm Am (enq (m + 1) a w) (bit w).rev (bit (w / 2)).rev)ᵀ := by
    simp only [Wd, enq, Pm, back, sA F, transpose_mul, transpose_transpose]
  rw [e1]
  --> ⊢ fn (Wd Am m a (w / 4) * (Pm Am (enq (m + 1) a w) (bit w).rev (bit (w / 2)).rev)ᵀ) ≤ b * size1_v ∧ fn (Wd Am m a (w / 4) * (Pm Am (enq (m + 1) a w) (bit w).rev (bit (w / 2)).rev)ᵀ - …) ≤ e * size1_v + (b + e) * error1_v
  refine ⟨fn_mul h1 ((fn_tr _).trans_le this.1), le_of_eq_of_le ?_ (mul_near h2 this.1 (by simpa using fn_sub h1 h2) this.2)⟩
  --> ⊢ … = fn (Wd Am m a (w / 4) * (Pm Am (enq (m + 1) a w) (bit w).rev (bit (w / 2)).rev)ᵀ - mat n_v (D_v (ZMod.val a)) (Y (ZMod.val a) (w / 4)) * (Ym (enq (m + 1) a w) (bit w).rev (bit (w / 2)).rev)ᵀ)
  rw [Ym, mat_mul]; /-> ⊢ … = fn (… - mat n_v (D_v (ZMod.val a)) fun i j => if j < D_v (ZMod.val (enq (m + 1) a w)) then ∑ l ∈ range n_v, Y (ZMod.val a) (w / 4) i l * Y1_vval (row2_v (ZMod.val (enq (m + 1) a w)) (↑(bit w).rev) (↑(bit (w / 2)).rev) j) l else 0) -/ simp only [en_val, rev_val, bit, ← hZ]

lemma appr_round {m : ℕ} {Y Z : ℕ → ℕ → ℕ → ℕ → ℝ} {e b : ℝ} (h : Appr m Z e b)
    (hY : ∀ w < 4 ^ m, ∀ g < H_v, g % 2 ≠ 0 ∨ √(∑ i ∈ range (D_v g), ∑ j ∈ range n_v, (Z g w i j - Y g w i j) ^ 2) ≤ error1_v) :
    Appr m Y (e + error1_v) b := by
  intro a ha w hw
  --> a : Q;  ha : ZMod.val a % 2 = 0;  w : ℕ;  hw : w < 4 ^ m
  --> ⊢ fn (Wd Am m a w) ≤ b ∧ fn (Wd Am m a w - mat n_v (D_v (ZMod.val a)) (Y (ZMod.val a) w)) ≤ e + error1_v
  have := (hY w hw _ a.val_lt).resolve_left (by omega)
  --> this : √(∑ i ∈ range (D_v (ZMod.val a)), ∑ j ∈ range n_v, (Z (ZMod.val a) w i j - Y (ZMod.val a) w i j) ^ 2) ≤ error1_v
  rw [← fn_mat (D_le F a), ← mat_sub] at this
  --> this : fn (mat n_v (D_v (ZMod.val a)) (Z (ZMod.val a) w) - mat n_v (D_v (ZMod.val a)) (Y (ZMod.val a) w)) ≤ error1_v
  exact ⟨(h a ha w hw).1, by simpa using fn_add (h a ha w hw).2 this⟩

lemma words : Appr (m_v + 2) longer_v errorL_v sizeL_v ∧ Appr (m_v + 1) shorter_v errorS_v sizeS_v := by
  have y1 := appr_one F
  --> y1 : Appr 1 (fun g w i j => Y1_vval (wrow_v g w i) j) error1_v size1_v
  have z2 : Appr 2 word2_v exact2_v size2_v := appr_step F y1 fun g w i j => by rw [word2_v, dot_YY1]
  exact ⟨z2, y1⟩

lemma tau_le {m m' : ℕ} {Y Y' : ℕ → ℕ → ℕ → ℕ → ℝ} {e b e' b' : ℝ} (h : Appr m Y e b) (h' : Appr m' Y' e' b') (c : ℝ) (a : Q)
    (ha : a.val % 2 = 0) (Z Z' : ℕ → ℕ → ℕ → ℝ) (hZ : ∀ w i j, a.val ≤ en_v m a.val w → Z w i j = Y a.val w i j)
    (hZ' : ∀ w i j, a.val ≤ en_v m' a.val w → Z' w i j = Y' a.val w i j) :
    c * tau Am ZMod.val m m' a ≤ ∑ w ∈ range (4 ^ m), ∑ v ∈ range (4 ^ m'),
      if en_v m a.val w = en_v m' a.val v ∧ a.val ≤ en_v m a.val w then (if a.val = en_v m a.val w then 1 else 2) *
        worst c (∑ i ∈ range (D_v a.val), ∑ j ∈ range n_v, Z w i j * Z' v i j) (e * (b' + e') + b * e') else 0 := by
  simp only [tau, Finset.mul_sum, eq_val, en_val]
  --> ⊢ (∑ x ∈ range (4 ^ m), ∑ i ∈ range (4 ^ m'), c * if en_v m (ZMod.val a) x = en_v m' (ZMod.val a) i ∧ ZMod.val a ≤ en_v m (ZMod.val a) x then (if ZMod.val a = en_v m (ZMod.val a) x then 1 else 2) * ov (Wd Am m a x) (Wd Am m' a i) ^ 2 else 0) ≤ …
  refine sum_le_sum fun w hw => sum_le_sum fun v hv => ?_
  --> w : ℕ;  hw : w ∈ range (4 ^ m);  v : ℕ;  hv : v ∈ range (4 ^ m')
  --> ⊢ (c * if … then … * ov (Wd Am m a w) (Wd Am m' a v) ^ 2 else 0) ≤ if en_v m (ZMod.val a) w = en_v m' (ZMod.val a) v ∧ ZMod.val a ≤ en_v m (ZMod.val a) w then (if ZMod.val a = en_v m (ZMod.val a) w then 1 else 2) * … else 0
  by_cases p : en_v m a.val w = en_v m' a.val v ∧ a.val ≤ en_v m a.val w
  --> p : en_v m (ZMod.val a) w = en_v m' (ZMod.val a) v ∧ ZMod.val a ≤ en_v m (ZMod.val a) w
  · have := worst_ge (h a ha w (mem_range.1 hw)) (h' a ha v (mem_range.1 hv)) c
    --> this : c * ov (Wd Am m a w) (Wd Am m' a v) ^ 2 ≤ worst c (ov (mat n_v (D_v (ZMod.val a)) (Y (ZMod.val a) w)) (mat n_v (D_v (ZMod.val a)) (Y' (ZMod.val a) v))) (e * (b' + e') + b * e')
    rw [ov_mat (D_le F a)] at this
    --> this : … ≤ worst c (∑ i ∈ range (D_v (ZMod.val a)), ∑ j ∈ range n_v, Y (ZMod.val a) w i j * Y' (ZMod.val a) v i j) (e * (b' + e') + b * e')
    simp only [if_pos p, hZ _ _ _ p.2, hZ' _ _ _ (p.1 ▸ p.2)]
    --> ⊢ c * (… * ov (Wd Am m a w) (Wd Am m' a v) ^ 2) ≤ … * worst c (∑ x ∈ range (D_v (ZMod.val a)), ∑ x_1 ∈ range n_v, Y (ZMod.val a) w x x_1 * Y' (ZMod.val a) v x x_1) (e * (b' + e') + b * e')
    split_ifs <;> linarith
  --> p : ¬(en_v m (ZMod.val a) w = en_v m' (ZMod.val a) v ∧ ZMod.val a ≤ en_v m (ZMod.val a) w)
  · simp only [if_neg p, mul_zero, le_refl]

theorem state : ∃ φ, Good Adj φ ∧ (∀ (a : Q) w, (∀ s, Am a s = 0) → φ (a :: w) = 0) ∧
    Trial (Kf (fun a : Q => V_v a.val - energy_v) hopping) Adj φ k_v eta_v rho_v := by
  obtain ⟨p1, p2, p3, sm⟩ := f_small F
  --> p1 : 0 ≤ t0_v;  p2 : 0 ≤ e1_v;  p3 : 0 ≤ f1_v
  --> sm : ∀ p < 2, fix_v p ≤ t0_v ^ 2 ∧ gauge_v p ≤ e1_v ^ 2 ∧ variance_v p ≤ var_v ∧ side_v p ≤ f1_v ^ 2
  have mono : ∀ {p : Prop} [Decidable p] {x y : ℝ}, (p → x ≤ y) → (if p then x else 0) ≤ if p then y else 0 := by
    intro p _ x y h; split_ifs with a; /-> p : Prop;  x y : ℝ;  h : p → x ≤ y;  a : p  ⊢ x ≤ y -/ exacts [h a, le_rfl]
  let RC := fun (a : Q) (s t : Fin 2) => mat n_v (D_v a.val) fun i j => RC_vval (row2_v a.val s t i) j
  have nRC : ∀ a s t, fn (RC a s t) = normRC_v a.val s t := fun a s t => by
    --> a : Q;  s t : Fin 2  ⊢ fn (RC a s t) = normRC_v (ZMod.val a) ↑s ↑t
    simp only [RC, fn_mat (D_le F a), normRC_v, dot_RCRC, sq]
  have eRC : ∀ a s t, fn (Rm a s t * diagonal (fun j : Fin n_v => C_v (a + st s + st t).val j) - RC a s t) = errorRC_v a.val s t :=
    fun a s t => by simp only [RC, hR F, mat_diag, mat_sub, fn_mat (D_le F a), nn_val, errorRC_v, RCfull_v, ite_mul, zero_mul]
  have := trial_blocks (four F) ZMod.val parity (sA F) (sB F) (fun a : Q => V_v a.val) hopping ep_v (fun a j => C_v a.val j)
    (p := ⟨t_v, delta_v, zeta_v, theta_v, c_v, tau_v, m_v, k_v⟩) (S := ⟨e1_v, g1_v, var_v, f1_v, g2_v⟩) (r := Rm) p1 (by dsimp only; rw [t_v]) p2 p3
    (by simpa only [Mix.OK, Mix.poly, poly_v, Fintype.card_prod, ZMod.card, Fintype.card_fin] using f_mix F) rfl
    (fun i => ?_) (fun i => le_trans ?_ (sm i i.2).1) ?_ (fun a => ?_) (fun a => ?_) (fun i => ?_)
    (fun i => le_of_eq_of_le ?_ (sm i i.2).2.2.1) (fun i => le_trans ?_ (sm i i.2).2.1) (fun i => le_trans ?_ (sm i i.2).2.2.2)
  · simpa only [Res.η, Res.ρ, eta_v, rho_v, energy_v] using this
  --> i : Fin 2  ⊢ 0.9999 ≤ ∑ a, if ZMod.val a % 2 = ↑i then ∑ j, C_v (ZMod.val a) ↑j ^ 2 else 0
  · have := f_norm F i i.2
    --> this : 0.9999 ≤ ∑ g ∈ range H_v, if g % 2 = ↑i then ∑ i ∈ range n_v, C_v g i ^ 2 else 0
    rw [sumQ] at this; /-> this : 0.9999 ≤ ∑ a, if ZMod.val a % 2 = ↑i then ∑ i ∈ range n_v, C_v (ZMod.val a) i ^ 2 else 0 -/ simpa only [sum_range] using this
  --> i : Fin 2
  --> ⊢ (∑ a, if ZMod.val a % 2 = ↑i then fn (∑ s, (Am a s * diagonal fun j => C_v (ZMod.val (a + st s)) ↑j) * (Am a s)ᵀ - diagonal fun j => C_v (ZMod.val a) ↑j) ^ 2 else 0) ≤ fix_v ↑i
  · rw [fix_v, sumQ]; refine sum_le_sum fun a _ => mono fun _ => ?_
    --> a : Q;  x✝¹ : a ∈ univ;  x✝ : ZMod.val a % 2 = ↑i
    --> ⊢ … ≤ 2 * (√(∑ i ∈ range (D_v (ZMod.val a)), fixRow_v (ZMod.val a) i) + ∑ t ∈ range 2, fixError_v (ZMod.val a) t) ^ 2
    refine (fn_half (D_le F a) (e := ∑ s : Fin 2, fixError_v a.val s)
      (f := fun i j => ∑ s : Fin 2, ACA_vdot (row1_v a.val s i) (row1_v a.val s j) * (if j < D_v a.val then 1 else 0) -
        if i = j then C_v a.val i else 0) ?_ ?_).trans_eq ?_
    --> ⊢ …ᵀ = ∑ s, (Am a s * diagonal fun j => C_v (ZMod.val (a + st s)) ↑j) * (Am a s)ᵀ - diagonal fun j => C_v (ZMod.val a) ↑j
    · simp only [transpose_sub, transpose_sum, transpose_mul, transpose_transpose, diagonal_transpose, Matrix.mul_assoc]
    --> ⊢ fn (… - mat n_v (D_v (ZMod.val a)) fun i j => (∑ s, ACA_vdot (row1_v (ZMod.val a) (↑s) i) (row1_v (ZMod.val a) (↑s) j) * if j < D_v (ZMod.val a) then 1 else 0) - if i = j then C_v (ZMod.val a) i else 0) ≤ ∑ s, fixError_v (ZMod.val a) ↑s
    · have d : diagonal (fun j : Fin n_v => C_v a.val j) = mat n_v (D_v a.val) fun i j => if i = j then C_v a.val i else 0 := by
        ext i j; /-> x✝ : ZMod.val a % 2 = ↑i✝;  i j : Fin n_v  ⊢ diagonal (fun j => C_v (ZMod.val a) ↑j) i j = mat n_v (D_v (ZMod.val a)) (fun i j => …) i j -/ by_cases h : i.val < D_v a.val <;> simp [mat, diagonal_apply, C_v, h, Fin.val_inj]
      rw [← mat_sub, ← d, sub_sub_sub_cancel_right, ← mat_sum, ← sum_sub_distrib]
      --> ⊢ fn (∑ x, ((Am a x * diagonal fun j => C_v (ZMod.val (a + st x)) ↑j) * (Am a x)ᵀ - mat n_v (D_v (ZMod.val a)) fun i j => ACA_vdot (row1_v (ZMod.val a) (↑x) i) (row1_v (ZMod.val a) (↑x) j) * …)) ≤ ∑ s, fixError_v (ZMod.val a) ↑s
      refine fn_sum fun s => ?_
      --> s : Fin 2
      --> ⊢ fn ((Am a s * diagonal fun j => C_v (ZMod.val (a + st s)) ↑j) * (Am a s)ᵀ - mat n_v (D_v (ZMod.val a)) fun i j => ACA_vdot (row1_v (ZMod.val a) (↑s) i) (row1_v (ZMod.val a) (↑s) j) * …) ≤ fixError_v (ZMod.val a) ↑s
      simp only [mul_ite, mul_one, mul_zero, dot_ACA]
      --> ⊢ fn (… - mat n_v (D_v (ZMod.val a)) fun i j => if j < D_v (ZMod.val a) then ∑ l ∈ range n_v, AC_vval (row1_v (ZMod.val a) (↑s) i) l * A_vval (row1_v (ZMod.val a) (↑s) j) l else 0) ≤ fixError_v (ZMod.val a) ↑s
      rw [← mat_mul, ← Am, ← Matrix.sub_mul, fixError_v]
      --> ⊢ fn ((… - mat n_v (D_v (ZMod.val a)) fun i => AC_vval (row1_v (ZMod.val a) (↑s) i)) * (Am a s)ᵀ) ≤ √(∑ i ∈ range (D_v (ZMod.val a)), ∑ j ∈ range n_v, (A_vval (row1_v (ZMod.val a) (↑s) i) j * C_v (nb_v (ZMod.val a) ↑s) j - AC_vval (row1_v (ZMod.val a) (↑s) i) j) ^ 2) * √(∑ i ∈ range (D_v (ZMod.val a)), AA_vdot (row1_v (ZMod.val a) (↑s) i) (row1_v (ZMod.val a) (↑s) i))
      refine fn_mul (le_of_eq ?_) (le_of_eq ?_)
      --> ⊢ fn ((Am a s * diagonal fun j => C_v (ZMod.val (a + st s)) ↑j) - mat n_v (D_v (ZMod.val a)) fun i => AC_vval (row1_v (ZMod.val a) (↑s) i)) = √(∑ i ∈ range (D_v (ZMod.val a)), ∑ j ∈ range n_v, (A_vval (row1_v (ZMod.val a) (↑s) i) j * C_v (nb_v (ZMod.val a) ↑s) j - AC_vval (row1_v (ZMod.val a) (↑s) i) j) ^ 2)
      · simp only [Am, mat_diag, mat_sub, fn_mat (D_le F a), nb_val]
      --> ⊢ fn (Am a s)ᵀ = …
      · simp only [fn_tr, Am, fn_mat (D_le F a), dot_AA, sq]
    --> ⊢ 2 * (√(∑ i ∈ range (D_v (ZMod.val a)), ∑ j ∈ range (i + 1), ((∑ s, ACA_vdot (row1_v (ZMod.val a) (↑s) i) (row1_v (ZMod.val a) (↑s) j) * if j < D_v (ZMod.val a) then 1 else 0) - if i = j then C_v (ZMod.val a) i else 0) ^ 2) + ∑ s, fixError_v (ZMod.val a) ↑s) ^ 2 = …
    · rw [sum2]
      --> ⊢ … = 2 * (… + ∑ s, fixError_v (ZMod.val a) ↑s) ^ 2
      refine congrArg (fun x => 2 * (√x + _) ^ 2) (sum_congr rfl fun i hi => ?_)
      --> x✝ : ZMod.val a % 2 = ↑i✝;  i : ℕ;  hi : i ∈ range (D_v (ZMod.val a))  ⊢ … = fixRow_v (ZMod.val a) i
      rw [fixRow_v, if_pos (mem_range.1 hi)]; refine sum_congr rfl fun j hj => ?_
      --> j : ℕ;  hj : j ∈ range (i + 1)
      --> ⊢ … = (∑ t ∈ range 2, ACA_vdot (row1_v (ZMod.val a) t i) (row1_v (ZMod.val a) t j) - if i = j then C_v (ZMod.val a) i else 0) ^ 2
      simp only [sum2, show j < D_v a.val by rw [mem_range] at hi hj; omega, if_true, mul_one]
  · have : ∀ n, mixed_v n = ∑ g ∈ range n, if g % 2 = 0 then mixing_v g else 0 := by
      intro n; induction n with
      --> ⊢ mixed_v 0 = ∑ g ∈ range 0, if g % 2 = 0 then mixing_v g else 0
      | zero => rw [mixed_v]; /-> ⊢ (if 0 = 0 then 0 else mixed_v (0 - 1) + if (0 - 1) % 2 = 0 then mixing_v (0 - 1) else 0) = … -/ simp
      --> n : ℕ;  ih : mixed_v n = ∑ g ∈ range n, if g % 2 = 0 then mixing_v g else 0
      --> ⊢ mixed_v (n + 1) = ∑ g ∈ range (n + 1), if g % 2 = 0 then mixing_v g else 0
      | succ n ih => rw [mixed_v, sum_range_succ, ← ih]; /-> ⊢ (if n + 1 = 0 then 0 else mixed_v (n + 1 - 1) + if (n + 1 - 1) % 2 = 0 then mixing_v (n + 1 - 1) else 0) = mixed_v n + if n % 2 = 0 then mixing_v n else 0 -/ simp
    dsimp only
    --> ⊢ (∑ a, if ZMod.val a % 2 = 0 then tau Am ZMod.val (m_v + 2) (m_v + 2) a + -(2 * c_v) * tau Am ZMod.val (m_v + 2) (m_v + 1) a + c_v ^ 2 * tau Am ZMod.val (m_v + 1) (m_v + 1) a else 0) ≤ tau_v
    rw [tau_v, this, sumQ]; refine sum_le_sum fun a _ => mono fun ha => ?_
    --> a : Q;  x✝ : a ∈ univ;  ha : ZMod.val a % 2 = 0  ⊢ … ≤ mixing_v (ZMod.val a)
    rw [mixing_v, ← one_mul (tau Am _ (m_v + 2) (m_v + 2) a)]
    exact add_le_add (add_le_add
      (tau_le F (words F).1 (words F).1 _ a ha _ _ (fun _ _ _ h => if_pos h) fun _ _ _ h => if_pos h)
      (tau_le F (words F).1 (words F).2 _ a ha _ _ (fun _ _ _ h => if_pos h) fun _ _ _ _ => rfl))
      (tau_le F (words F).2 (words F).2 _ a ha _ _ (fun _ _ _ _ => rfl) fun _ _ _ _ => rfl)
  --> a : Q
  --> ⊢ ∑ s, ∑ t, fn (Rm a s t) * fn (Pm Am a s t) ≤ { e1 := e1_v, g := g1_v, var := var_v, f1 := f1_v, g2 := g2_v }.g
  · simpa only [nP F, nR F, schur_v, sum2] using (f_schur F _ a.val_lt).1
  --> a : Q
  --> ⊢ ∑ s, ∑ t, fn (Rm a s t) * fn (Rm a s t) ≤ { e1 := e1_v, g := g1_v, var := var_v, f1 := f1_v, g2 := g2_v }.g2
  · simpa only [nR F, schurR_v, sum2] using (f_schur F _ a.val_lt).2.1
  --> i : Fin 2
  --> ⊢ (∑ a, if ZMod.val a % 2 = ↑i then ∑ j, ∑ s, ∑ t, C_v (ZMod.val a) ↑j * ∑ l, Rm a s t j l * C_v (ZMod.val (a + st s + st t)) ↑l * Pm Am a s t j l else 0) = 0
  · have e := div_mul_cancel₀ (∑ g ∈ range H_v, if g % 2 = i then ∑ t ∈ range 2, ∑ u ∈ range 2, above_v g t u else 0) (f_weight F i i.2).ne'
    --> e : (∑ g ∈ range H_v, if g % 2 = ↑i then ∑ t ∈ range 2, ∑ u ∈ range 2, above_v g t u else 0) / weight_v ↑i * weight_v ↑i = ∑ g ∈ range H_v, if g % 2 = ↑i then ∑ t ∈ range 2, ∑ u ∈ range 2, above_v g t u else 0
    rw [← ep_v, weight_v, sumQ, sumQ] at e
    --> e : (ep_v ↑i * ∑ a, if ZMod.val a % 2 = ↑i then ∑ t ∈ range 2, ∑ u ∈ range 2, below_v (ZMod.val a) t u else 0) = ∑ a, if ZMod.val a % 2 = ↑i then ∑ t ∈ range 2, ∑ u ∈ range 2, above_v (ZMod.val a) t u else 0
    refine Eq.trans ?_ (sub_eq_zero.2 e.symm)
    --> ⊢ … = (∑ a, if ZMod.val a % 2 = ↑i then ∑ t ∈ range 2, ∑ u ∈ range 2, above_v (ZMod.val a) t u else 0) - ep_v ↑i * ∑ a, if ZMod.val a % 2 = ↑i then ∑ t ∈ range 2, ∑ u ∈ range 2, below_v (ZMod.val a) t u else 0
    rw [Finset.mul_sum, ← sum_sub_distrib]; refine sum_congr rfl fun a _ => ?_
    --> a : Q;  x✝ : a ∈ univ
    --> ⊢ (if ZMod.val a % 2 = ↑i then … else 0) = (if ZMod.val a % 2 = ↑i then … else 0) - ep_v ↑i * …
    split_ifs with h; swap; /-> h : ¬ZMod.val a % 2 = ↑i  ⊢ 0 = 0 - ep_v ↑i * 0 -/ · simp
    --> h : ZMod.val a % 2 = ↑i  ⊢ … = … - ep_v ↑i * …
    rw [← sum_comm_cycle, sum2, sum2, Finset.mul_sum, ← sum_sub_distrib]; refine sum_congr rfl fun s _ => ?_
    --> s : Fin 2;  x✝ : s ∈ univ
    --> ⊢ ∑ y, ∑ z, C_v (ZMod.val a) ↑z * ∑ l, Rm a s y z l * C_v (ZMod.val (a + st s + st y)) ↑l * Pm Am a s y z l = ∑ u ∈ range 2, above_v (ZMod.val a) (↑s) u - ep_v ↑i * ∑ u ∈ range 2, below_v (ZMod.val a) (↑s) u
    rw [sum2, sum2, Finset.mul_sum, ← sum_sub_distrib]; refine sum_congr rfl fun t _ => ?_
    --> t : Fin 2;  x✝ : t ∈ univ
    --> ⊢ ∑ z, C_v (ZMod.val a) ↑z * ∑ l, Rm a s t z l * C_v (ZMod.val (a + st s + st t)) ↑l * Pm Am a s t z l = above_v (ZMod.val a) ↑s ↑t - ep_v ↑i * below_v (ZMod.val a) ↑s ↑t
    rw [sum_guard (D_le F a) (D_nn F a s t) (C_v a.val) (f := fun j l => res_v 0 a.val s t j l * C_v (nn_v a.val s t) l * P_v a.val s t j l -
      ep_v i * (P_v a.val s t j l ^ 2 * C_v (nn_v a.val s t) l))]
    --> ⊢ ∑ i_1 ∈ range (D_v (ZMod.val a)), C_v (ZMod.val a) i_1 * ∑ j ∈ range (D_v (nn_v (ZMod.val a) ↑s ↑t)), (res_v 0 (ZMod.val a) (↑s) (↑t) i_1 j * C_v (nn_v (ZMod.val a) ↑s ↑t) j * P_v (ZMod.val a) (↑s) (↑t) i_1 j - ep_v ↑i * (P_v (ZMod.val a) (↑s) (↑t) i_1 j ^ 2 * C_v (nn_v (ZMod.val a) ↑s ↑t) j)) = …
    · simp only [above_v, below_v, sum_sub_distrib, mul_sub, ← Finset.mul_sum, mul_left_comm (C_v _ _) (ep_v _)]
    --> ⊢ ∀ (i_1 j : Fin n_v), Rm a s t i_1 j * C_v (ZMod.val (a + st s + st t)) ↑j * Pm Am a s t i_1 j = if ↑i_1 < D_v (ZMod.val a) then if ↑j < D_v (nn_v (ZMod.val a) ↑s ↑t) then res_v 0 (ZMod.val a) ↑s ↑t ↑i_1 ↑j * C_v (nn_v (ZMod.val a) ↑s ↑t) ↑j * P_v (ZMod.val a) ↑s ↑t ↑i_1 ↑j - ep_v ↑i * (P_v (ZMod.val a) ↑s ↑t ↑i_1 ↑j ^ 2 * C_v (nn_v (ZMod.val a) ↑s ↑t) ↑j) else 0 else 0
    · intro j l; simp only [hR F, hP F, mat, of_apply, nn_val, h, res_v]; /-> j l : Fin n_v  ⊢ (long) -/ split_ifs <;> ring
  --> i : Fin 2
  --> ⊢ |∑ a, if ZMod.val a % 2 = ↑i then ∑ j, ∑ s, ∑ t, C_v (ZMod.val a) ↑j * ∑ l, Rm a s t j l ^ 2 * C_v (ZMod.val (a + st s + st t)) ↑l else 0| = variance_v ↑i
  · rw [variance_v, sumQ]; refine congrArg _ (sum_congr rfl fun a _ => ite_congr rfl (fun _ => ?_) fun _ => rfl)
    --> a : Q;  x✝¹ : a ∈ univ;  x✝ : ZMod.val a % 2 = ↑i
    --> ⊢ … = ∑ t ∈ range 2, ∑ u ∈ range 2, spread_v (ZMod.val a) t u
    simp only [sum2]; rw [← sum_comm_cycle]; refine sum_congr rfl fun s _ => sum_congr rfl fun t _ => ?_
    --> s : Fin 2;  x✝¹ : s ∈ univ;  t : Fin 2;  x✝ : t ∈ univ
    --> ⊢ ∑ z, C_v (ZMod.val a) ↑z * ∑ l, Rm a s t z l ^ 2 * C_v (ZMod.val (a + st s + st t)) ↑l = spread_v (ZMod.val a) ↑s ↑t
    rw [spread_v]; refine sum_guard (D_le F a) (D_nn F a s t) (C_v a.val) fun j l => ?_
    --> j l : Fin n_v
    --> ⊢ Rm a s t j l ^ 2 * C_v (ZMod.val (a + st s + st t)) ↑l = if ↑j < D_v (ZMod.val a) then if ↑l < D_v (nn_v (ZMod.val a) ↑s ↑t) then res_v (ep_v (ZMod.val a % 2)) (ZMod.val a) ↑s ↑t ↑j ↑l ^ 2 * C_v (nn_v (ZMod.val a) ↑s ↑t) ↑l else 0 else 0
    simp only [hR F, mat, of_apply, nn_val]; /-> ⊢ (if ↑j < D_v (ZMod.val a) then if ↑l < D_v (nn_v (ZMod.val a) ↑s ↑t) then … else 0 else 0) ^ 2 * C_v (nn_v (ZMod.val a) ↑s ↑t) ↑l = if ↑j < D_v (ZMod.val a) then if ↑l < D_v (nn_v (ZMod.val a) ↑s ↑t) then res_v (ep_v (ZMod.val a % 2)) (ZMod.val a) ↑s ↑t ↑j ↑l ^ 2 * C_v (nn_v (ZMod.val a) ↑s ↑t) ↑l else 0 else 0 -/ split_ifs <;> ring
  --> i : Fin 2
  --> ⊢ (∑ a, if ZMod.val a % 2 = ↑i then fn (∑ s, ∑ t, (Rm a s t * diagonal fun j => C_v (ZMod.val (a + st s + st t)) ↑j) * (Pm Am a s t)ᵀ) ^ 2 else 0) ≤ gauge_v ↑i
  · rw [gauge_v, sumQ]; refine sum_le_sum fun a _ => mono fun _ => pow_le_pow_left₀ (fn_nonneg _) ?_ 2
    --> a : Q;  x✝¹ : a ∈ univ;  x✝ : ZMod.val a % 2 = ↑i
    --> ⊢ … ≤ √(∑ i ∈ range (D_v (ZMod.val a)), gaugeRow_v (ZMod.val a) i) + ∑ t ∈ range 2, ∑ u ∈ range 2, (errorRC_v (ZMod.val a) t u * normP_v (ZMod.val a) t u + normRC_v (ZMod.val a) t u * errorP_v (ZMod.val a) t u)
    have e := fn_sum fun s => fn_sum fun t => mul_near (eRC a s t).le (nP F a s t).le (nRC a s t).le (eP F a s t).le
    --> e : fn (∑ i, ∑ i_1, ((Rm a i i_1 * diagonal fun j => C_v (ZMod.val (a + st i + st i_1)) ↑j) * (Pm Am a i i_1)ᵀ - RC a i i_1 * (Ym a i i_1)ᵀ)) ≤ ∑ i, ∑ i_1, (errorRC_v (ZMod.val a) ↑i ↑i_1 * normP_v (ZMod.val a) ↑i ↑i_1 + normRC_v (ZMod.val a) ↑i ↑i_1 * errorP_v (ZMod.val a) ↑i ↑i_1)
    simp only [sum_sub_distrib] at e
    --> e : fn (∑ x, ∑ x_1, (Rm a x x_1 * diagonal fun j => C_v (ZMod.val (a + st x + st x_1)) ↑j) * (Pm Am a x x_1)ᵀ - ∑ x, ∑ x_1, RC a x x_1 * (Ym a x x_1)ᵀ) ≤ …
    simp only [sum2]
    --> ⊢ … ≤ … + ∑ s, ∑ s_1, (errorRC_v (ZMod.val a) ↑s ↑s_1 * normP_v (ZMod.val a) ↑s ↑s_1 + normRC_v (ZMod.val a) ↑s ↑s_1 * errorP_v (ZMod.val a) ↑s ↑s_1)
    refine le_of_eq_of_le (congrArg _ (add_sub_cancel _ _).symm) (fn_add (le_of_eq ?_) e)
    --> ⊢ fn (∑ x, ∑ x_1, RC a x x_1 * (Ym a x x_1)ᵀ) = √(∑ i ∈ range (D_v (ZMod.val a)), gaugeRow_v (ZMod.val a) i)
    simp only [RC, Ym, mat_mul, mat_sum, sum_ite_irrel, sum_const_zero, fn_cut (D_le F a) (D_le F a)]
    --> ⊢ √(∑ i ∈ range (D_v (ZMod.val a)), ∑ j ∈ range (D_v (ZMod.val a)), (∑ x, ∑ x_1, ∑ l ∈ range n_v, RC_vval (row2_v (ZMod.val a) (↑x) (↑x_1) i) l * Y1_vval (row2_v (ZMod.val a) (↑x) (↑x_1) j) l) ^ 2) = …
    refine congrArg _ (sum_congr rfl fun i hi => ?_)
    --> x✝ : ZMod.val a % 2 = ↑i✝;  i : ℕ;  hi : i ∈ range (D_v (ZMod.val a))
    --> ⊢ … = gaugeRow_v (ZMod.val a) i
    simp only [gaugeRow_v, if_pos (mem_range.1 hi), sum2, dot_RCY]
  --> i : Fin 2
  --> ⊢ (∑ a, if ZMod.val a % 2 = ↑i then (∑ s, ∑ t, fn (Rm a s t * diagonal fun j => C_v (ZMod.val (a + st s + st t)) ↑j) * fn (Rm a s t)) ^ 2 else 0) ≤ side_v ↑i
  · rw [side_v, sumQ]; refine sum_le_sum fun a _ => mono fun _ => pow_le_pow_left₀ ?_ ?_ 2
    --> a : Q;  x✝¹ : a ∈ univ;  x✝ : ZMod.val a % 2 = ↑i
    --> ⊢ 0 ≤ ∑ s, ∑ t, fn (Rm a s t * diagonal fun j => C_v (ZMod.val (a + st s + st t)) ↑j) * fn (Rm a s t)
    · exact sum_nonneg fun _ _ => sum_nonneg fun _ _ => mul_nonneg (fn_nonneg _) (fn_nonneg _)
    --> a : Q;  x✝¹ : a ∈ univ;  x✝ : ZMod.val a % 2 = ↑i
    --> ⊢ ∑ s, … ≤ ∑ t ∈ range 2, ∑ u ∈ range 2, (normRC_v (ZMod.val a) t u + errorRC_v (ZMod.val a) t u) * normR_v (ZMod.val a) t u
    simp only [sum2, ← nR F]
    --> ⊢ … ≤ ∑ x, ∑ x_1, (normRC_v (ZMod.val a) ↑x ↑x_1 + errorRC_v (ZMod.val a) ↑x ↑x_1) * fn (Rm a x x_1)
    refine sum_le_sum fun s _ => sum_le_sum fun t _ => mul_le_mul_of_nonneg_right ?_ (fn_nonneg _)
    --> s : Fin 2;  x✝¹ : s ∈ univ;  t : Fin 2;  x✝ : t ∈ univ
    --> ⊢ … ≤ normRC_v (ZMod.val a) ↑s ↑t + errorRC_v (ZMod.val a) ↑s ↑t
    exact le_of_eq_of_le (congrArg _ (add_sub_cancel _ _).symm) (fn_add (nRC a s t).le (eRC a s t).le)

theorem gap : Gap (Kf (fun a : Q => V_v a.val) hopping) Adj (4 * k_v + 3) level_v (direct_v = 1) := by
  obtain ⟨ht, hv⟩ : ∃ ht : Fin d_v → Q, ∀ i, (ht i).val = ht_v i :=
    ⟨fun i => ht_v i, fun i => ZMod.val_cast_of_lt (f_ht F i i.2)⟩
  let a : Fin d_v → Fin d_v → ℝ := fun i j => a_v i j
  let X : ℕ → Q → Fin d_v → Fin d_v → Fin d_v → Fin d_v → ℝ := fun m k i j p q => X_v m k.val i j p q
  have up : ∀ a : Q, (a + 1).val = nb_v a.val 0 := fun a => nb_val a 0
  have near : ∀ {h : Q} {i}, Adj h (ht i) → ∃ t < 2, ht_v i = nb_v h.val t := fun h => by
    --> h✝ : Q;  i✝ : Fin d_v;  h : Adj h✝ (ht i✝)  ⊢ ∃ t < 2, ht_v ↑i✝ = nb_v (ZMod.val h✝) t
    obtain ⟨s, e⟩ := adj_iff.1 h
    --> s : Fin 2;  e : ht i✝ = h✝ + st s
    exact ⟨s, s.2, by rw [← hv, e, nb_val]⟩
  have eX : ∀ m k p q, kX ht X m k p q = kX_v m k.val p.1 p.2 q.1 q.2 := fun m k p q => by simp only [kX, kX_v, eq_val, hv, X]
  obtain ⟨χ, lin, z, g⟩ := gap_of_levels (ht := ht) (a := a) (adj := Adj) X (Kf (fun a : Q => V_v a.val) hopping)
    (fun g h => T_v g.val h.val) level_v penalty_v (fun p => chi_v p.1.val p.2.1 p.2.2) (4 * k_v + 1) ZMod.val (fun _ _ => Adj.symm)
    (fun g h e => by obtain ⟨s, rfl⟩ := adj_iff.1 e; /-> g : Q;  s : Fin 2;  e : Adj g (g + st s)  ⊢ (ZMod.val g + ZMod.val (g + st s)) % 2 = 1 -/ exact parity g s)
    (fun i j => by simp only [a, a_v, or_comm, max_comm, min_comm])
    (fun i j h => by
      --> i j : Fin d_v;  h : a i j ≠ 0  ⊢ Adj (ht j) (ht i)
      simp only [Adj, eq_val, up, hv]
      --> ⊢ ht_v ↑i = nb_v (ht_v ↑j) 0 ∨ ht_v ↑j = nb_v (ht_v ↑i) 0
      by_contra n; /-> n : ¬(ht_v ↑i = nb_v (ht_v ↑j) 0 ∨ ht_v ↑j = nb_v (ht_v ↑i) 0)  ⊢ False -/ exact h (if_neg fun e => n e.symm))
    (fun h k => by
      --> h k : Q
      --> ⊢ PD (fun c c' => Kf (fun a => V_v (ZMod.val a)) hopping c c' - level_v * dl c c' + (T_v (ZMod.val h) (ZMod.val c) - T_v (ZMod.val c) (ZMod.val k)) * dl c c' - (kIn ht a X h k c c' + kIn ht a X k h c c')) fun c => Adj h c ∧ Adj c k
      have inv : ∀ c, ∃ t : Fin 2, Adj h c ∧ Adj c k → c.val = nb_v h.val t ∧ (k.val = nn_v h.val t 0 ∨ k.val = nn_v h.val t 1) := by
        intro c; by_cases e : Adj h c; swap; /-> c : Q;  e : ¬Adj h c -/ · exact ⟨0, fun x => absurd x.1 e⟩
        --> c : Q;  e : Adj h c
        --> ⊢ ∃ t, Adj h c ∧ Adj c k → ZMod.val c = nb_v (ZMod.val h) ↑t ∧ (ZMod.val k = nn_v (ZMod.val h) (↑t) 0 ∨ ZMod.val k = nn_v (ZMod.val h) (↑t) 1)
        obtain ⟨s, rfl⟩ := adj_iff.1 e
        --> s : Fin 2;  e : Adj h (h + st s)
        --> ⊢ ∃ t, Adj h (h + st s) ∧ Adj (h + st s) k → ZMod.val (h + st s) = nb_v (ZMod.val h) ↑t ∧ …
        refine ⟨s, fun x => ⟨nb_val _ _, ?_⟩⟩
        --> x : Adj h (h + st s) ∧ Adj (h + st s) k
        --> ⊢ ZMod.val k = nn_v (ZMod.val h) (↑s) 0 ∨ ZMod.val k = nn_v (ZMod.val h) (↑s) 1
        obtain ⟨t, rfl⟩ := adj_iff.1 x.2
        --> t : Fin 2;  x : Adj h (h + st s) ∧ Adj (h + st s) (h + st s + st t)
        --> ⊢ ZMod.val (h + st s + st t) = nn_v (ZMod.val h) (↑s) 0 ∨ ZMod.val (h + st s + st t) = nn_v (ZMod.val h) (↑s) 1
        rw [nn_val]; fin_cases t; /-> x : Adj h (h + st s) ∧ Adj (h + st s) (h + st s + st ((fun i => i) ⟨0, ⋯⟩))  ⊢ nn_v (ZMod.val h) ↑s ↑((fun i => i) ⟨0, ⋯⟩) = nn_v (ZMod.val h) (↑s) 0 ∨ nn_v (ZMod.val h) ↑s ↑((fun i => i) ⟨0, ⋯⟩) = nn_v (ZMod.val h) (↑s) 1 -/ exacts [.inl rfl, .inr rfl]
      choose t H using inv
      --> t : Q → Fin 2
      --> H : ∀ (c : Q), Adj h c ∧ Adj c k → ZMod.val c = nb_v (ZMod.val h) ↑(t c) ∧ (ZMod.val k = nn_v (ZMod.val h) (↑(t c)) 0 ∨ ZMod.val k = nn_v (ZMod.val h) (↑(t c)) 1)
      refine PD.of_psd (f_first F _ h.val_lt _ k.val_lt) (fun c => t c) (fun c _ => (t c).2) fun c e hc he => ?_
      --> c e : Q;  hc : Adj h c ∧ Adj c k;  he : Adj h e ∧ Adj e k  ⊢ (long)
      have eI : ∀ h k c e, kIn ht a X h k c e = kIn_v h.val k.val c.val e.val := fun h k c e => by
        --> H : ∀ (c : Q), Adj h✝ c ∧ Adj c k✝ → ZMod.val c = nb_v (ZMod.val h✝) ↑(t c) ∧ (ZMod.val k✝ = nn_v (ZMod.val h✝) (↑(t c)) 0 ∨ ZMod.val k✝ = nn_v (ZMod.val h✝) (↑(t c)) 1)
        --> hc : Adj h✝ c✝ ∧ Adj c✝ k✝;  he : Adj h✝ e✝ ∧ Adj e✝ k✝
        --> ⊢ kIn ht a X h k c e = kIn_v (ZMod.val h) (ZMod.val k) (ZMod.val c) (ZMod.val e)
        simp only [kIn, kIn_v, eq_val, hv, X, a, sum_range]
      have two : ∀ a : Q, (a + 2).val = nn_v a.val 0 0 := fun a => by rw [← one_add_one_eq_two, ← add_assoc, up, up, nn_fold]
      rw [if_pos ⟨(H c hc).2, (H e he).2⟩, ← (H c hc).1, ← (H e he).1]
      --> ⊢ Kf (fun a => V_v (ZMod.val a)) hopping c e - level_v * dl c e + … * dl c e - (kIn ht a X h k c e + kIn ht a X k h c e) = kFirst_v (ZMod.val h) (ZMod.val k) (ZMod.val c) (ZMod.val e)
      simp only [kFirst_v, eI, Kf, dl_eq, eq_val, two, hop_eq]; split_ifs <;> ring)
    (fun m hm h k par => by
      --> m : ℕ;  hm : m < 4 * k_v + 1;  h k : Q;  par : (ZMod.val h + ZMod.val k + (m + 1)) % 2 = 0
      --> ⊢ PD (kLevel ht a X (m + 1) h k) fun p => Adj h (ht p.1) ∧ Adj k (ht p.2)
      obtain ⟨lv, m00, m11⟩ := f_levels F
      --> lv : ∀ m < 4 * k_v + 2, m = 0 ∨ m0_v + 1 < m ∧ m + 1 < m1_v ∨ ∀ h < H_v, ∀ k < H_v, (h + k + m) % 2 ≠ 0 ∨ psd (ed_v h * ed_v k) fun y z => kLevel_v m h k (ex_v h (y / ed_v k)) (ex_v k (y % ed_v k)) (ex_v h (z / ed_v k)) (ex_v k (z % ed_v k))
      --> m00 : 0 < m0_v;  m11 : m1_v < 4 * k_v + 2
      have base : ∀ m, 0 < m → m < 4 * k_v + 2 → ¬(m0_v + 1 < m ∧ m + 1 < m1_v) → (h.val + k.val + m) % 2 = 0 →
          PD (kLevel ht a X m h k) fun p => Adj h (ht p.1) ∧ Adj k (ht p.2) := by
        intro m a1 a2 a3 a4
        --> hm : m✝ < 4 * k_v + 1;  par : (ZMod.val h + ZMod.val k + (m✝ + 1)) % 2 = 0;  a1 : 0 < m
        --> a2 : m < 4 * k_v + 2;  a3 : ¬(m0_v + 1 < m ∧ m + 1 < m1_v)
        --> a4 : (ZMod.val h + ZMod.val k + m) % 2 = 0
        have pl : ∀ {h : Q} {i}, Adj h (ht i) → place_v h.val i < ed_v h.val ∧ ex_v h.val (place_v h.val i) = i := fun {h i} e => by
          --> par : (ZMod.val h✝ + ZMod.val k + (m✝ + 1)) % 2 = 0;  a4 : (ZMod.val h✝ + ZMod.val k + m) % 2 = 0
          --> i : Fin d_v;  e : Adj h (ht i)
          --> ⊢ place_v (ZMod.val h) ↑i < ed_v (ZMod.val h) ∧ ex_v (ZMod.val h) (place_v (ZMod.val h) ↑i) = ↑i
          obtain ⟨t, t2, e⟩ := near e
          --> t : ℕ;  t2 : t < 2;  e : ht_v ↑i = nb_v (ZMod.val h) t
          exact (f_place F _ h.val_lt t t2 i i.2).resolve_left fun n => n e
        refine PD.of_psd (((((lv m a2).resolve_left (by omega)).resolve_left a3) _ h.val_lt _ k.val_lt).resolve_left fun n => n a4)
          (fun p => place_v k.val p.2 + place_v h.val p.1 * ed_v k.val) (fun p hp => ?_) fun p q hp hq => ?_
        --> p : Fin d_v × Fin d_v;  hp : Adj h (ht p.1) ∧ Adj k (ht p.2)
        --> ⊢ place_v (ZMod.val k) ↑p.2 + place_v (ZMod.val h) ↑p.1 * ed_v (ZMod.val k) < ed_v (ZMod.val h) * ed_v (ZMod.val k)
        · nlinarith only [(pl hp.1).1, (pl hp.2).1]
        --> p q : Fin d_v × Fin d_v;  hp : Adj h (ht p.1) ∧ Adj k (ht p.2);  hq : Adj h (ht q.1) ∧ Adj k (ht q.2)
        --> ⊢ (long)
        · have eY : ∀ m h k p q, kY ht a X m h k p q = kY_v m h.val k.val p.1 p.2 q.1 q.2 := fun m h k p q => by
            --> hm : m✝¹ < 4 * k_v + 1;  par : (ZMod.val h✝ + ZMod.val k✝ + (m✝¹ + 1)) % 2 = 0;  a1 : 0 < m✝
            --> a2 : m✝ < 4 * k_v + 2;  a3 : ¬(m0_v + 1 < m✝ ∧ m✝ + 1 < m1_v)
            --> a4 : (ZMod.val h✝ + ZMod.val k✝ + m✝) % 2 = 0;  hp : Adj h✝ (ht p✝.1) ∧ Adj k✝ (ht p✝.2)
            --> hq : Adj h✝ (ht q✝.1) ∧ Adj k✝ (ht q✝.2)
            --> ⊢ kY ht a X m h k p q = kY_v m (ZMod.val h) (ZMod.val k) ↑p.1 ↑p.2 ↑q.1 ↑q.2
            simp only [kY, kY_v, eq_val, hv, X, a, sum_range]
          simp only [Nat.add_mul_div_right _ _ (Nat.zero_lt_of_lt (pl hp.2).1), Nat.add_mul_mod_self_right,
            Nat.div_eq_of_lt (pl hp.2).1, Nat.div_eq_of_lt (pl hq.2).1, Nat.mod_eq_of_lt (pl hp.2).1, Nat.mod_eq_of_lt (pl hq.2).1,
            zero_add, (pl hp.1).2, (pl hp.2).2, (pl hq.1).2, (pl hq.2).2, kLevel, kLevel_v, eX, eY, Prod.fst_swap, Prod.snd_swap]
      by_cases mid : m0_v + 1 < m + 1 ∧ m + 1 + 1 < m1_v; swap; /-> mid : ¬(m0_v + 1 < m + 1 ∧ m + 1 + 1 < m1_v) -/ · exact base _ (by omega) (by omega) mid par
      --> mid : m0_v + 1 < m + 1 ∧ m + 1 + 1 < m1_v
      generalize m + 1 = m at *
      --> hm : m✝ < 4 * k_v + 1;  par : (ZMod.val h + ZMod.val k + m) % 2 = 0
      --> mid : m0_v + 1 < m ∧ m + 1 < m1_v
      --> ⊢ PD (kLevel ht a X m h k) fun p => Adj h (ht p.1) ∧ Adj k (ht p.2)
      obtain ⟨lo, l1, l2, l3⟩ : ∃ lo, m0_v ≤ lo ∧ lo ≤ m0_v + 1 ∧ lo % 2 = m % 2 := ⟨m0_v + (m0_v + m) % 2, by omega⟩
      obtain ⟨hi, u1, u2, u3⟩ : ∃ hi, m1_v ≤ hi + 1 ∧ hi ≤ m1_v ∧ hi % 2 = m % 2 := ⟨m1_v - (m1_v + m) % 2, by omega⟩
      obtain ⟨u, w, u0, w0, one, e⟩ := Icc_subset_segment (𝕜 := ℝ)
        (show (m : ℝ) ∈ Set.Icc (lo : ℝ) hi from ⟨Nat.cast_le.2 (by omega), Nat.cast_le.2 (by omega)⟩)
      --> u w : ℝ;  u0 : 0 ≤ u;  w0 : 0 ≤ w;  one : u + w = 1;  e : u • ↑lo + w • ↑hi = ↑m
      refine (((base lo (by omega) (by omega) (by omega) (by omega)).smul u0).add
        ((base hi (by omega) (by omega) (by omega) (by omega)).smul w0)).pull id (fun _ h => h) fun p q _ _ =>
        kLevel_mix ht a X (fun s hs k i j p q => ?_) h k p q
      --> base : ∀ (m : ℕ), 0 < m → m < 4 * k_v + 2 → ¬(m0_v + 1 < m ∧ m + 1 < m1_v) → (ZMod.val h + ZMod.val k✝ + m) % 2 = 0 → PD (kLevel ht a X m h k✝) fun p => Adj h (ht p.1) ∧ Adj k✝ (ht p.2)
      --> par : (ZMod.val h + ZMod.val k✝ + m) % 2 = 0;  p✝ q✝ : Fin d_v × Fin d_v
      --> x✝¹ : Adj h (ht p✝.1) ∧ Adj k✝ (ht p✝.2);  x✝ : Adj h (ht q✝.1) ∧ Adj k✝ (ht q✝.2);  s : ℕ
      --> hs : s ≤ 1;  i j p q : Fin d_v
      --> ⊢ X (m + s) k i j p q = u * X (lo + s) k i j p q + w * X (hi + s) k i j p q
      simp only [X, X_v, show (lo + s) % 2 = (m + s) % 2 by omega, show (hi + s) % 2 = (m + s) % 2 by omega]
      rw [if_pos (by omega), if_pos (by omega), if_pos (by omega)]; push_cast
      --> ⊢ Xa_v ((m + s) % 2) (ZMod.val k) ↑i ↑j ↑p ↑q + (↑m + ↑s) * Xb_v ((m + s) % 2) (ZMod.val k) ↑i ↑j ↑p ↑q = u * (Xa_v ((m + s) % 2) (ZMod.val k) ↑i ↑j ↑p ↑q + (↑lo + ↑s) * Xb_v ((m + s) % 2) (ZMod.val k) ↑i ↑j ↑p ↑q) + w * (Xa_v ((m + s) % 2) (ZMod.val k) ↑i ↑j ↑p ↑q + (↑hi + ↑s) * Xb_v ((m + s) % 2) (ZMod.val k) ↑i ↑j ↑p ↑q)
      rw [← e, eq_sub_of_add_eq one, smul_eq_mul, smul_eq_mul]; /-> ⊢ … + ((1 - w) * ↑lo + w * ↑hi + ↑s) * … = (1 - w) * … + … -/ ring)
    (by
      --> ⊢ PD (kEnd ht a X (4 * k_v + 1 + 1) penalty_v fun p => chi_v (ZMod.val p.1) ↑p.2.1 ↑p.2.2) fun p => Adj p.1 (ht p.2.1) ∧ Adj p.1 (ht p.2.2)
      have pl := fun (p : Q × Fin d_v × Fin d_v) (h : Adj p.1 (ht p.2.1) ∧ Adj p.1 (ht p.2.2)) =>
        ((f_lastPlace F _ p.1.val_lt _ (near h.1).choose_spec.1 _ (near h.2).choose_spec.1 _ p.2.1.2 _ p.2.2.2).resolve_left
          fun n => n (near h.1).choose_spec.2).resolve_left fun n => n (near h.2).choose_spec.2
      --> pl : ∀ (p : Q × Fin d_v × Fin d_v), Adj p.1 (ht p.2.1) ∧ Adj p.1 (ht p.2.2) → lastPlace_v (ZMod.val p.1) ↑p.2.1 ↑p.2.2 < lastSize_v ∧ last_v (lastPlace_v (ZMod.val p.1) ↑p.2.1 ↑p.2.2) 0 = ZMod.val p.1 ∧ last_v (lastPlace_v (ZMod.val p.1) ↑p.2.1 ↑p.2.2) 1 = ↑p.2.1 ∧ last_v (lastPlace_v (ZMod.val p.1) ↑p.2.1 ↑p.2.2) 2 = ↑p.2.2
      refine PD.of_psd (f_last F) (fun p => lastPlace_v p.1.val p.2.1 p.2.2) (fun p hp => (pl p hp).1) fun p q hp hq => ?_
      --> p q : Q × Fin d_v × Fin d_v;  hp : Adj p.1 (ht p.2.1) ∧ Adj p.1 (ht p.2.2)
      --> hq : Adj q.1 (ht q.2.1) ∧ Adj q.1 (ht q.2.2)  ⊢ (long)
      simp only [kEnd, kEnd_v, constraint_v, (pl p hp).2, (pl q hq).2, eX, Sch.row, eq_val, hv, a, sum_range, Fin.val_inj,
        Prod.fst_swap, Prod.snd_swap])
  --> χ : (List Q → ℝ) → ℝ
  --> lin : ∀ (s t : ℝ) (ψ φ : List Q → ℝ), (χ fun w => s * ψ w + t * φ w) = s * χ ψ + t * χ φ
  --> z : (∀ (p : Q × Fin d_v × Fin d_v), chi_v (ZMod.val p.1) ↑p.2.1 ↑p.2.2 = 0) → ∀ (ψ : List Q → ℝ), χ ψ = 0
  --> g : ∀ (ψ : List Q → ℝ), Good Adj ψ → χ ψ = 0 → level_v * ip (4 * k_v + 1 + 2 + 1) ψ ψ ≤ loc (Kf (fun a => V_v (ZMod.val a)) hopping) (4 * k_v + 1 + 2) ψ ψ
  exact ⟨χ, lin, fun h => z fun p => if_pos h, g⟩

omit F in
lemma Vt_eq (g w : ℕ) : Vt_v g w = Vt mass ell_v (g + 2 * (2 * R_v * w - 3 * R_v)) := by
  rw [Vt_nat, Vt_v, mu_eq]; push_cast; /-> ⊢ ((ell_v + (↑((g + 1) / 2) + 2 * ↑R_v * ↑w - 3 * ↑R_v)) ^ 2 - 2 * mass * (↑((g + 1) / 2) + 2 * ↑R_v * ↑w - 3 * ↑R_v) * if g % 2 = 0 then 1 else -1) = (ell_v + (↑((g + 1) / 2) + (2 * ↑R_v * ↑w - 3 * ↑R_v))) ^ 2 - 2 * mass * (↑((g + 1) / 2) + (2 * ↑R_v * ↑w - 3 * ↑R_v)) * if g % 2 = 0 then 1 else -1 -/ simp only [add_sub_assoc]

theorem bounds : Lower ell_v low_v ∧ Upper ell_v up_v := by
  obtain ⟨φ, good, supp, T⟩ := state F
  --> φ : List Q → ℝ;  good : Good Adj φ
  --> supp : ∀ (a : Q) (w : List Q), (∀ (s : Fin 2), Am a s = 0) → φ (a :: w) = 0
  --> T : Trial (Kf (fun a => V_v (ZMod.val a) - energy_v) hopping) Adj φ k_v eta_v rho_v
  have hH : H_v = 4 * R_v := rfl
  constructor
  --> ⊢ Lower ell_v low_v
  · refine lower_of_ring (V := fun a : Q => V_v a.val - low_v) (q := k_v) (four F) hop_nonneg (2 * R_v) (fun k => sub_le_sub_right ?_ _) ?_
    swap
    --> ⊢ RingPos (Kf (fun a => V_v (ZMod.val a) - low_v) hopping) Adj (4 * k_v + 3)
    · rcases f_temple F with h | h
      --> h : direct_v = 1
      · rw [low_v, if_pos h]; /-> ⊢ RingPos (Kf (fun a => V_v (ZMod.val a) - level_v) hopping) Adj (4 * k_v + 3) -/ exact ring_direct (gap F) h
      --> h : energy_v < level_v ∧ eta_v ≤ 0.5 * (level_v - energy_v) ∧ rho_v ≤ 5e-3 * (level_v - energy_v) ^ 2 ∧ eta_v < energy_v - low_v ∧ rho_v ≤ (energy_v - low_v - eta_v) * (0.99 * (level_v - energy_v))
      · exact ring_temple (gap F) good T h
    --> k : ℤ  ⊢ V_v (ZMod.val (2 * ↑R_v + ↑k)) ≤ Vt mass ell_v k
    obtain ⟨j, hj⟩ := (ZMod.intCast_eq_intCast_iff_dvd_sub ((2 * R_v + k : Q).val) (2 * R_v + k) H_v).1 (by simp)
    --> j : ℤ;  hj : 2 * ↑R_v + k - ↑(ZMod.val (2 * ↑R_v + ↑k)) = ↑H_v * j
    have lt := (2 * R_v + k : Q).val_lt
    --> lt : ZMod.val (2 * ↑R_v + ↑k) < H_v
    generalize (2 * R_v + k : Q).val = g at *
    --> g : ℕ;  hj : 2 * ↑R_v + k - ↑g = ↑H_v * j;  lt : g < H_v  ⊢ V_v g ≤ Vt mass ell_v k
    obtain rfl : k = g + 2 * (2 * R_v * (j + 1) - 3 * R_v) := by rw [hH] at hj; push_cast at hj; /-> hj : 2 * ↑R_v + k - ↑g = 4 * ↑R_v * j -/ linarith
    --> ⊢ V_v g ≤ Vt mass ell_v (↑g + 2 * (2 * ↑R_v * (j + 1) - 3 * ↑R_v))
    have size := (f_size F).2
    --> size : |ell_v| + |mu| ≤ ↑R_v
    rw [mu_eq] at size
    --> size : |ell_v| + |mass| ≤ ↑R_v
    have f0 := Nat.cast_nonneg (α := ℝ) ((g + 1) / 2)
    --> f0 : 0 ≤ ↑((g + 1) / 2)
    have f1 : (((g + 1) / 2 : ℕ) : ℝ) ≤ 2 * R_v := by exact_mod_cast (by omega : (g + 1) / 2 ≤ 2 * R_v)
    have R0 := Nat.cast_nonneg (α := ℝ) R_v
    --> R0 : 0 ≤ ↑R_v
    have c : |ell_v - mass * if g % 2 = 0 then 1 else -1| ≤ R_v := (abs_sub _ _).trans (by split_ifs <;> simpa)
    obtain ⟨c1, c2⟩ := abs_le.1 c
    --> c1 : -↑R_v ≤ ell_v - mass * if g % 2 = 0 then 1 else -1
    --> c2 : (ell_v - mass * if g % 2 = 0 then 1 else -1) ≤ ↑R_v
    rw [V_v, min_le_iff, min_le_iff]
    --> ⊢ Vt_v g 1 ≤ … ∨ Vt_v g 0 ≤ Vt mass ell_v (↑g + 2 * (2 * ↑R_v * (j + 1) - 3 * ↑R_v)) ∨ Vt_v g 2 ≤ Vt mass ell_v (↑g + 2 * (2 * ↑R_v * (j + 1) - 3 * ↑R_v))
    obtain h | rfl | h := lt_trichotomy j 0
    --> h : j < 0
    · refine .inr (.inl ?_)
      --> ⊢ Vt_v g 0 ≤ Vt mass ell_v (↑g + 2 * (2 * ↑R_v * (j + 1) - 3 * ↑R_v))
      have p : (0 : ℝ) ≤ R_v * (-j - 1) := mul_nonneg R0 (by exact_mod_cast (by omega : 0 ≤ -j - 1))
      simp only [Vt_eq, Vt_nat]; push_cast
      --> ⊢ ((ell_v + (↑((g + 1) / 2) + (2 * ↑R_v * 0 - 3 * ↑R_v))) ^ 2 - 2 * mass * (↑((g + 1) / 2) + (2 * ↑R_v * 0 - 3 * ↑R_v)) * if g % 2 = 0 then 1 else -1) ≤ (ell_v + (↑((g + 1) / 2) + (2 * ↑R_v * (↑j + 1) - 3 * ↑R_v))) ^ 2 - 2 * mass * (↑((g + 1) / 2) + (2 * ↑R_v * (↑j + 1) - 3 * ↑R_v)) * if g % 2 = 0 then 1 else -1
      nlinarith only [mul_nonneg p p, mul_nonneg p (sub_nonneg.2 c2), mul_nonneg p (sub_nonneg.2 f1)]
    --> hj : 2 * ↑R_v + (↑g + 2 * (2 * ↑R_v * (0 + 1) - 3 * ↑R_v)) - ↑g = ↑H_v * 0
    --> ⊢ Vt_v g 1 ≤ Vt mass ell_v (↑g + 2 * (2 * ↑R_v * (0 + 1) - 3 * ↑R_v)) ∨ Vt_v g 0 ≤ Vt mass ell_v (↑g + 2 * (2 * ↑R_v * (0 + 1) - 3 * ↑R_v)) ∨ Vt_v g 2 ≤ Vt mass ell_v (↑g + 2 * (2 * ↑R_v * (0 + 1) - 3 * ↑R_v))
    · exact .inl (by simp [Vt_eq])
    --> h : 0 < j
    · refine .inr (.inr ?_)
      --> ⊢ Vt_v g 2 ≤ Vt mass ell_v (↑g + 2 * (2 * ↑R_v * (j + 1) - 3 * ↑R_v))
      have p : (0 : ℝ) ≤ R_v * (j - 1) := mul_nonneg R0 (by exact_mod_cast (by omega : 0 ≤ j - 1))
      simp only [Vt_eq, Vt_nat]; push_cast
      --> ⊢ ((ell_v + (↑((g + 1) / 2) + (2 * ↑R_v * 2 - 3 * ↑R_v))) ^ 2 - 2 * mass * (↑((g + 1) / 2) + (2 * ↑R_v * 2 - 3 * ↑R_v)) * if g % 2 = 0 then 1 else -1) ≤ (ell_v + (↑((g + 1) / 2) + (2 * ↑R_v * (↑j + 1) - 3 * ↑R_v))) ^ 2 - 2 * mass * (↑((g + 1) / 2) + (2 * ↑R_v * (↑j + 1) - 3 * ↑R_v)) * if g % 2 = 0 then 1 else -1
      nlinarith only [mul_nonneg p p, mul_nonneg p (sub_nonneg.2 c1), mul_nonneg p f0]
  --> ⊢ Upper ell_v up_v
  · have inside := fun (a : Q) (h : D_v a.val ≠ 0) => (f_dims F _ a.val_lt).2.resolve_left h
    --> inside : ∀ (a : Q), D_v (ZMod.val a) ≠ 0 → 0 < ZMod.val a ∧ ZMod.val a + 1 < H_v ∧ Vt_v (ZMod.val a) 1 ≤ Vt_v (ZMod.val a) 0 ∧ Vt_v (ZMod.val a) 1 ≤ Vt_v (ZMod.val a) 2
    refine upper_of_ring (four F) (fun a : Q => D_v a.val ≠ 0) (fun a => a.val + 2 * (2 * R_v * (1 : ℕ) - 3 * R_v))
      (fun a h => ?_) (fun a s h => ?_) good (fun a w h d => h (supp a w fun s => by ext; simp [Am, mat, d])) (T.neg (f_up F))
    --> a : Q;  h : D_v (ZMod.val a) ≠ 0
    --> ⊢ V_v (ZMod.val a) - up_v = Vt mass ell_v (↑(ZMod.val a) + 2 * (2 * ↑R_v * ↑1 - 3 * ↑R_v)) - up_v
    · rw [← Vt_eq, V_v, min_eq_left (le_min (inside a h).2.2.1 (inside a h).2.2.2)]
    --> a : Q;  s : Fin 2;  h : D_v (ZMod.val a) ≠ 0
    --> ⊢ ↑(ZMod.val (a + st s)) + 2 * (2 * ↑R_v * ↑1 - 3 * ↑R_v) = ↑(ZMod.val a) + 2 * (2 * ↑R_v * ↑1 - 3 * ↑R_v) + st s
    · obtain ⟨a0, a1, -⟩ := inside a h
      --> a0 : 0 < ZMod.val a;  a1 : ZMod.val a + 1 < H_v
      rw [nb_val, nb_v, st]
      --> ⊢ ↑(if ↑s = 0 then (ZMod.val a + 1) % H_v else (ZMod.val a + (H_v - 1)) % H_v) + 2 * (2 * ↑R_v * ↑1 - 3 * ↑R_v) = … + if s = 0 then 1 else -1
      by_cases e : s = 0
      --> e : s = 0
      · rw [if_pos e, if_pos (by simp [e]), Nat.mod_eq_of_lt a1]; /-> ⊢ ↑(ZMod.val a + 1) + 2 * (2 * ↑R_v * ↑1 - 3 * ↑R_v) = ↑(ZMod.val a) + 2 * (2 * ↑R_v * ↑1 - 3 * ↑R_v) + 1 -/ omega
      --> e : ¬s = 0
      · rw [if_neg e, if_neg (by simpa using e), show a.val + (H_v - 1) = a.val - 1 + H_v by omega, Nat.add_mod_right,
          Nat.mod_eq_of_lt (by omega)]; /-> ⊢ ↑(ZMod.val a - 1) + 2 * (2 * ↑R_v * ↑1 - 3 * ↑R_v) = ↑(ZMod.val a) + 2 * (2 * ↑R_v * ↑1 - 3 * ↑R_v) + -1 -/ omega

-- Left out here: 18 repetitive declarations (f_size, f_dims, f_rows, …, f_temple).
end Sch.Sys_v
namespace Sch.Sys_s
open Finset Matrix Numerics

instance : NeZero H_s := ⟨by simp [H_s, R_s]⟩
attribute [local irreducible] R_s half_s k_s d_s m0_s m1_s direct_s lastSize_s

lemma n_eq : 2 * half_s = n_s := rfl

def limbA : Limb := ⟨5, A_slo, A_shi, A_sbase, A_sword, A_sw⟩
def limbAC : Limb := ⟨5, AC_slo, AC_shi, AC_sbase, AC_sword, AC_sw⟩
def limbB : Limb := ⟨5, B_slo, B_shi, B_sbase, B_sword, B_sw⟩
def limbRC : Limb := ⟨1, RC_slo, RC_shi, RC_sbase, RC_sword, RC_sw⟩
def limbY1 : Limb := ⟨1, Y1_slo, Y1_shi, Y1_sbase, Y1_sword, Y1_sw⟩
lemma dot_AA (r q : ℕ) : AA_sdot r q = ∑ l ∈ range n_s, A_sval r l * A_sval q l :=
  limbA.dot_eq limbA half_s r q
lemma dot_BA (r q : ℕ) : BA_sdot r q = ∑ l ∈ range n_s, B_sval r l * A_sval q l :=
  limbB.dot_eq limbA half_s r q
lemma dot_ACA (r q : ℕ) : ACA_sdot r q = ∑ l ∈ range n_s, AC_sval r l * A_sval q l :=
  limbAC.dot_eq limbA half_s r q
lemma dot_RCRC (r q : ℕ) : RCRC_sdot r q = ∑ l ∈ range n_s, RC_sval r l * RC_sval q l :=
  limbRC.dot_eq limbRC half_s r q
lemma dot_RCY (r q : ℕ) : RCY_sdot r q = ∑ l ∈ range n_s, RC_sval r l * Y1_sval q l :=
  limbRC.dot_eq limbY1 half_s r q
lemma dot_YY1 (r q : ℕ) : YY1_sdot r q = ∑ l ∈ range n_s, Y1_sval r l * Y1_sval q l :=
  limbY1.dot_eq limbY1 half_s r q
attribute [local irreducible] A_sval AC_sval B_sval RC_sval Y1_sval AA_sdot BA_sdot ACA_sdot RCRC_sdot RCY_sdot YY1_sdot

abbrev Q := ZMod H_s

lemma eq_val {a b : Q} : a = b ↔ a.val = b.val := (ZMod.val_injective _).eq_iff.symm
lemma sumQ (f : ℕ → ℝ) : ∑ g ∈ range H_s, f g = ∑ a : Q, f a.val := …  -- left out, as it's much like another proof
lemma nb_val (a : Q) (s : Fin 2) : (a + st s).val = nb_s a.val s := by
  have : ((H_s - 1 : ℕ) : Q) = -1 := by rw [Nat.cast_sub NeZero.one_le]; simp
  unfold nb_s st
  by_cases h : s = 0
  · rw [if_pos h, if_pos (by simp [h]), ← ZMod.val_natCast]; simp
  · rw [if_neg h, if_neg (by simpa using h), ← ZMod.val_natCast, Nat.cast_add, this]; simp
lemma nn_fold (g t u : ℕ) : nb_s (nb_s g t) u = nn_s g t u := rfl
lemma nn_val (a : Q) (s t : Fin 2) : (a + st s + st t).val = nn_s a.val s t := by rw [nb_val, nb_val, nn_fold]
lemma parity (a : Q) (s : Fin 2) : (a.val + (a + st s).val) % 2 = 1 := by
  have h : H_s = 4 * R_s := rfl
  have := NeZero.pos H_s
  have e := fun x => Nat.mod_mod_of_dvd x (show 2 ∣ H_s by omega)
  rw [nb_val, nb_s]; split_ifs
  · have := e (a.val + 1); omega
  · have := e (a.val + (H_s - 1)); omega

def Am (a : Q) (s : Fin 2) := mat n_s (D_s a.val) fun i j => A_sval (row1_s a.val s i) j
def Bm (a : Q) (s : Fin 2) := mat n_s (D_s a.val) fun i j => B_sval (row1_s a.val s i) j
def Ym (a : Q) (s t : Fin 2) := mat n_s (D_s a.val) fun i j => Y1_sval (row2_s a.val s t i) j
def Rm := rm Am Bm (fun a : Q => V_s a.val) hopping fun a => ep_s (a.val % 2)

/-- `Y` is within `e` of the products of `2 m` tensors, whose norms are at most `b`. -/
def Appr (m : ℕ) (Y : ℕ → ℕ → ℕ → ℕ → ℝ) (e b : ℝ) : Prop := ∀ a : Q, a.val % 2 = 0 → ∀ w < 4 ^ m,
  fn (Wd Am m a w) ≤ b ∧ fn (Wd Am m a w - mat n_s (D_s a.val) (Y a.val w)) ≤ e

lemma en_val (m : ℕ) (a : Q) (w : ℕ) : (enq m a w).val = en_s m a.val w := by
  induction m generalizing w with
  | zero => rw [en_s]; simp [enq]
  | succ m ih => rw [en_s, enq, nn_val, ih]; simp [bit]

variable (F : Facts)
include F

lemma four : (4 : Q) ≠ 0 := fun h => by
  have := Nat.le_of_dvd (by norm_num) ((ZMod.natCast_eq_zero_iff 4 H_s).1 (by simpa using h))
  have := (f_size F).1
  unfold H_s at *; omega

lemma D_le (a : Q) : D_s a.val ≤ n_s := (f_dims F _ a.val_lt).1
lemma D_nn (a : Q) (s t : Fin 2) : D_s (nn_s a.val s t) ≤ n_s := by rw [← nn_val]; /-> ⊢ D_s (ZMod.val (a + st s + st t)) ≤ n_s -/ exact D_le F _

lemma sA (a : Q) (s : Fin 2) : Am (a + st s) s.rev = (Am a s)ᵀ := by
  have key : ∀ (a : Q) (s : Fin 2) (i j : Fin n_s), i.val < D_s a.val → Am (a + st s) s.rev j i = Am a s i j := fun a s i j h => by
    --> i j : Fin n_s;  h : ↑i < D_s (ZMod.val a)  ⊢ Am (a + st s) s.rev j i = Am a s i j
    simpa only [Am, mat, of_apply, nb_val, rev_val, if_pos h] using
      (f_symA F i i.2 _ a.val_lt).resolve_left (by omega) s s.2 j j.2
  ext j i
  --> j i : Fin n_s  ⊢ Am (a + st s) s.rev j i = (Am a s)ᵀ j i
  by_cases h : i.val < D_s a.val; /-> h : ↑i < D_s (ZMod.val a) -/ · exact key a s i j h
  --> h : ¬↑i < D_s (ZMod.val a)
  by_cases h' : j.val < D_s (a + st s).val
  --> h' : ↑j < D_s (ZMod.val (a + st s))
  · rw [← key _ _ _ _ h', back, Fin.rev_rev, transpose_apply]
  --> h' : ¬↑j < D_s (ZMod.val (a + st s))
  · simp only [Am, mat, transpose_apply, of_apply, if_neg h, if_neg h']

lemma sB (a : Q) (s : Fin 2) : Bm (a + st s) s.rev = -(Bm a s)ᵀ := …  -- left out, as it's much like another proof

lemma half_table (f : ℕ → ℕ → ℕ → ℕ → ℕ → ℝ) (T : ℕ → ℕ → ℕ → ℝ) (dot : ℕ → ℕ → ℝ) (sy : ∀ r q, dot r q = dot q r)
    (hf : ∀ g t u i j, f g t u i j = dot (row1_s g t i) (row1_s (nn_s g t u) (1 - u) j))
    (hT : ∀ r b j, T r b j = if b = 0 then (if j < D_s (nn_s (gh_s r) 0 0) then f (gh_s r) 0 0 (r - ro_s (gh_s r)) j else 0) else
      if j ≤ r - ro_s (gh_s r) then f (gh_s r) 0 1 (r - ro_s (gh_s r)) j else
        if j ≤ D_s (gh_s r) then f (gh_s r) 1 0 (r - ro_s (gh_s r)) (j - 1) else 0)
    (a : Q) {t u i j : ℕ} (ht : t < 2) (hu : u < 2) (hi : i < D_s a.val) (hj : j < D_s (nn_s a.val t u)) :
    (if t = 0 then (if u = 0 then T (ro_s a.val + i) 0 j else T (ro_s a.val + max i j) 1 (min i j)) else
      if u = 0 then T (ro_s a.val + min i j) 1 (max i j + 1) else T (ro_s (nn_s a.val t u) + j) 0 i) = f a.val t u i j := by
  have R := f_rows F _ a.val_lt
  --> R : ∀ i < D_s (ZMod.val a), gh_s (ro_s (ZMod.val a) + i) = ZMod.val a
  have n01 : nn_s a.val 0 1 = a.val := by simpa [st] using (nn_val a 0 1).symm
  have n10 : nn_s a.val 1 0 = a.val := by simpa [st] using (nn_val a 1 0).symm
  have n11 : nn_s a.val 1 1 = (a + st 1 + st 1).val := (nn_val a 1 1).symm
  have n00 : nn_s (a + st 1 + st 1).val 0 0 = a.val := by simpa [st] using (nn_val (a + st 1 + st 1) 0 0).symm
  interval_cases t <;> interval_cases u
  --> ht hu : 0 < 2;  hj : j < D_s (nn_s (ZMod.val a) 0 0)
  --> ⊢ (if 0 = 0 then if 0 = 0 then T (ro_s (ZMod.val a) + i) 0 j else … else if 0 = 0 then … else T (ro_s (nn_s (ZMod.val a) 0 0) + j) 0 i) = f (ZMod.val a) 0 0 i j
  · simp [hT, R i hi, hj]
  --> ht : 0 < 2;  hu : 1 < 2;  hj : j < D_s (nn_s (ZMod.val a) 0 1)
  --> ⊢ (if 0 = 0 then if 1 = 0 then T (ro_s (ZMod.val a) + i) 0 j else … else if 1 = 0 then … else T (ro_s (nn_s (ZMod.val a) 0 1) + j) 0 i) = f (ZMod.val a) 0 1 i j
  · rw [n01] at hj
    --> hj : j < D_s (ZMod.val a)
    rcases le_total i j with h | h <;> simp [hT, R i hi, R j hj, h]
    --> h : i ≤ j  ⊢ f (ZMod.val a) 0 1 j i = f (ZMod.val a) 0 1 i j
    simp only [hf, n01]; /-> ⊢ dot (row1_s (ZMod.val a) 0 j) (row1_s (ZMod.val a) (1 - 1) i) = dot (row1_s (ZMod.val a) 0 i) (row1_s (ZMod.val a) (1 - 1) j) -/ exact sy _ _
  --> ht : 1 < 2;  hu : 0 < 2;  hj : j < D_s (nn_s (ZMod.val a) 1 0)
  --> ⊢ (if 1 = 0 then if 0 = 0 then T (ro_s (ZMod.val a) + i) 0 j else … else if 0 = 0 then … else T (ro_s (nn_s (ZMod.val a) 1 0) + j) 0 i) = f (ZMod.val a) 1 0 i j
  · rw [n10] at hj
    --> hj : j < D_s (ZMod.val a)
    rcases le_total i j with h | h <;> simp [hT, R i hi, R j hj, h, hi, hj, not_lt.2 h]
    --> h : j ≤ i  ⊢ f (ZMod.val a) 1 0 j i = f (ZMod.val a) 1 0 i j
    simp only [hf, n10]; /-> ⊢ dot (row1_s (ZMod.val a) 1 j) (row1_s (ZMod.val a) (1 - 0) i) = dot (row1_s (ZMod.val a) 1 i) (row1_s (ZMod.val a) (1 - 0) j) -/ exact sy _ _
  --> ht hu : 1 < 2;  hj : j < D_s (nn_s (ZMod.val a) 1 1)
  --> ⊢ (if 1 = 0 then if 1 = 0 then T (ro_s (ZMod.val a) + i) 0 j else … else if 1 = 0 then … else T (ro_s (nn_s (ZMod.val a) 1 1) + j) 0 i) = f (ZMod.val a) 1 1 i j
  · rw [n11] at hj
    --> hj : j < D_s (ZMod.val (a + st 1 + st 1))
    simp [hT, n11, f_rows F _ (ZMod.val_lt _) j hj, n00, hi, hf]; /-> ⊢ dot (row1_s (ZMod.val (a + st 1 + st 1)) 0 j) (row1_s (ZMod.val a) 1 i) = dot (row1_s (ZMod.val a) 1 i) (row1_s (ZMod.val (a + st 1 + st 1)) 0 j) -/ exact sy _ _

lemma hP (a : Q) (s t : Fin 2) : Pm Am a s t = mat n_s (D_s a.val) fun i j => if j < D_s (nn_s a.val s t) then P_s a.val s t i j else 0 := by
  rw [Pm, ← transpose_transpose (Am (a + st s) t), ← sA F, Am, Am, mat_mul, nn_val, rev_val]
  --> ⊢ (mat n_s (D_s (ZMod.val a)) fun i j => if j < D_s (nn_s (ZMod.val a) ↑s ↑t) then ∑ l ∈ range n_s, A_sval (row1_s (ZMod.val a) (↑s) i) l * A_sval (row1_s (nn_s (ZMod.val a) ↑s ↑t) (1 - ↑t) j) l else 0) = …
  refine mat_congr fun i hi j => ite_congr rfl (fun hj => ?_) fun _ => rfl
  --> i : ℕ;  hi : i < D_s (ZMod.val a);  j : ℕ;  hj : j < D_s (nn_s (ZMod.val a) ↑s ↑t)
  --> ⊢ … = P_s (ZMod.val a) (↑s) (↑t) i j
  rw [P_s, half_table F Pd_s Pt_s AA_sdot (fun r q => by simp only [dot_AA, mul_comm]) (fun _ _ _ _ _ => by rw [Pd_s])
    (fun _ _ _ => by rw [Pt_s]) a s.2 t.2 hi hj, Pd_s, dot_AA]

lemma hQ (a : Q) (s t : Fin 2) : Bm a s * Am (a + st s) t - Am a s * Bm (a + st s) t =
    mat n_s (D_s a.val) fun i j => if j < D_s (nn_s a.val s t) then Q_s a.val s t i j else 0 := by
  rw [sub_eq_add_neg, ← Matrix.mul_neg, ← transpose_transpose (Am (a + st s) t), ← transpose_transpose (-Bm _ t), transpose_neg,
    ← sA F, ← sB F]
  --> ⊢ Bm a s * (Am (a + st s + st t) t.rev)ᵀ + Am a s * (Bm (a + st s + st t) t.rev)ᵀ = …
  simp only [Am, Bm, mat_mul, mat_add, nn_val, rev_val, ite_add_ite, add_zero]
  --> ⊢ (mat n_s (D_s (ZMod.val a)) fun i j => if j < D_s (nn_s (ZMod.val a) ↑s ↑t) then ∑ l ∈ range n_s, B_sval (row1_s (ZMod.val a) (↑s) i) l * A_sval (row1_s (nn_s (ZMod.val a) ↑s ↑t) (1 - ↑t) j) l + ∑ l ∈ range n_s, A_sval (row1_s (ZMod.val a) (↑s) i) l * B_sval (row1_s (nn_s (ZMod.val a) ↑s ↑t) (1 - ↑t) j) l else 0) = …
  refine mat_congr fun i hi j => ite_congr rfl (fun hj => ?_) fun _ => rfl
  --> i : ℕ;  hi : i < D_s (ZMod.val a);  j : ℕ;  hj : j < D_s (nn_s (ZMod.val a) ↑s ↑t)
  --> ⊢ … = Q_s (ZMod.val a) (↑s) (↑t) i j
  rw [Q_s, half_table F Qd_s Qt_s (fun r q => BA_sdot r q + BA_sdot q r) (fun r q => add_comm _ _) (fun _ _ _ _ _ => by rw [Qd_s])
    (fun _ _ _ => by rw [Qt_s]) a s.2 t.2 hi hj, Qd_s, dot_BA, dot_BA]
  --> ⊢ … = ∑ l ∈ range n_s, B_sval (row1_s (ZMod.val a) (↑s) i) l * A_sval (row1_s (nn_s (ZMod.val a) ↑s ↑t) (1 - ↑t) j) l + ∑ l ∈ range n_s, B_sval (row1_s (nn_s (ZMod.val a) ↑s ↑t) (1 - ↑t) j) l * A_sval (row1_s (ZMod.val a) (↑s) i) l
  simp only [mul_comm]

lemma hR (a : Q) (s t : Fin 2) :
    Rm a s t = mat n_s (D_s a.val) fun i j => if j < D_s (nn_s a.val s t) then res_s (ep_s (a.val % 2)) a.val s t i j else 0 := by
  have : nn_s a.val t s = nn_s a.val s t := by rw [← nn_val, ← nn_val, add_right_comm]
  rw [Rm, rm, hQ F, hP F, hP F, this]
  ext i j
  --> i j : Fin n_s  ⊢ (long)
  simp only [Matrix.add_apply, Matrix.sub_apply, Matrix.smul_apply, apply_ite (fun M : Matrix (Fin n_s) (Fin n_s) ℝ => M i j),
    Matrix.zero_apply, mat, of_apply, res_s, Fin.val_inj, hop_eq, smul_eq_mul, nb_val]
  split_ifs <;> ring

lemma nP (a : Q) (s t : Fin 2) : fn (Pm Am a s t) = normP_s a.val s t := by rw [hP F, fn_cut (D_le F a) (D_nn F a s t), normP_s]
lemma nR (a : Q) (s t : Fin 2) : fn (Rm a s t) = normR_s a.val s t := by rw [hR F, fn_cut (D_le F a) (D_nn F a s t), normR_s]
lemma eP (a : Q) (s t : Fin 2) : fn (Pm Am a s t - Ym a s t) = errorP_s a.val s t := by
  rw [hP F, Ym, mat_sub, fn_mat (D_le F a)]; /-> ⊢ √(∑ i ∈ range (D_s (ZMod.val a)), ∑ j ∈ range n_s, ((if j < D_s (nn_s (ZMod.val a) ↑s ↑t) then P_s (ZMod.val a) (↑s) (↑t) i j else 0) - Y1_sval (row2_s (ZMod.val a) (↑s) (↑t) i) j) ^ 2) = errorP_s (ZMod.val a) ↑s ↑t -/ simp only [errorP_s, Pfull_s]

lemma appr_one : Appr 1 (fun g w i j => Y1_sval (wrow_s g w i) j) error1_s size1_s := …  -- left out, as it's much like another proof

lemma appr_step {m : ℕ} {Y Z : ℕ → ℕ → ℕ → ℕ → ℝ} {e b : ℝ} (h : Appr m Y e b)
    (hZ : ∀ g w i j, Z g w i j = if j < D_s (en_s (m + 1) g w) then
      ∑ l ∈ range n_s, Y g (w / 4) i l * Y1_sval (row2_s (en_s (m + 1) g w) (1 - w % 2) (1 - w / 2 % 2) j) l else 0) :
    Appr (m + 1) Z (e * size1_s + (b + e) * error1_s) (b * size1_s) := by
  intro a ha w hw
  --> a : Q;  ha : ZMod.val a % 2 = 0;  w : ℕ;  hw : w < 4 ^ (m + 1)
  --> ⊢ fn (Wd Am (m + 1) a w) ≤ b * size1_s ∧ fn (Wd Am (m + 1) a w - mat n_s (D_s (ZMod.val a)) (Z (ZMod.val a) w)) ≤ e * size1_s + (b + e) * error1_s
  obtain ⟨h1, h2⟩ := h a ha (w / 4) (by omega)
  --> h1 : fn (Wd Am m a (w / 4)) ≤ b
  --> h2 : fn (Wd Am m a (w / 4) - mat n_s (D_s (ZMod.val a)) (Y (ZMod.val a) (w / 4))) ≤ e
  have := (f_schur F _ (enq (m + 1) a w).val_lt).2.2 _ (bit w).rev.2 _ (bit (w / 2)).rev.2
  --> this : normP_s (ZMod.val (enq (m + 1) a w)) ↑(bit w).rev ↑(bit (w / 2)).rev ≤ size1_s ∧ errorP_s (ZMod.val (enq (m + 1) a w)) ↑(bit w).rev ↑(bit (w / 2)).rev ≤ error1_s
  rw [← nP F, ← eP F] at this
  --> this : fn (Pm Am (enq (m + 1) a w) (bit w).rev (bit (w / 2)).rev) ≤ size1_s ∧ fn (Pm Am (enq (m + 1) a w) (bit w).rev (bit (w / 2)).rev - Ym (enq (m + 1) a w) (bit w).rev (bit (w / 2)).rev) ≤ error1_s
  have e1 : Wd Am (m + 1) a w = Wd Am m a (w / 4) * (Pm Am (enq (m + 1) a w) (bit w).rev (bit (w / 2)).rev)ᵀ := by
    simp only [Wd, enq, Pm, back, sA F, transpose_mul, transpose_transpose]
  rw [e1]
  --> ⊢ fn (Wd Am m a (w / 4) * (Pm Am (enq (m + 1) a w) (bit w).rev (bit (w / 2)).rev)ᵀ) ≤ b * size1_s ∧ fn (Wd Am m a (w / 4) * (Pm Am (enq (m + 1) a w) (bit w).rev (bit (w / 2)).rev)ᵀ - …) ≤ e * size1_s + (b + e) * error1_s
  refine ⟨fn_mul h1 ((fn_tr _).trans_le this.1), le_of_eq_of_le ?_ (mul_near h2 this.1 (by simpa using fn_sub h1 h2) this.2)⟩
  --> ⊢ … = fn (Wd Am m a (w / 4) * (Pm Am (enq (m + 1) a w) (bit w).rev (bit (w / 2)).rev)ᵀ - mat n_s (D_s (ZMod.val a)) (Y (ZMod.val a) (w / 4)) * (Ym (enq (m + 1) a w) (bit w).rev (bit (w / 2)).rev)ᵀ)
  rw [Ym, mat_mul]; /-> ⊢ … = fn (… - mat n_s (D_s (ZMod.val a)) fun i j => if j < D_s (ZMod.val (enq (m + 1) a w)) then ∑ l ∈ range n_s, Y (ZMod.val a) (w / 4) i l * Y1_sval (row2_s (ZMod.val (enq (m + 1) a w)) (↑(bit w).rev) (↑(bit (w / 2)).rev) j) l else 0) -/ simp only [en_val, rev_val, bit, ← hZ]

lemma appr_round {m : ℕ} {Y Z : ℕ → ℕ → ℕ → ℕ → ℝ} {e b : ℝ} (h : Appr m Z e b)
    (hY : ∀ w < 4 ^ m, ∀ g < H_s, g % 2 ≠ 0 ∨ √(∑ i ∈ range (D_s g), ∑ j ∈ range n_s, (Z g w i j - Y g w i j) ^ 2) ≤ error1_s) :
    Appr m Y (e + error1_s) b := by
  intro a ha w hw
  --> a : Q;  ha : ZMod.val a % 2 = 0;  w : ℕ;  hw : w < 4 ^ m
  --> ⊢ fn (Wd Am m a w) ≤ b ∧ fn (Wd Am m a w - mat n_s (D_s (ZMod.val a)) (Y (ZMod.val a) w)) ≤ e + error1_s
  have := (hY w hw _ a.val_lt).resolve_left (by omega)
  --> this : √(∑ i ∈ range (D_s (ZMod.val a)), ∑ j ∈ range n_s, (Z (ZMod.val a) w i j - Y (ZMod.val a) w i j) ^ 2) ≤ error1_s
  rw [← fn_mat (D_le F a), ← mat_sub] at this
  --> this : fn (mat n_s (D_s (ZMod.val a)) (Z (ZMod.val a) w) - mat n_s (D_s (ZMod.val a)) (Y (ZMod.val a) w)) ≤ error1_s
  exact ⟨(h a ha w hw).1, by simpa using fn_add (h a ha w hw).2 this⟩

lemma words : Appr (m_s + 2) longer_s errorL_s sizeL_s ∧ Appr (m_s + 1) shorter_s errorS_s sizeS_s := by
  have y1 := appr_one F
  --> y1 : Appr 1 (fun g w i j => Y1_sval (wrow_s g w i) j) error1_s size1_s
  have z2 : Appr 2 word2_s exact2_s size2_s := appr_step F y1 fun g w i j => by rw [word2_s, dot_YY1]
  exact ⟨z2, y1⟩

lemma tau_le {m m' : ℕ} {Y Y' : ℕ → ℕ → ℕ → ℕ → ℝ} {e b e' b' : ℝ} (h : Appr m Y e b) (h' : Appr m' Y' e' b') (c : ℝ) (a : Q)
    (ha : a.val % 2 = 0) (Z Z' : ℕ → ℕ → ℕ → ℝ) (hZ : ∀ w i j, a.val ≤ en_s m a.val w → Z w i j = Y a.val w i j)
    (hZ' : ∀ w i j, a.val ≤ en_s m' a.val w → Z' w i j = Y' a.val w i j) :
    c * tau Am ZMod.val m m' a ≤ ∑ w ∈ range (4 ^ m), ∑ v ∈ range (4 ^ m'),
      if en_s m a.val w = en_s m' a.val v ∧ a.val ≤ en_s m a.val w then (if a.val = en_s m a.val w then 1 else 2) *
        worst c (∑ i ∈ range (D_s a.val), ∑ j ∈ range n_s, Z w i j * Z' v i j) (e * (b' + e') + b * e') else 0 := by
  simp only [tau, Finset.mul_sum, eq_val, en_val]
  --> ⊢ (∑ x ∈ range (4 ^ m), ∑ i ∈ range (4 ^ m'), c * if en_s m (ZMod.val a) x = en_s m' (ZMod.val a) i ∧ ZMod.val a ≤ en_s m (ZMod.val a) x then (if ZMod.val a = en_s m (ZMod.val a) x then 1 else 2) * ov (Wd Am m a x) (Wd Am m' a i) ^ 2 else 0) ≤ …
  refine sum_le_sum fun w hw => sum_le_sum fun v hv => ?_
  --> w : ℕ;  hw : w ∈ range (4 ^ m);  v : ℕ;  hv : v ∈ range (4 ^ m')
  --> ⊢ (c * if … then … * ov (Wd Am m a w) (Wd Am m' a v) ^ 2 else 0) ≤ if en_s m (ZMod.val a) w = en_s m' (ZMod.val a) v ∧ ZMod.val a ≤ en_s m (ZMod.val a) w then (if ZMod.val a = en_s m (ZMod.val a) w then 1 else 2) * … else 0
  by_cases p : en_s m a.val w = en_s m' a.val v ∧ a.val ≤ en_s m a.val w
  --> p : en_s m (ZMod.val a) w = en_s m' (ZMod.val a) v ∧ ZMod.val a ≤ en_s m (ZMod.val a) w
  · have := worst_ge (h a ha w (mem_range.1 hw)) (h' a ha v (mem_range.1 hv)) c
    --> this : c * ov (Wd Am m a w) (Wd Am m' a v) ^ 2 ≤ worst c (ov (mat n_s (D_s (ZMod.val a)) (Y (ZMod.val a) w)) (mat n_s (D_s (ZMod.val a)) (Y' (ZMod.val a) v))) (e * (b' + e') + b * e')
    rw [ov_mat (D_le F a)] at this
    --> this : … ≤ worst c (∑ i ∈ range (D_s (ZMod.val a)), ∑ j ∈ range n_s, Y (ZMod.val a) w i j * Y' (ZMod.val a) v i j) (e * (b' + e') + b * e')
    simp only [if_pos p, hZ _ _ _ p.2, hZ' _ _ _ (p.1 ▸ p.2)]
    --> ⊢ c * (… * ov (Wd Am m a w) (Wd Am m' a v) ^ 2) ≤ … * worst c (∑ x ∈ range (D_s (ZMod.val a)), ∑ x_1 ∈ range n_s, Y (ZMod.val a) w x x_1 * Y' (ZMod.val a) v x x_1) (e * (b' + e') + b * e')
    split_ifs <;> linarith
  --> p : ¬(en_s m (ZMod.val a) w = en_s m' (ZMod.val a) v ∧ ZMod.val a ≤ en_s m (ZMod.val a) w)
  · simp only [if_neg p, mul_zero, le_refl]

theorem state : ∃ φ, Good Adj φ ∧ (∀ (a : Q) w, (∀ s, Am a s = 0) → φ (a :: w) = 0) ∧
    Trial (Kf (fun a : Q => V_s a.val - energy_s) hopping) Adj φ k_s eta_s rho_s := by
  obtain ⟨p1, p2, p3, sm⟩ := f_small F
  --> p1 : 0 ≤ t0_s;  p2 : 0 ≤ e1_s;  p3 : 0 ≤ f1_s
  --> sm : ∀ p < 2, fix_s p ≤ t0_s ^ 2 ∧ gauge_s p ≤ e1_s ^ 2 ∧ variance_s p ≤ var_s ∧ side_s p ≤ f1_s ^ 2
  have mono : ∀ {p : Prop} [Decidable p] {x y : ℝ}, (p → x ≤ y) → (if p then x else 0) ≤ if p then y else 0 := by
    intro p _ x y h; split_ifs with a; exacts [h a, le_rfl]
  let RC := fun (a : Q) (s t : Fin 2) => mat n_s (D_s a.val) fun i j => RC_sval (row2_s a.val s t i) j
  have nRC : ∀ a s t, fn (RC a s t) = normRC_s a.val s t := fun a s t => by
    --> a : Q;  s t : Fin 2  ⊢ fn (RC a s t) = normRC_s (ZMod.val a) ↑s ↑t
    simp only [RC, fn_mat (D_le F a), normRC_s, dot_RCRC, sq]
  have eRC : ∀ a s t, fn (Rm a s t * diagonal (fun j : Fin n_s => C_s (a + st s + st t).val j) - RC a s t) = errorRC_s a.val s t :=
    fun a s t => by simp only [RC, hR F, mat_diag, mat_sub, fn_mat (D_le F a), nn_val, errorRC_s, RCfull_s, ite_mul, zero_mul]
  have := trial_blocks (four F) ZMod.val parity (sA F) (sB F) (fun a : Q => V_s a.val) hopping ep_s (fun a j => C_s a.val j)
    (p := ⟨t_s, delta_s, zeta_s, theta_s, c_s, tau_s, m_s, k_s⟩) (S := ⟨e1_s, g1_s, var_s, f1_s, g2_s⟩) (r := Rm) p1 (by dsimp only; rw [t_s]) p2 p3
    (by simpa only [Mix.OK, Mix.poly, poly_s, Fintype.card_prod, ZMod.card, Fintype.card_fin] using f_mix F) rfl
    (fun i => ?_) (fun i => le_trans ?_ (sm i i.2).1) ?_ (fun a => ?_) (fun a => ?_) (fun i => ?_)
    (fun i => le_of_eq_of_le ?_ (sm i i.2).2.2.1) (fun i => le_trans ?_ (sm i i.2).2.1) (fun i => le_trans ?_ (sm i i.2).2.2.2)
  · simpa only [Res.η, Res.ρ, eta_s, rho_s, energy_s] using this
  --> i : Fin 2  ⊢ 0.9999 ≤ ∑ a, if ZMod.val a % 2 = ↑i then ∑ j, C_s (ZMod.val a) ↑j ^ 2 else 0
  · have := f_norm F i i.2
    --> this : 0.9999 ≤ ∑ g ∈ range H_s, if g % 2 = ↑i then ∑ i ∈ range n_s, C_s g i ^ 2 else 0
    rw [sumQ] at this; /-> this : 0.9999 ≤ ∑ a, if ZMod.val a % 2 = ↑i then ∑ i ∈ range n_s, C_s (ZMod.val a) i ^ 2 else 0 -/ simpa only [sum_range] using this
  --> i : Fin 2
  --> ⊢ (∑ a, if ZMod.val a % 2 = ↑i then fn (∑ s, (Am a s * diagonal fun j => C_s (ZMod.val (a + st s)) ↑j) * (Am a s)ᵀ - diagonal fun j => C_s (ZMod.val a) ↑j) ^ 2 else 0) ≤ fix_s ↑i
  · rw [fix_s, sumQ]; refine sum_le_sum fun a _ => mono fun _ => ?_
    --> a : Q;  x✝¹ : a ∈ univ;  x✝ : ZMod.val a % 2 = ↑i
    --> ⊢ … ≤ 2 * (√(∑ i ∈ range (D_s (ZMod.val a)), fixRow_s (ZMod.val a) i) + ∑ t ∈ range 2, fixError_s (ZMod.val a) t) ^ 2
    refine (fn_half (D_le F a) (e := ∑ s : Fin 2, fixError_s a.val s)
      (f := fun i j => ∑ s : Fin 2, ACA_sdot (row1_s a.val s i) (row1_s a.val s j) * (if j < D_s a.val then 1 else 0) -
        if i = j then C_s a.val i else 0) ?_ ?_).trans_eq ?_
    --> ⊢ …ᵀ = ∑ s, (Am a s * diagonal fun j => C_s (ZMod.val (a + st s)) ↑j) * (Am a s)ᵀ - diagonal fun j => C_s (ZMod.val a) ↑j
    · simp only [transpose_sub, transpose_sum, transpose_mul, transpose_transpose, diagonal_transpose, Matrix.mul_assoc]
    --> ⊢ fn (… - mat n_s (D_s (ZMod.val a)) fun i j => (∑ s, ACA_sdot (row1_s (ZMod.val a) (↑s) i) (row1_s (ZMod.val a) (↑s) j) * if j < D_s (ZMod.val a) then 1 else 0) - if i = j then C_s (ZMod.val a) i else 0) ≤ ∑ s, fixError_s (ZMod.val a) ↑s
    · have d : diagonal (fun j : Fin n_s => C_s a.val j) = mat n_s (D_s a.val) fun i j => if i = j then C_s a.val i else 0 := by
        ext i j; /-> x✝ : ZMod.val a % 2 = ↑i✝;  i j : Fin n_s  ⊢ diagonal (fun j => C_s (ZMod.val a) ↑j) i j = mat n_s (D_s (ZMod.val a)) (fun i j => …) i j -/ by_cases h : i.val < D_s a.val <;> simp [mat, diagonal_apply, C_s, h, Fin.val_inj]
      rw [← mat_sub, ← d, sub_sub_sub_cancel_right, ← mat_sum, ← sum_sub_distrib]
      --> ⊢ fn (∑ x, ((Am a x * diagonal fun j => C_s (ZMod.val (a + st x)) ↑j) * (Am a x)ᵀ - mat n_s (D_s (ZMod.val a)) fun i j => ACA_sdot (row1_s (ZMod.val a) (↑x) i) (row1_s (ZMod.val a) (↑x) j) * …)) ≤ ∑ s, fixError_s (ZMod.val a) ↑s
      refine fn_sum fun s => ?_
      --> s : Fin 2
      --> ⊢ fn ((Am a s * diagonal fun j => C_s (ZMod.val (a + st s)) ↑j) * (Am a s)ᵀ - mat n_s (D_s (ZMod.val a)) fun i j => ACA_sdot (row1_s (ZMod.val a) (↑s) i) (row1_s (ZMod.val a) (↑s) j) * …) ≤ fixError_s (ZMod.val a) ↑s
      simp only [mul_ite, mul_one, mul_zero, dot_ACA]
      --> ⊢ fn (… - mat n_s (D_s (ZMod.val a)) fun i j => if j < D_s (ZMod.val a) then ∑ l ∈ range n_s, AC_sval (row1_s (ZMod.val a) (↑s) i) l * A_sval (row1_s (ZMod.val a) (↑s) j) l else 0) ≤ fixError_s (ZMod.val a) ↑s
      rw [← mat_mul, ← Am, ← Matrix.sub_mul, fixError_s]
      --> ⊢ fn ((… - mat n_s (D_s (ZMod.val a)) fun i => AC_sval (row1_s (ZMod.val a) (↑s) i)) * (Am a s)ᵀ) ≤ √(∑ i ∈ range (D_s (ZMod.val a)), ∑ j ∈ range n_s, (A_sval (row1_s (ZMod.val a) (↑s) i) j * C_s (nb_s (ZMod.val a) ↑s) j - AC_sval (row1_s (ZMod.val a) (↑s) i) j) ^ 2) * √(∑ i ∈ range (D_s (ZMod.val a)), AA_sdot (row1_s (ZMod.val a) (↑s) i) (row1_s (ZMod.val a) (↑s) i))
      refine fn_mul (le_of_eq ?_) (le_of_eq ?_)
      --> ⊢ fn ((Am a s * diagonal fun j => C_s (ZMod.val (a + st s)) ↑j) - mat n_s (D_s (ZMod.val a)) fun i => AC_sval (row1_s (ZMod.val a) (↑s) i)) = √(∑ i ∈ range (D_s (ZMod.val a)), ∑ j ∈ range n_s, (A_sval (row1_s (ZMod.val a) (↑s) i) j * C_s (nb_s (ZMod.val a) ↑s) j - AC_sval (row1_s (ZMod.val a) (↑s) i) j) ^ 2)
      · simp only [Am, mat_diag, mat_sub, fn_mat (D_le F a), nb_val]
      --> ⊢ fn (Am a s)ᵀ = …
      · simp only [fn_tr, Am, fn_mat (D_le F a), dot_AA, sq]
    --> ⊢ 2 * (√(∑ i ∈ range (D_s (ZMod.val a)), ∑ j ∈ range (i + 1), ((∑ s, ACA_sdot (row1_s (ZMod.val a) (↑s) i) (row1_s (ZMod.val a) (↑s) j) * if j < D_s (ZMod.val a) then 1 else 0) - if i = j then C_s (ZMod.val a) i else 0) ^ 2) + ∑ s, fixError_s (ZMod.val a) ↑s) ^ 2 = …
    · rw [sum2]
      --> ⊢ … = 2 * (… + ∑ s, fixError_s (ZMod.val a) ↑s) ^ 2
      refine congrArg (fun x => 2 * (√x + _) ^ 2) (sum_congr rfl fun i hi => ?_)
      --> x✝ : ZMod.val a % 2 = ↑i✝;  i : ℕ;  hi : i ∈ range (D_s (ZMod.val a))  ⊢ … = fixRow_s (ZMod.val a) i
      rw [fixRow_s, if_pos (mem_range.1 hi)]; refine sum_congr rfl fun j hj => ?_
      --> j : ℕ;  hj : j ∈ range (i + 1)
      --> ⊢ … = (∑ t ∈ range 2, ACA_sdot (row1_s (ZMod.val a) t i) (row1_s (ZMod.val a) t j) - if i = j then C_s (ZMod.val a) i else 0) ^ 2
      simp only [sum2, show j < D_s a.val by rw [mem_range] at hi hj; omega, if_true, mul_one]
  · have : ∀ n, mixed_s n = ∑ g ∈ range n, if g % 2 = 0 then mixing_s g else 0 := by
      intro n; induction n with
      --> ⊢ mixed_s 0 = ∑ g ∈ range 0, if g % 2 = 0 then mixing_s g else 0
      | zero => rw [mixed_s]; /-> ⊢ (if 0 = 0 then 0 else mixed_s (0 - 1) + if (0 - 1) % 2 = 0 then mixing_s (0 - 1) else 0) = … -/ simp
      --> n : ℕ;  ih : mixed_s n = ∑ g ∈ range n, if g % 2 = 0 then mixing_s g else 0
      --> ⊢ mixed_s (n + 1) = ∑ g ∈ range (n + 1), if g % 2 = 0 then mixing_s g else 0
      | succ n ih => rw [mixed_s, sum_range_succ, ← ih]; /-> ⊢ (if n + 1 = 0 then 0 else mixed_s (n + 1 - 1) + if (n + 1 - 1) % 2 = 0 then mixing_s (n + 1 - 1) else 0) = mixed_s n + if n % 2 = 0 then mixing_s n else 0 -/ simp
    dsimp only
    --> ⊢ (∑ a, if ZMod.val a % 2 = 0 then tau Am ZMod.val (m_s + 2) (m_s + 2) a + -(2 * c_s) * tau Am ZMod.val (m_s + 2) (m_s + 1) a + c_s ^ 2 * tau Am ZMod.val (m_s + 1) (m_s + 1) a else 0) ≤ tau_s
    rw [tau_s, this, sumQ]; refine sum_le_sum fun a _ => mono fun ha => ?_
    --> a : Q;  x✝ : a ∈ univ;  ha : ZMod.val a % 2 = 0  ⊢ … ≤ mixing_s (ZMod.val a)
    rw [mixing_s, ← one_mul (tau Am _ (m_s + 2) (m_s + 2) a)]
    exact add_le_add (add_le_add
      (tau_le F (words F).1 (words F).1 _ a ha _ _ (fun _ _ _ h => if_pos h) fun _ _ _ h => if_pos h)
      (tau_le F (words F).1 (words F).2 _ a ha _ _ (fun _ _ _ h => if_pos h) fun _ _ _ _ => rfl))
      (tau_le F (words F).2 (words F).2 _ a ha _ _ (fun _ _ _ _ => rfl) fun _ _ _ _ => rfl)
  --> a : Q
  --> ⊢ ∑ s, ∑ t, fn (Rm a s t) * fn (Pm Am a s t) ≤ { e1 := e1_s, g := g1_s, var := var_s, f1 := f1_s, g2 := g2_s }.g
  · simpa only [nP F, nR F, schur_s, sum2] using (f_schur F _ a.val_lt).1
  --> a : Q
  --> ⊢ ∑ s, ∑ t, fn (Rm a s t) * fn (Rm a s t) ≤ { e1 := e1_s, g := g1_s, var := var_s, f1 := f1_s, g2 := g2_s }.g2
  · simpa only [nR F, schurR_s, sum2] using (f_schur F _ a.val_lt).2.1
  --> i : Fin 2
  --> ⊢ (∑ a, if ZMod.val a % 2 = ↑i then ∑ j, ∑ s, ∑ t, C_s (ZMod.val a) ↑j * ∑ l, Rm a s t j l * C_s (ZMod.val (a + st s + st t)) ↑l * Pm Am a s t j l else 0) = 0
  · have e := div_mul_cancel₀ (∑ g ∈ range H_s, if g % 2 = i then ∑ t ∈ range 2, ∑ u ∈ range 2, above_s g t u else 0) (f_weight F i i.2).ne'
    --> e : (∑ g ∈ range H_s, if g % 2 = ↑i then ∑ t ∈ range 2, ∑ u ∈ range 2, above_s g t u else 0) / weight_s ↑i * weight_s ↑i = ∑ g ∈ range H_s, if g % 2 = ↑i then ∑ t ∈ range 2, ∑ u ∈ range 2, above_s g t u else 0
    rw [← ep_s, weight_s, sumQ, sumQ] at e
    --> e : (ep_s ↑i * ∑ a, if ZMod.val a % 2 = ↑i then ∑ t ∈ range 2, ∑ u ∈ range 2, below_s (ZMod.val a) t u else 0) = ∑ a, if ZMod.val a % 2 = ↑i then ∑ t ∈ range 2, ∑ u ∈ range 2, above_s (ZMod.val a) t u else 0
    refine Eq.trans ?_ (sub_eq_zero.2 e.symm)
    --> ⊢ … = (∑ a, if ZMod.val a % 2 = ↑i then ∑ t ∈ range 2, ∑ u ∈ range 2, above_s (ZMod.val a) t u else 0) - ep_s ↑i * ∑ a, if ZMod.val a % 2 = ↑i then ∑ t ∈ range 2, ∑ u ∈ range 2, below_s (ZMod.val a) t u else 0
    rw [Finset.mul_sum, ← sum_sub_distrib]; refine sum_congr rfl fun a _ => ?_
    --> a : Q;  x✝ : a ∈ univ
    --> ⊢ (if ZMod.val a % 2 = ↑i then … else 0) = (if ZMod.val a % 2 = ↑i then … else 0) - ep_s ↑i * …
    split_ifs with h; swap; /-> h : ¬ZMod.val a % 2 = ↑i  ⊢ 0 = 0 - ep_s ↑i * 0 -/ · simp
    --> h : ZMod.val a % 2 = ↑i  ⊢ … = … - ep_s ↑i * …
    rw [← sum_comm_cycle, sum2, sum2, Finset.mul_sum, ← sum_sub_distrib]; refine sum_congr rfl fun s _ => ?_
    --> s : Fin 2;  x✝ : s ∈ univ
    --> ⊢ ∑ y, ∑ z, C_s (ZMod.val a) ↑z * ∑ l, Rm a s y z l * C_s (ZMod.val (a + st s + st y)) ↑l * Pm Am a s y z l = ∑ u ∈ range 2, above_s (ZMod.val a) (↑s) u - ep_s ↑i * ∑ u ∈ range 2, below_s (ZMod.val a) (↑s) u
    rw [sum2, sum2, Finset.mul_sum, ← sum_sub_distrib]; refine sum_congr rfl fun t _ => ?_
    --> t : Fin 2;  x✝ : t ∈ univ
    --> ⊢ ∑ z, C_s (ZMod.val a) ↑z * ∑ l, Rm a s t z l * C_s (ZMod.val (a + st s + st t)) ↑l * Pm Am a s t z l = above_s (ZMod.val a) ↑s ↑t - ep_s ↑i * below_s (ZMod.val a) ↑s ↑t
    rw [sum_guard (D_le F a) (D_nn F a s t) (C_s a.val) (f := fun j l => res_s 0 a.val s t j l * C_s (nn_s a.val s t) l * P_s a.val s t j l -
      ep_s i * (P_s a.val s t j l ^ 2 * C_s (nn_s a.val s t) l))]
    --> ⊢ ∑ i_1 ∈ range (D_s (ZMod.val a)), C_s (ZMod.val a) i_1 * ∑ j ∈ range (D_s (nn_s (ZMod.val a) ↑s ↑t)), (res_s 0 (ZMod.val a) (↑s) (↑t) i_1 j * C_s (nn_s (ZMod.val a) ↑s ↑t) j * P_s (ZMod.val a) (↑s) (↑t) i_1 j - ep_s ↑i * (P_s (ZMod.val a) (↑s) (↑t) i_1 j ^ 2 * C_s (nn_s (ZMod.val a) ↑s ↑t) j)) = …
    · simp only [above_s, below_s, sum_sub_distrib, mul_sub, ← Finset.mul_sum, mul_left_comm (C_s _ _) (ep_s _)]
    --> ⊢ ∀ (i_1 j : Fin n_s), Rm a s t i_1 j * C_s (ZMod.val (a + st s + st t)) ↑j * Pm Am a s t i_1 j = if ↑i_1 < D_s (ZMod.val a) then if ↑j < D_s (nn_s (ZMod.val a) ↑s ↑t) then res_s 0 (ZMod.val a) ↑s ↑t ↑i_1 ↑j * C_s (nn_s (ZMod.val a) ↑s ↑t) ↑j * P_s (ZMod.val a) ↑s ↑t ↑i_1 ↑j - ep_s ↑i * (P_s (ZMod.val a) ↑s ↑t ↑i_1 ↑j ^ 2 * C_s (nn_s (ZMod.val a) ↑s ↑t) ↑j) else 0 else 0
    · intro j l; simp only [hR F, hP F, mat, of_apply, nn_val, h, res_s]; /-> j l : Fin n_s  ⊢ (long) -/ split_ifs <;> ring
  --> i : Fin 2
  --> ⊢ |∑ a, if ZMod.val a % 2 = ↑i then ∑ j, ∑ s, ∑ t, C_s (ZMod.val a) ↑j * ∑ l, Rm a s t j l ^ 2 * C_s (ZMod.val (a + st s + st t)) ↑l else 0| = variance_s ↑i
  · rw [variance_s, sumQ]; refine congrArg _ (sum_congr rfl fun a _ => ite_congr rfl (fun _ => ?_) fun _ => rfl)
    --> a : Q;  x✝¹ : a ∈ univ;  x✝ : ZMod.val a % 2 = ↑i
    --> ⊢ … = ∑ t ∈ range 2, ∑ u ∈ range 2, spread_s (ZMod.val a) t u
    simp only [sum2]; rw [← sum_comm_cycle]; refine sum_congr rfl fun s _ => sum_congr rfl fun t _ => ?_
    --> s : Fin 2;  x✝¹ : s ∈ univ;  t : Fin 2;  x✝ : t ∈ univ
    --> ⊢ ∑ z, C_s (ZMod.val a) ↑z * ∑ l, Rm a s t z l ^ 2 * C_s (ZMod.val (a + st s + st t)) ↑l = spread_s (ZMod.val a) ↑s ↑t
    rw [spread_s]; refine sum_guard (D_le F a) (D_nn F a s t) (C_s a.val) fun j l => ?_
    --> j l : Fin n_s
    --> ⊢ Rm a s t j l ^ 2 * C_s (ZMod.val (a + st s + st t)) ↑l = if ↑j < D_s (ZMod.val a) then if ↑l < D_s (nn_s (ZMod.val a) ↑s ↑t) then res_s (ep_s (ZMod.val a % 2)) (ZMod.val a) ↑s ↑t ↑j ↑l ^ 2 * C_s (nn_s (ZMod.val a) ↑s ↑t) ↑l else 0 else 0
    simp only [hR F, mat, of_apply, nn_val]; /-> ⊢ (if ↑j < D_s (ZMod.val a) then if ↑l < D_s (nn_s (ZMod.val a) ↑s ↑t) then … else 0 else 0) ^ 2 * C_s (nn_s (ZMod.val a) ↑s ↑t) ↑l = if ↑j < D_s (ZMod.val a) then if ↑l < D_s (nn_s (ZMod.val a) ↑s ↑t) then res_s (ep_s (ZMod.val a % 2)) (ZMod.val a) ↑s ↑t ↑j ↑l ^ 2 * C_s (nn_s (ZMod.val a) ↑s ↑t) ↑l else 0 else 0 -/ split_ifs <;> ring
  --> i : Fin 2
  --> ⊢ (∑ a, if ZMod.val a % 2 = ↑i then fn (∑ s, ∑ t, (Rm a s t * diagonal fun j => C_s (ZMod.val (a + st s + st t)) ↑j) * (Pm Am a s t)ᵀ) ^ 2 else 0) ≤ gauge_s ↑i
  · rw [gauge_s, sumQ]; refine sum_le_sum fun a _ => mono fun _ => pow_le_pow_left₀ (fn_nonneg _) ?_ 2
    --> a : Q;  x✝¹ : a ∈ univ;  x✝ : ZMod.val a % 2 = ↑i
    --> ⊢ … ≤ √(∑ i ∈ range (D_s (ZMod.val a)), gaugeRow_s (ZMod.val a) i) + ∑ t ∈ range 2, ∑ u ∈ range 2, (errorRC_s (ZMod.val a) t u * normP_s (ZMod.val a) t u + normRC_s (ZMod.val a) t u * errorP_s (ZMod.val a) t u)
    have e := fn_sum fun s => fn_sum fun t => mul_near (eRC a s t).le (nP F a s t).le (nRC a s t).le (eP F a s t).le
    --> e : fn (∑ i, ∑ i_1, ((Rm a i i_1 * diagonal fun j => C_s (ZMod.val (a + st i + st i_1)) ↑j) * (Pm Am a i i_1)ᵀ - RC a i i_1 * (Ym a i i_1)ᵀ)) ≤ ∑ i, ∑ i_1, (errorRC_s (ZMod.val a) ↑i ↑i_1 * normP_s (ZMod.val a) ↑i ↑i_1 + normRC_s (ZMod.val a) ↑i ↑i_1 * errorP_s (ZMod.val a) ↑i ↑i_1)
    simp only [sum_sub_distrib] at e
    --> e : fn (∑ x, ∑ x_1, (Rm a x x_1 * diagonal fun j => C_s (ZMod.val (a + st x + st x_1)) ↑j) * (Pm Am a x x_1)ᵀ - ∑ x, ∑ x_1, RC a x x_1 * (Ym a x x_1)ᵀ) ≤ …
    simp only [sum2]
    --> ⊢ … ≤ … + ∑ s, ∑ s_1, (errorRC_s (ZMod.val a) ↑s ↑s_1 * normP_s (ZMod.val a) ↑s ↑s_1 + normRC_s (ZMod.val a) ↑s ↑s_1 * errorP_s (ZMod.val a) ↑s ↑s_1)
    refine le_of_eq_of_le (congrArg _ (add_sub_cancel _ _).symm) (fn_add (le_of_eq ?_) e)
    --> ⊢ fn (∑ x, ∑ x_1, RC a x x_1 * (Ym a x x_1)ᵀ) = √(∑ i ∈ range (D_s (ZMod.val a)), gaugeRow_s (ZMod.val a) i)
    simp only [RC, Ym, mat_mul, mat_sum, sum_ite_irrel, sum_const_zero, fn_cut (D_le F a) (D_le F a)]
    --> ⊢ √(∑ i ∈ range (D_s (ZMod.val a)), ∑ j ∈ range (D_s (ZMod.val a)), (∑ x, ∑ x_1, ∑ l ∈ range n_s, RC_sval (row2_s (ZMod.val a) (↑x) (↑x_1) i) l * Y1_sval (row2_s (ZMod.val a) (↑x) (↑x_1) j) l) ^ 2) = …
    refine congrArg _ (sum_congr rfl fun i hi => ?_)
    --> x✝ : ZMod.val a % 2 = ↑i✝;  i : ℕ;  hi : i ∈ range (D_s (ZMod.val a))
    --> ⊢ … = gaugeRow_s (ZMod.val a) i
    simp only [gaugeRow_s, if_pos (mem_range.1 hi), sum2, dot_RCY]
  --> i : Fin 2
  --> ⊢ (∑ a, if ZMod.val a % 2 = ↑i then (∑ s, ∑ t, fn (Rm a s t * diagonal fun j => C_s (ZMod.val (a + st s + st t)) ↑j) * fn (Rm a s t)) ^ 2 else 0) ≤ side_s ↑i
  · rw [side_s, sumQ]; refine sum_le_sum fun a _ => mono fun _ => pow_le_pow_left₀ ?_ ?_ 2
    --> a : Q;  x✝¹ : a ∈ univ;  x✝ : ZMod.val a % 2 = ↑i
    --> ⊢ 0 ≤ ∑ s, ∑ t, fn (Rm a s t * diagonal fun j => C_s (ZMod.val (a + st s + st t)) ↑j) * fn (Rm a s t)
    · exact sum_nonneg fun _ _ => sum_nonneg fun _ _ => mul_nonneg (fn_nonneg _) (fn_nonneg _)
    --> a : Q;  x✝¹ : a ∈ univ;  x✝ : ZMod.val a % 2 = ↑i
    --> ⊢ ∑ s, … ≤ ∑ t ∈ range 2, ∑ u ∈ range 2, (normRC_s (ZMod.val a) t u + errorRC_s (ZMod.val a) t u) * normR_s (ZMod.val a) t u
    simp only [sum2, ← nR F]
    --> ⊢ … ≤ ∑ x, ∑ x_1, (normRC_s (ZMod.val a) ↑x ↑x_1 + errorRC_s (ZMod.val a) ↑x ↑x_1) * fn (Rm a x x_1)
    refine sum_le_sum fun s _ => sum_le_sum fun t _ => mul_le_mul_of_nonneg_right ?_ (fn_nonneg _)
    --> s : Fin 2;  x✝¹ : s ∈ univ;  t : Fin 2;  x✝ : t ∈ univ
    --> ⊢ … ≤ normRC_s (ZMod.val a) ↑s ↑t + errorRC_s (ZMod.val a) ↑s ↑t
    exact le_of_eq_of_le (congrArg _ (add_sub_cancel _ _).symm) (fn_add (nRC a s t).le (eRC a s t).le)

theorem gap : Gap (Kf (fun a : Q => V_s a.val) hopping) Adj (4 * k_s + 3) level_s (direct_s = 1) := by
  obtain ⟨ht, hv⟩ : ∃ ht : Fin d_s → Q, ∀ i, (ht i).val = ht_s i :=
    ⟨fun i => ht_s i, fun i => ZMod.val_cast_of_lt (f_ht F i i.2)⟩
  let a : Fin d_s → Fin d_s → ℝ := fun i j => a_s i j
  let X : ℕ → Q → Fin d_s → Fin d_s → Fin d_s → Fin d_s → ℝ := fun m k i j p q => X_s m k.val i j p q
  have up : ∀ a : Q, (a + 1).val = nb_s a.val 0 := fun a => nb_val a 0
  have near : ∀ {h : Q} {i}, Adj h (ht i) → ∃ t < 2, ht_s i = nb_s h.val t := fun h => by
    --> h✝ : Q;  i✝ : Fin d_s;  h : Adj h✝ (ht i✝)  ⊢ ∃ t < 2, ht_s ↑i✝ = nb_s (ZMod.val h✝) t
    obtain ⟨s, e⟩ := adj_iff.1 h
    --> s : Fin 2;  e : ht i✝ = h✝ + st s
    exact ⟨s, s.2, by rw [← hv, e, nb_val]⟩
  have eX : ∀ m k p q, kX ht X m k p q = kX_s m k.val p.1 p.2 q.1 q.2 := fun m k p q => by simp only [kX, kX_s, eq_val, hv, X]
  obtain ⟨χ, lin, z, g⟩ := gap_of_levels (ht := ht) (a := a) (adj := Adj) X (Kf (fun a : Q => V_s a.val) hopping)
    (fun g h => T_s g.val h.val) level_s penalty_s (fun p => chi_s p.1.val p.2.1 p.2.2) (4 * k_s + 1) ZMod.val (fun _ _ => Adj.symm)
    (fun g h e => by obtain ⟨s, rfl⟩ := adj_iff.1 e; exact parity g s)
    (fun i j => by simp only [a, a_s, or_comm, max_comm, min_comm])
    (fun i j h => by
      --> i j : Fin d_s;  h : a i j ≠ 0  ⊢ Adj (ht j) (ht i)
      simp only [Adj, eq_val, up, hv]
      --> ⊢ ht_s ↑i = nb_s (ht_s ↑j) 0 ∨ ht_s ↑j = nb_s (ht_s ↑i) 0
      by_contra n; /-> n : ¬(ht_s ↑i = nb_s (ht_s ↑j) 0 ∨ ht_s ↑j = nb_s (ht_s ↑i) 0)  ⊢ False -/ exact h (if_neg fun e => n e.symm))
    (fun h k => by
      --> h k : Q
      --> ⊢ PD (fun c c' => Kf (fun a => V_s (ZMod.val a)) hopping c c' - level_s * dl c c' + (T_s (ZMod.val h) (ZMod.val c) - T_s (ZMod.val c) (ZMod.val k)) * dl c c' - (kIn ht a X h k c c' + kIn ht a X k h c c')) fun c => Adj h c ∧ Adj c k
      have inv : ∀ c, ∃ t : Fin 2, Adj h c ∧ Adj c k → c.val = nb_s h.val t ∧ (k.val = nn_s h.val t 0 ∨ k.val = nn_s h.val t 1) := by
        intro c; by_cases e : Adj h c; swap; · exact ⟨0, fun x => absurd x.1 e⟩
        --> c : Q;  e : Adj h c
        --> ⊢ ∃ t, Adj h c ∧ Adj c k → ZMod.val c = nb_s (ZMod.val h) ↑t ∧ (ZMod.val k = nn_s (ZMod.val h) (↑t) 0 ∨ ZMod.val k = nn_s (ZMod.val h) (↑t) 1)
        obtain ⟨s, rfl⟩ := adj_iff.1 e
        --> s : Fin 2;  e : Adj h (h + st s)
        --> ⊢ ∃ t, Adj h (h + st s) ∧ Adj (h + st s) k → ZMod.val (h + st s) = nb_s (ZMod.val h) ↑t ∧ …
        refine ⟨s, fun x => ⟨nb_val _ _, ?_⟩⟩
        --> x : Adj h (h + st s) ∧ Adj (h + st s) k
        --> ⊢ ZMod.val k = nn_s (ZMod.val h) (↑s) 0 ∨ ZMod.val k = nn_s (ZMod.val h) (↑s) 1
        obtain ⟨t, rfl⟩ := adj_iff.1 x.2
        --> t : Fin 2;  x : Adj h (h + st s) ∧ Adj (h + st s) (h + st s + st t)
        --> ⊢ ZMod.val (h + st s + st t) = nn_s (ZMod.val h) (↑s) 0 ∨ ZMod.val (h + st s + st t) = nn_s (ZMod.val h) (↑s) 1
        rw [nn_val]; fin_cases t; /-> x : Adj h (h + st s) ∧ Adj (h + st s) (h + st s + st ((fun i => i) ⟨0, ⋯⟩))  ⊢ nn_s (ZMod.val h) ↑s ↑((fun i => i) ⟨0, ⋯⟩) = nn_s (ZMod.val h) (↑s) 0 ∨ nn_s (ZMod.val h) ↑s ↑((fun i => i) ⟨0, ⋯⟩) = nn_s (ZMod.val h) (↑s) 1 -/ exacts [.inl rfl, .inr rfl]
      choose t H using inv
      --> t : Q → Fin 2
      --> H : ∀ (c : Q), Adj h c ∧ Adj c k → ZMod.val c = nb_s (ZMod.val h) ↑(t c) ∧ (ZMod.val k = nn_s (ZMod.val h) (↑(t c)) 0 ∨ ZMod.val k = nn_s (ZMod.val h) (↑(t c)) 1)
      refine PD.of_psd (f_first F _ h.val_lt _ k.val_lt) (fun c => t c) (fun c _ => (t c).2) fun c e hc he => ?_
      --> c e : Q;  hc : Adj h c ∧ Adj c k;  he : Adj h e ∧ Adj e k  ⊢ (long)
      have eI : ∀ h k c e, kIn ht a X h k c e = kIn_s h.val k.val c.val e.val := fun h k c e => by
        --> H : ∀ (c : Q), Adj h✝ c ∧ Adj c k✝ → ZMod.val c = nb_s (ZMod.val h✝) ↑(t c) ∧ (ZMod.val k✝ = nn_s (ZMod.val h✝) (↑(t c)) 0 ∨ ZMod.val k✝ = nn_s (ZMod.val h✝) (↑(t c)) 1)
        --> hc : Adj h✝ c✝ ∧ Adj c✝ k✝;  he : Adj h✝ e✝ ∧ Adj e✝ k✝
        --> ⊢ kIn ht a X h k c e = kIn_s (ZMod.val h) (ZMod.val k) (ZMod.val c) (ZMod.val e)
        simp only [kIn, kIn_s, eq_val, hv, X, a, sum_range]
      have two : ∀ a : Q, (a + 2).val = nn_s a.val 0 0 := fun a => by rw [← one_add_one_eq_two, ← add_assoc, up, up, nn_fold]
      rw [if_pos ⟨(H c hc).2, (H e he).2⟩, ← (H c hc).1, ← (H e he).1]
      --> ⊢ Kf (fun a => V_s (ZMod.val a)) hopping c e - level_s * dl c e + … * dl c e - (kIn ht a X h k c e + kIn ht a X k h c e) = kFirst_s (ZMod.val h) (ZMod.val k) (ZMod.val c) (ZMod.val e)
      simp only [kFirst_s, eI, Kf, dl_eq, eq_val, two, hop_eq]; split_ifs <;> ring)
    (fun m hm h k par => by
      --> m : ℕ;  hm : m < 4 * k_s + 1;  h k : Q;  par : (ZMod.val h + ZMod.val k + (m + 1)) % 2 = 0
      --> ⊢ PD (kLevel ht a X (m + 1) h k) fun p => Adj h (ht p.1) ∧ Adj k (ht p.2)
      obtain ⟨lv, m00, m11⟩ := f_levels F
      --> lv : ∀ m < 4 * k_s + 2, m = 0 ∨ m0_s + 1 < m ∧ m + 1 < m1_s ∨ ∀ h < H_s, ∀ k < H_s, (h + k + m) % 2 ≠ 0 ∨ psd (ed_s h * ed_s k) fun y z => kLevel_s m h k (ex_s h (y / ed_s k)) (ex_s k (y % ed_s k)) (ex_s h (z / ed_s k)) (ex_s k (z % ed_s k))
      --> m00 : 0 < m0_s;  m11 : m1_s < 4 * k_s + 2
      have base : ∀ m, 0 < m → m < 4 * k_s + 2 → ¬(m0_s + 1 < m ∧ m + 1 < m1_s) → (h.val + k.val + m) % 2 = 0 →
          PD (kLevel ht a X m h k) fun p => Adj h (ht p.1) ∧ Adj k (ht p.2) := by
        intro m a1 a2 a3 a4
        --> hm : m✝ < 4 * k_s + 1;  par : (ZMod.val h + ZMod.val k + (m✝ + 1)) % 2 = 0;  a1 : 0 < m
        --> a2 : m < 4 * k_s + 2;  a3 : ¬(m0_s + 1 < m ∧ m + 1 < m1_s)
        --> a4 : (ZMod.val h + ZMod.val k + m) % 2 = 0
        have pl : ∀ {h : Q} {i}, Adj h (ht i) → place_s h.val i < ed_s h.val ∧ ex_s h.val (place_s h.val i) = i := fun {h i} e => by
          --> par : (ZMod.val h✝ + ZMod.val k + (m✝ + 1)) % 2 = 0;  a4 : (ZMod.val h✝ + ZMod.val k + m) % 2 = 0
          --> i : Fin d_s;  e : Adj h (ht i)
          --> ⊢ place_s (ZMod.val h) ↑i < ed_s (ZMod.val h) ∧ ex_s (ZMod.val h) (place_s (ZMod.val h) ↑i) = ↑i
          obtain ⟨t, t2, e⟩ := near e
          --> t : ℕ;  t2 : t < 2;  e : ht_s ↑i = nb_s (ZMod.val h) t
          exact (f_place F _ h.val_lt t t2 i i.2).resolve_left fun n => n e
        refine PD.of_psd (((((lv m a2).resolve_left (by omega)).resolve_left a3) _ h.val_lt _ k.val_lt).resolve_left fun n => n a4)
          (fun p => place_s k.val p.2 + place_s h.val p.1 * ed_s k.val) (fun p hp => ?_) fun p q hp hq => ?_
        --> p : Fin d_s × Fin d_s;  hp : Adj h (ht p.1) ∧ Adj k (ht p.2)
        --> ⊢ place_s (ZMod.val k) ↑p.2 + place_s (ZMod.val h) ↑p.1 * ed_s (ZMod.val k) < ed_s (ZMod.val h) * ed_s (ZMod.val k)
        · nlinarith only [(pl hp.1).1, (pl hp.2).1]
        --> p q : Fin d_s × Fin d_s;  hp : Adj h (ht p.1) ∧ Adj k (ht p.2);  hq : Adj h (ht q.1) ∧ Adj k (ht q.2)
        --> ⊢ (long)
        · have eY : ∀ m h k p q, kY ht a X m h k p q = kY_s m h.val k.val p.1 p.2 q.1 q.2 := fun m h k p q => by
            --> hm : m✝¹ < 4 * k_s + 1;  par : (ZMod.val h✝ + ZMod.val k✝ + (m✝¹ + 1)) % 2 = 0;  a1 : 0 < m✝
            --> a2 : m✝ < 4 * k_s + 2;  a3 : ¬(m0_s + 1 < m✝ ∧ m✝ + 1 < m1_s)
            --> a4 : (ZMod.val h✝ + ZMod.val k✝ + m✝) % 2 = 0;  hp : Adj h✝ (ht p✝.1) ∧ Adj k✝ (ht p✝.2)
            --> hq : Adj h✝ (ht q✝.1) ∧ Adj k✝ (ht q✝.2)
            --> ⊢ kY ht a X m h k p q = kY_s m (ZMod.val h) (ZMod.val k) ↑p.1 ↑p.2 ↑q.1 ↑q.2
            simp only [kY, kY_s, eq_val, hv, X, a, sum_range]
          simp only [Nat.add_mul_div_right _ _ (Nat.zero_lt_of_lt (pl hp.2).1), Nat.add_mul_mod_self_right,
            Nat.div_eq_of_lt (pl hp.2).1, Nat.div_eq_of_lt (pl hq.2).1, Nat.mod_eq_of_lt (pl hp.2).1, Nat.mod_eq_of_lt (pl hq.2).1,
            zero_add, (pl hp.1).2, (pl hp.2).2, (pl hq.1).2, (pl hq.2).2, kLevel, kLevel_s, eX, eY, Prod.fst_swap, Prod.snd_swap]
      by_cases mid : m0_s + 1 < m + 1 ∧ m + 1 + 1 < m1_s; swap; /-> mid : ¬(m0_s + 1 < m + 1 ∧ m + 1 + 1 < m1_s) -/ · exact base _ (by omega) (by omega) mid par
      --> mid : m0_s + 1 < m + 1 ∧ m + 1 + 1 < m1_s
      generalize m + 1 = m at *
      --> hm : m✝ < 4 * k_s + 1;  par : (ZMod.val h + ZMod.val k + m) % 2 = 0
      --> mid : m0_s + 1 < m ∧ m + 1 < m1_s
      --> ⊢ PD (kLevel ht a X m h k) fun p => Adj h (ht p.1) ∧ Adj k (ht p.2)
      obtain ⟨lo, l1, l2, l3⟩ : ∃ lo, m0_s ≤ lo ∧ lo ≤ m0_s + 1 ∧ lo % 2 = m % 2 := ⟨m0_s + (m0_s + m) % 2, by omega⟩
      obtain ⟨hi, u1, u2, u3⟩ : ∃ hi, m1_s ≤ hi + 1 ∧ hi ≤ m1_s ∧ hi % 2 = m % 2 := ⟨m1_s - (m1_s + m) % 2, by omega⟩
      obtain ⟨u, w, u0, w0, one, e⟩ := Icc_subset_segment (𝕜 := ℝ)
        (show (m : ℝ) ∈ Set.Icc (lo : ℝ) hi from ⟨Nat.cast_le.2 (by omega), Nat.cast_le.2 (by omega)⟩)
      --> u w : ℝ;  u0 : 0 ≤ u;  w0 : 0 ≤ w;  one : u + w = 1;  e : u • ↑lo + w • ↑hi = ↑m
      refine (((base lo (by omega) (by omega) (by omega) (by omega)).smul u0).add
        ((base hi (by omega) (by omega) (by omega) (by omega)).smul w0)).pull id (fun _ h => h) fun p q _ _ =>
        kLevel_mix ht a X (fun s hs k i j p q => ?_) h k p q
      --> base : ∀ (m : ℕ), 0 < m → m < 4 * k_s + 2 → ¬(m0_s + 1 < m ∧ m + 1 < m1_s) → (ZMod.val h + ZMod.val k✝ + m) % 2 = 0 → PD (kLevel ht a X m h k✝) fun p => Adj h (ht p.1) ∧ Adj k✝ (ht p.2)
      --> par : (ZMod.val h + ZMod.val k✝ + m) % 2 = 0;  p✝ q✝ : Fin d_s × Fin d_s
      --> x✝¹ : Adj h (ht p✝.1) ∧ Adj k✝ (ht p✝.2);  x✝ : Adj h (ht q✝.1) ∧ Adj k✝ (ht q✝.2);  s : ℕ
      --> hs : s ≤ 1;  i j p q : Fin d_s
      --> ⊢ X (m + s) k i j p q = u * X (lo + s) k i j p q + w * X (hi + s) k i j p q
      simp only [X, X_s, show (lo + s) % 2 = (m + s) % 2 by omega, show (hi + s) % 2 = (m + s) % 2 by omega]
      rw [if_pos (by omega), if_pos (by omega), if_pos (by omega)]; push_cast
      --> ⊢ Xa_s ((m + s) % 2) (ZMod.val k) ↑i ↑j ↑p ↑q + (↑m + ↑s) * Xb_s ((m + s) % 2) (ZMod.val k) ↑i ↑j ↑p ↑q = u * (Xa_s ((m + s) % 2) (ZMod.val k) ↑i ↑j ↑p ↑q + (↑lo + ↑s) * Xb_s ((m + s) % 2) (ZMod.val k) ↑i ↑j ↑p ↑q) + w * (Xa_s ((m + s) % 2) (ZMod.val k) ↑i ↑j ↑p ↑q + (↑hi + ↑s) * Xb_s ((m + s) % 2) (ZMod.val k) ↑i ↑j ↑p ↑q)
      rw [← e, eq_sub_of_add_eq one, smul_eq_mul, smul_eq_mul]; ring)
    (by
      --> ⊢ PD (kEnd ht a X (4 * k_s + 1 + 1) penalty_s fun p => chi_s (ZMod.val p.1) ↑p.2.1 ↑p.2.2) fun p => Adj p.1 (ht p.2.1) ∧ Adj p.1 (ht p.2.2)
      have pl := fun (p : Q × Fin d_s × Fin d_s) (h : Adj p.1 (ht p.2.1) ∧ Adj p.1 (ht p.2.2)) =>
        ((f_lastPlace F _ p.1.val_lt _ (near h.1).choose_spec.1 _ (near h.2).choose_spec.1 _ p.2.1.2 _ p.2.2.2).resolve_left
          fun n => n (near h.1).choose_spec.2).resolve_left fun n => n (near h.2).choose_spec.2
      --> pl : ∀ (p : Q × Fin d_s × Fin d_s), Adj p.1 (ht p.2.1) ∧ Adj p.1 (ht p.2.2) → lastPlace_s (ZMod.val p.1) ↑p.2.1 ↑p.2.2 < lastSize_s ∧ last_s (lastPlace_s (ZMod.val p.1) ↑p.2.1 ↑p.2.2) 0 = ZMod.val p.1 ∧ last_s (lastPlace_s (ZMod.val p.1) ↑p.2.1 ↑p.2.2) 1 = ↑p.2.1 ∧ last_s (lastPlace_s (ZMod.val p.1) ↑p.2.1 ↑p.2.2) 2 = ↑p.2.2
      refine PD.of_psd (f_last F) (fun p => lastPlace_s p.1.val p.2.1 p.2.2) (fun p hp => (pl p hp).1) fun p q hp hq => ?_
      --> p q : Q × Fin d_s × Fin d_s;  hp : Adj p.1 (ht p.2.1) ∧ Adj p.1 (ht p.2.2)
      --> hq : Adj q.1 (ht q.2.1) ∧ Adj q.1 (ht q.2.2)  ⊢ (long)
      simp only [kEnd, kEnd_s, constraint_s, (pl p hp).2, (pl q hq).2, eX, Sch.row, eq_val, hv, a, sum_range, Fin.val_inj,
        Prod.fst_swap, Prod.snd_swap])
  --> χ : (List Q → ℝ) → ℝ
  --> lin : ∀ (s t : ℝ) (ψ φ : List Q → ℝ), (χ fun w => s * ψ w + t * φ w) = s * χ ψ + t * χ φ
  --> z : (∀ (p : Q × Fin d_s × Fin d_s), chi_s (ZMod.val p.1) ↑p.2.1 ↑p.2.2 = 0) → ∀ (ψ : List Q → ℝ), χ ψ = 0
  --> g : ∀ (ψ : List Q → ℝ), Good Adj ψ → χ ψ = 0 → level_s * ip (4 * k_s + 1 + 2 + 1) ψ ψ ≤ loc (Kf (fun a => V_s (ZMod.val a)) hopping) (4 * k_s + 1 + 2) ψ ψ
  exact ⟨χ, lin, fun h => z fun p => if_pos h, g⟩

omit F in
lemma Vt_eq (g w : ℕ) : Vt_s g w = Vt mass ell_s (g + 2 * (2 * R_s * w - 3 * R_s)) := by
  rw [Vt_nat, Vt_s, mu_eq]; push_cast; /-> ⊢ ((ell_s + (↑((g + 1) / 2) + 2 * ↑R_s * ↑w - 3 * ↑R_s)) ^ 2 - 2 * mass * (↑((g + 1) / 2) + 2 * ↑R_s * ↑w - 3 * ↑R_s) * if g % 2 = 0 then 1 else -1) = (ell_s + (↑((g + 1) / 2) + (2 * ↑R_s * ↑w - 3 * ↑R_s))) ^ 2 - 2 * mass * (↑((g + 1) / 2) + (2 * ↑R_s * ↑w - 3 * ↑R_s)) * if g % 2 = 0 then 1 else -1 -/ simp only [add_sub_assoc]

theorem bounds : Lower ell_s low_s ∧ Upper ell_s up_s := by
  obtain ⟨φ, good, supp, T⟩ := state F
  --> φ : List Q → ℝ;  good : Good Adj φ
  --> supp : ∀ (a : Q) (w : List Q), (∀ (s : Fin 2), Am a s = 0) → φ (a :: w) = 0
  --> T : Trial (Kf (fun a => V_s (ZMod.val a) - energy_s) hopping) Adj φ k_s eta_s rho_s
  have hH : H_s = 4 * R_s := rfl
  constructor
  --> ⊢ Lower ell_s low_s
  · refine lower_of_ring (V := fun a : Q => V_s a.val - low_s) (q := k_s) (four F) hop_nonneg (2 * R_s) (fun k => sub_le_sub_right ?_ _) ?_
    swap
    --> ⊢ RingPos (Kf (fun a => V_s (ZMod.val a) - low_s) hopping) Adj (4 * k_s + 3)
    · rcases f_temple F with h | h
      --> h : direct_s = 1
      · rw [low_s, if_pos h]; /-> ⊢ RingPos (Kf (fun a => V_s (ZMod.val a) - level_s) hopping) Adj (4 * k_s + 3) -/ exact ring_direct (gap F) h
      --> h : energy_s < level_s ∧ eta_s ≤ 0.5 * (level_s - energy_s) ∧ rho_s ≤ 5e-3 * (level_s - energy_s) ^ 2 ∧ eta_s < energy_s - low_s ∧ rho_s ≤ (energy_s - low_s - eta_s) * (0.99 * (level_s - energy_s))
      · exact ring_temple (gap F) good T h
    --> k : ℤ  ⊢ V_s (ZMod.val (2 * ↑R_s + ↑k)) ≤ Vt mass ell_s k
    obtain ⟨j, hj⟩ := (ZMod.intCast_eq_intCast_iff_dvd_sub ((2 * R_s + k : Q).val) (2 * R_s + k) H_s).1 (by simp)
    --> j : ℤ;  hj : 2 * ↑R_s + k - ↑(ZMod.val (2 * ↑R_s + ↑k)) = ↑H_s * j
    have lt := (2 * R_s + k : Q).val_lt
    --> lt : ZMod.val (2 * ↑R_s + ↑k) < H_s
    generalize (2 * R_s + k : Q).val = g at *
    --> g : ℕ;  hj : 2 * ↑R_s + k - ↑g = ↑H_s * j;  lt : g < H_s  ⊢ V_s g ≤ Vt mass ell_s k
    obtain rfl : k = g + 2 * (2 * R_s * (j + 1) - 3 * R_s) := by rw [hH] at hj; push_cast at hj; /-> hj : 2 * ↑R_s + k - ↑g = 4 * ↑R_s * j -/ linarith
    --> ⊢ V_s g ≤ Vt mass ell_s (↑g + 2 * (2 * ↑R_s * (j + 1) - 3 * ↑R_s))
    have size := (f_size F).2
    --> size : |ell_s| + |mu| ≤ ↑R_s
    rw [mu_eq] at size
    --> size : |ell_s| + |mass| ≤ ↑R_s
    have f0 := Nat.cast_nonneg (α := ℝ) ((g + 1) / 2)
    --> f0 : 0 ≤ ↑((g + 1) / 2)
    have f1 : (((g + 1) / 2 : ℕ) : ℝ) ≤ 2 * R_s := by exact_mod_cast (by omega : (g + 1) / 2 ≤ 2 * R_s)
    have R0 := Nat.cast_nonneg (α := ℝ) R_s
    --> R0 : 0 ≤ ↑R_s
    have c : |ell_s - mass * if g % 2 = 0 then 1 else -1| ≤ R_s := (abs_sub _ _).trans (by split_ifs <;> simpa)
    obtain ⟨c1, c2⟩ := abs_le.1 c
    --> c1 : -↑R_s ≤ ell_s - mass * if g % 2 = 0 then 1 else -1
    --> c2 : (ell_s - mass * if g % 2 = 0 then 1 else -1) ≤ ↑R_s
    rw [V_s, min_le_iff, min_le_iff]
    --> ⊢ Vt_s g 1 ≤ … ∨ Vt_s g 0 ≤ Vt mass ell_s (↑g + 2 * (2 * ↑R_s * (j + 1) - 3 * ↑R_s)) ∨ Vt_s g 2 ≤ Vt mass ell_s (↑g + 2 * (2 * ↑R_s * (j + 1) - 3 * ↑R_s))
    obtain h | rfl | h := lt_trichotomy j 0
    --> h : j < 0
    · refine .inr (.inl ?_)
      --> ⊢ Vt_s g 0 ≤ Vt mass ell_s (↑g + 2 * (2 * ↑R_s * (j + 1) - 3 * ↑R_s))
      have p : (0 : ℝ) ≤ R_s * (-j - 1) := mul_nonneg R0 (by exact_mod_cast (by omega : 0 ≤ -j - 1))
      simp only [Vt_eq, Vt_nat]; push_cast
      --> ⊢ ((ell_s + (↑((g + 1) / 2) + (2 * ↑R_s * 0 - 3 * ↑R_s))) ^ 2 - 2 * mass * (↑((g + 1) / 2) + (2 * ↑R_s * 0 - 3 * ↑R_s)) * if g % 2 = 0 then 1 else -1) ≤ (ell_s + (↑((g + 1) / 2) + (2 * ↑R_s * (↑j + 1) - 3 * ↑R_s))) ^ 2 - 2 * mass * (↑((g + 1) / 2) + (2 * ↑R_s * (↑j + 1) - 3 * ↑R_s)) * if g % 2 = 0 then 1 else -1
      nlinarith only [mul_nonneg p p, mul_nonneg p (sub_nonneg.2 c2), mul_nonneg p (sub_nonneg.2 f1)]
    --> hj : 2 * ↑R_s + (↑g + 2 * (2 * ↑R_s * (0 + 1) - 3 * ↑R_s)) - ↑g = ↑H_s * 0
    --> ⊢ Vt_s g 1 ≤ Vt mass ell_s (↑g + 2 * (2 * ↑R_s * (0 + 1) - 3 * ↑R_s)) ∨ Vt_s g 0 ≤ Vt mass ell_s (↑g + 2 * (2 * ↑R_s * (0 + 1) - 3 * ↑R_s)) ∨ Vt_s g 2 ≤ Vt mass ell_s (↑g + 2 * (2 * ↑R_s * (0 + 1) - 3 * ↑R_s))
    · exact .inl (by simp [Vt_eq])
    --> h : 0 < j
    · refine .inr (.inr ?_)
      --> ⊢ Vt_s g 2 ≤ Vt mass ell_s (↑g + 2 * (2 * ↑R_s * (j + 1) - 3 * ↑R_s))
      have p : (0 : ℝ) ≤ R_s * (j - 1) := mul_nonneg R0 (by exact_mod_cast (by omega : 0 ≤ j - 1))
      simp only [Vt_eq, Vt_nat]; push_cast
      --> ⊢ ((ell_s + (↑((g + 1) / 2) + (2 * ↑R_s * 2 - 3 * ↑R_s))) ^ 2 - 2 * mass * (↑((g + 1) / 2) + (2 * ↑R_s * 2 - 3 * ↑R_s)) * if g % 2 = 0 then 1 else -1) ≤ (ell_s + (↑((g + 1) / 2) + (2 * ↑R_s * (↑j + 1) - 3 * ↑R_s))) ^ 2 - 2 * mass * (↑((g + 1) / 2) + (2 * ↑R_s * (↑j + 1) - 3 * ↑R_s)) * if g % 2 = 0 then 1 else -1
      nlinarith only [mul_nonneg p p, mul_nonneg p (sub_nonneg.2 c1), mul_nonneg p f0]
  --> ⊢ Upper ell_s up_s
  · have inside := fun (a : Q) (h : D_s a.val ≠ 0) => (f_dims F _ a.val_lt).2.resolve_left h
    --> inside : ∀ (a : Q), D_s (ZMod.val a) ≠ 0 → 0 < ZMod.val a ∧ ZMod.val a + 1 < H_s ∧ Vt_s (ZMod.val a) 1 ≤ Vt_s (ZMod.val a) 0 ∧ Vt_s (ZMod.val a) 1 ≤ Vt_s (ZMod.val a) 2
    refine upper_of_ring (four F) (fun a : Q => D_s a.val ≠ 0) (fun a => a.val + 2 * (2 * R_s * (1 : ℕ) - 3 * R_s))
      (fun a h => ?_) (fun a s h => ?_) good (fun a w h d => h (supp a w fun s => by ext; simp [Am, mat, d])) (T.neg (f_up F))
    --> a : Q;  h : D_s (ZMod.val a) ≠ 0
    --> ⊢ V_s (ZMod.val a) - up_s = Vt mass ell_s (↑(ZMod.val a) + 2 * (2 * ↑R_s * ↑1 - 3 * ↑R_s)) - up_s
    · rw [← Vt_eq, V_s, min_eq_left (le_min (inside a h).2.2.1 (inside a h).2.2.2)]
    --> a : Q;  s : Fin 2;  h : D_s (ZMod.val a) ≠ 0
    --> ⊢ ↑(ZMod.val (a + st s)) + 2 * (2 * ↑R_s * ↑1 - 3 * ↑R_s) = ↑(ZMod.val a) + 2 * (2 * ↑R_s * ↑1 - 3 * ↑R_s) + st s
    · obtain ⟨a0, a1, -⟩ := inside a h
      --> a0 : 0 < ZMod.val a;  a1 : ZMod.val a + 1 < H_s
      rw [nb_val, nb_s, st]
      --> ⊢ ↑(if ↑s = 0 then (ZMod.val a + 1) % H_s else (ZMod.val a + (H_s - 1)) % H_s) + 2 * (2 * ↑R_s * ↑1 - 3 * ↑R_s) = … + if s = 0 then 1 else -1
      by_cases e : s = 0
      --> e : s = 0
      · rw [if_pos e, if_pos (by simp [e]), Nat.mod_eq_of_lt a1]; /-> ⊢ ↑(ZMod.val a + 1) + 2 * (2 * ↑R_s * ↑1 - 3 * ↑R_s) = ↑(ZMod.val a) + 2 * (2 * ↑R_s * ↑1 - 3 * ↑R_s) + 1 -/ omega
      --> e : ¬s = 0
      · rw [if_neg e, if_neg (by simpa using e), show a.val + (H_s - 1) = a.val - 1 + H_s by omega, Nat.add_mod_right,
          Nat.mod_eq_of_lt (by omega)]; /-> ⊢ ↑(ZMod.val a - 1) + 2 * (2 * ↑R_s * ↑1 - 3 * ↑R_s) = ↑(ZMod.val a) + 2 * (2 * ↑R_s * ↑1 - 3 * ↑R_s) + -1 -/ omega

end Sch.Sys_s
end

/-! ## The string tension -/

theorem main : Facts → Claim (0.1191200308908762361962687950851252570954214785464821737225) ∧ ¬Claim (0.1191200308908762361962687950851252570954214785464821741487) := by
  intro F
  --> F : Facts
  have v := Sch.Sys_v.bounds F
  --> v : Sch.Lower Numerics.ell_v Numerics.low_v ∧ Sch.Upper Numerics.ell_v Numerics.up_v
  have s := Sch.Sys_s.bounds F
  --> s : Sch.Lower Numerics.ell_s Numerics.low_s ∧ Sch.Upper Numerics.ell_s Numerics.up_s
  rw [show Numerics.ell_v = 0 from rfl] at v
  --> v : Sch.Lower 0 Numerics.low_v ∧ Sch.Upper 0 Numerics.up_v
  rw [show Numerics.ell_s = endCharge by unfold Numerics.ell_s endCharge; norm_num] at s
  --> s : Sch.Lower endCharge Numerics.low_s ∧ Sch.Upper endCharge Numerics.up_s
  have h := F.2.2.2.2.2.2.2.2.2.2.2.2.2.2.2.2.2.2.2.2.2.2.2.2.2.2.2.2.2.2.2.2.2.2.2.2.1
  --> h : 0.1191200308908762361962687950851252570954214785464821737225 < Numerics.low_s - Numerics.up_v ∧ Numerics.up_s - Numerics.low_v < 0.1191200308908762361962687950851252570954214785464821741487
  exact ⟨Sch.claim_of s.1 v.2 h.1, Sch.not_claim_of s.2 v.1 h.2⟩
```
